# Energy of the molecule C₄H₁₀O (SMILES CCCOC): bounds proved in Lean

## Problem

I want rigorous lower and upper bounds on the ground-state energy of the molecule C₄H₁₀O (SMILES CCCOC), in hartree. It has 42 electrons, whose total spin is free. The Hamiltonian is the nonrelativistic Coulomb one, with fixed point nuclei, and the energy includes their repulsion. The Lean file below gives their positions in bohr.

## Result

The exact value is between -246.7755 and -232.1017. The bounds differ by 5.9% of the size of the lower one.

## The claim in Lean 4

```lean
import Mathlib

open MeasureTheory

abbrev Space := EuclideanSpace ℝ (Fin 3)

/-- `N` quantum particles: their masses, their potential energy, and a condition on their wave function. -/
structure Particles (N : ℕ) where
  mass : Fin N → ℝ
  potential : (Fin N → Space) → ℝ
  Allowed : ((Fin N → Space) → ℝ) → Prop

def Particles.IsState {N : ℕ} (S : Particles N) (ψ : (Fin N → Space) → ℝ) : Prop :=
  ContDiff ℝ (⊤ : ℕ∞) ψ ∧ HasCompactSupport ψ ∧ S.Allowed ψ ∧ ∫ x, ψ x ^ 2 = 1

noncomputable def kinetic {N : ℕ} (mass : Fin N → ℝ) (ψ : (Fin N → Space) → ℝ)
    (x : Fin N → Space) : ℝ :=
  ∑ i, ∑ k, fderiv ℝ ψ x (Pi.single i (EuclideanSpace.single k 1)) ^ 2 / (2 * mass i)

noncomputable def Particles.energy {N : ℕ} (S : Particles N) (ψ : (Fin N → Space) → ℝ) : ℝ :=
  ∫ x, (kinetic S.mass ψ x + S.potential x * ψ x ^ 2)

noncomputable def Particles.groundEnergy {N : ℕ} (S : Particles N) : ℝ :=
  sInf (S.energy '' {ψ | S.IsState ψ})

/-- The Pauli principle for electrons, of which the first `up` have spin up and the rest spin down. -/
def Pauli {N : ℕ} (up : ℕ) (ψ : (Fin N → Space) → ℝ) : Prop :=
  ∀ i j : Fin N, i ≠ j → (i.val < up ↔ j.val < up) → ∀ x, ψ (x ∘ Equiv.swap i j) = -ψ x

/-- The Coulomb energy of electrons at `x`, among nuclei given as (charge, position). -/
noncomputable def coulomb {N : ℕ} (nuclei : List (ℝ × Space)) (x : Fin N → Space) : ℝ :=
  ∑ i, ((∑ j ∈ Finset.Iio i, 1 / ‖x i - x j‖) - (nuclei.map fun n => n.1 / ‖x i - n.2‖).sum)

/-- The Coulomb repulsion of the nuclei, with each pair counted once. -/
noncomputable def nuclearRepulsion : List (ℝ × Space) → ℝ
  | [] => 0
  | n :: rest => (rest.map fun m => n.1 * m.1 / ‖n.2 - m.2‖).sum + nuclearRepulsion rest

/-- `N` electrons, `up` of them with spin up, among fixed nuclei. -/
noncomputable def molecule (N up : ℕ) (nuclei : List (ℝ × Space)) : Particles N where
  mass _ := 1
  potential x := coulomb nuclei x + nuclearRepulsion nuclei
  Allowed := Pauli up

/-- The same particles, with a further condition on their wave function. -/
def Particles.restrict {N : ℕ} (S : Particles N) (P : ((Fin N → Space) → ℝ) → Prop) : Particles N :=
  { S with Allowed := fun ψ => S.Allowed ψ ∧ P ψ }

/-- The same particles, with `V` added to their potential energy. -/
def Particles.perturb {N : ℕ} (S : Particles N) (V : (Fin N → Space) → ℝ) : Particles N :=
  { S with potential := fun x => S.potential x + V x }

/-- The energy levels, by the min-max principle. They are counted from 0, with multiplicity. -/
noncomputable def Particles.level {N : ℕ} (S : Particles N) (k : ℕ) : ℝ :=
  sInf {E | ∃ ψ : Fin (k + 1) → (Fin N → Space) → ℝ, ∀ c : Fin (k + 1) → ℝ, ∑ a, c a ^ 2 = 1 →
    S.IsState (∑ a, c a • ψ a) ∧ S.energy (∑ a, c a • ψ a) ≤ E}

noncomputable def mean {N : ℕ} (f ψ : (Fin N → Space) → ℝ) : ℝ :=
  ∫ x, f x * ψ x ^ 2

/-- The value of `A` in the ground state, or its least value if there are several: the lower limit of
`A ψ` as the energy of `ψ` tends to the lowest. -/
noncomputable def Particles.groundValue {N : ℕ} (S : Particles N) (A : ((Fin N → Space) → ℝ) → ℝ) : ℝ :=
  sSup {a | ∃ ε > 0, ∀ ψ, S.IsState ψ → S.energy ψ ≤ S.groundEnergy + ε → a ≤ A ψ}

noncomputable def nuclei : List (ℝ × Space) :=
  [(6, !₂[-0.003, -0.549, -4.657]), (6, !₂[0.005, 1.029, -2.251]), (6, !₂[0.001, -0.624, 0.107]),
   (8, !₂[-0.007, 0.948, 2.259]), (6, !₂[0.002, -0.406, 4.535]), (1, !₂[-1.677, -1.74, -4.737]),
   (1, !₂[1.657, -1.76, -4.734]), (1, !₂[0.006, 0.671, -6.31]), (1, !₂[1.674, 2.238, -2.198]),
   (1, !₂[-1.655, 2.249, -2.194]), (1, !₂[1.686, -1.85, 0.129]), (1, !₂[-1.678, -1.857, 0.119]),
   (1, !₂[-0.008, 0.984, 6.05]), (1, !₂[-1.674, -1.619, 4.701]), (1, !₂[1.694, -1.595, 4.7])]

noncomputable def quantity : ℝ :=
  (molecule 42 21 nuclei).groundEnergy

def Claim (bound : ℝ) : Prop :=
  bound ≤ quantity
```

## Numerical facts

These assertions were checked in ball arithmetic. The proof assumes them, as the proposition `Facts` about exact real numbers, with their definitions in the namespace `Numerics`. A body of `...` stands for an array in the certificate.

```python
bits = 128
def n0(i: Nat) -> Nat: ...
def r0(i: Nat) -> Real: ...
PI = pi

# ---------- One list of s-type Gaussians exp(-ea |x - ez|^2), and their integrals ----------
NG = n0(0)
def a0(i: Nat) -> Real: ...
def b0(i: Nat, k: Nat) -> Real: ...
@table(NG)
def ea(i: Nat) -> Real:
    return a0(i) if 0 < a0(i) else 1
@table(NG, 3)
def ez(i: Nat, k: Nat) -> Real:
    return b0(i, k) / ea(i)
def npw(a: Real) -> Real:
    q = PI / a
    return q * sqrt(q)
@table(NG)
def ew(i: Nat) -> Real:
    return npw(ea(i))
@table(NG)
def eu(i: Nat) -> Real:
    return 1 / ea(i)
def dd(i: Nat, j: Nat) -> Real:
    return (ez(i, 0) - ez(j, 0)) ** 2 + (ez(i, 1) - ez(j, 1)) ** 2 + (ez(i, 2) - ez(j, 2)) ** 2
def dp(x: Real, y: Real, z: Real, j: Nat) -> Real:
    return (x - ez(j, 0)) ** 2 + (y - ez(j, 1)) ** 2 + (z - ez(j, 2)) ** 2
def pf(i: Nat, j: Nat) -> Real:
    return exp(-(ea(i) * ea(j) / (ea(i) + ea(j))) * dd(i, j))
def pz(i: Nat, j: Nat, k: Nat) -> Real:
    return (ea(i) * ez(i, k) + ea(j) * ez(j, k)) / (ea(i) + ea(j))
def ov(i: Nat, j: Nat) -> Real:
    return pf(i, j) * npw(ea(i) + ea(j))
def ki(i: Nat, j: Nat) -> Real:
    m = ea(i) * ea(j) / (ea(i) + ea(j))
    return m * (3 - 2 * m * dd(i, j)) * ov(i, j)
def ov3(i: Nat, j: Nat, l: Nat) -> Real:
    p = ea(i) + ea(j)
    return pf(i, j) * (exp(-(p * ea(l) / (p + ea(l))) * dp(pz(i, j, 0), pz(i, j, 1), pz(i, j, 2), l)) * npw(p + ea(l)))
def phi(u: Real, r: Real) -> Real:
    s = sqrt(r)
    return erf(s / sqrt(u)) / s if 0.0000000000123 < r else 2 / sqrt(PI * u) * boys(0, r / u)
LA = r0(8)
assert 0 < LA  # la
@table(NG)
def ey(i: Nat) -> Real:
    return exp(-(LA ** 2 / 4) * eu(i))
def nec(r: Real, s: Real) -> Real:
    return 1 - erf(LA / 2 * s + r / s)
def gam1(r: Real, s: Real) -> Real:
    e = exp(LA * r)
    return (nec(-r, s) / e - nec(r, s) * e) / (2 * PI * r)
def gam(i: Nat, j: Nat) -> Real:
    s = sqrt(eu(i) + eu(j))
    return ew(i) * ew(j) * (((2 / sqrt(PI) * (ey(i) * ey(j) / s) - LA * nec(0, s)) / PI if i == j or (b0(i, 2) * ea(j) == b0(j, 2) * ea(i) and b0(i, 1) * ea(j) == b0(j, 1) * ea(i) and b0(i, 0) * ea(j) == b0(j, 0) * ea(i)) else gam1(sqrt(dd(i, j)), s)) / (ey(i) * ey(j))) / 2
# Gaussians on one lattice share these values: gr gives a pair at each squared distance.
NL = n0(30)
def gl(i: Nat) -> Nat: ...
def gc(i: Nat, k: Nat) -> Nat: ...
def gp(l: Nat, k: Nat) -> Real: ...
def ge(l: Nat) -> Real: ...
def gr(l: Nat, d: Nat, k: Nat) -> Nat: ...
assert all(gl(i) == 0 or (ea(i) == ge(gl(i)) and 0 < gp(gl(i) // 4, 3) and all(b0(i, k) * gp(gl(i) // 4, 3) == (gp(gl(i) // 4, k) + gp(gl(i) // 4, 4) * gc(i, k)) * ea(i) for k in range(3))) for i in range(NL))  # gl
def gd(i: Nat, j: Nat) -> Nat:
    return sum(((gc(i, k) - gc(j, k)) + (gc(j, k) - gc(i, k))) ** 2 for k in range(3))
def gkey(i: Nat, j: Nat) -> Nat:
    return gl(i) * 4 + gl(j) % 4 if i < NL and j < NL and gl(i) // 4 == gl(j) // 4 and 4 <= gl(i) else 0
@table(n0(31), n0(32))
def gval(l: Nat, d: Nat) -> Real:
    return 0 if gr(l, d, 0) == 0 else gam(gr(l, d, 0), gr(l, d, 1))
@table(n0(31), n0(32))
def gok(l: Nat, d: Nat) -> Nat:
    return 1 if gr(l, d, 0) != 0 and gkey(gr(l, d, 0), gr(l, d, 1)) == l and gd(gr(l, d, 0), gr(l, d, 1)) == d else 0
def gam2(i: Nat, j: Nat) -> Real:
    l = gkey(i, j)
    d = gd(i, j)
    return gval(l, d) if l != 0 and gok(l, d) == 1 else gam(i, j)
def wg(i: Nat, j: Nat) -> Real:
    return real(1) if i == j else real(2)
def rc0(A: Nat, k: Nat) -> Real: ...
NX = n0(1)
@table(NX, 3)
def rc(A: Nat, k: Nat) -> Real:
    return rc0(A, k) / 1000
def zc(A: Nat) -> Real: ...
assert (zc(0) == 6 and rc0(0, 0) == -3 and rc0(0, 1) == -549 and rc0(0, 2) == -4657) and (zc(1) == 6 and rc0(1, 0) == 5 and rc0(1, 1) == 1029 and rc0(1, 2) == -2251) and (zc(2) == 6 and rc0(2, 0) == 1 and rc0(2, 1) == -624 and rc0(2, 2) == 107) and (zc(3) == 8 and rc0(3, 0) == -7 and rc0(3, 1) == 948 and rc0(3, 2) == 2259) and (zc(4) == 6 and rc0(4, 0) == 2 and rc0(4, 1) == -406 and rc0(4, 2) == 4535) and (zc(5) == 1 and rc0(5, 0) == -1677 and rc0(5, 1) == -1740 and rc0(5, 2) == -4737) and (zc(6) == 1 and rc0(6, 0) == 1657 and rc0(6, 1) == -1760 and rc0(6, 2) == -4734) and (zc(7) == 1 and rc0(7, 0) == 6 and rc0(7, 1) == 671 and rc0(7, 2) == -6310) and (zc(8) == 1 and rc0(8, 0) == 1674 and rc0(8, 1) == 2238 and rc0(8, 2) == -2198) and (zc(9) == 1 and rc0(9, 0) == -1655 and rc0(9, 1) == 2249 and rc0(9, 2) == -2194) and (zc(10) == 1 and rc0(10, 0) == 1686 and rc0(10, 1) == -1850 and rc0(10, 2) == 129) and (zc(11) == 1 and rc0(11, 0) == -1678 and rc0(11, 1) == -1857 and rc0(11, 2) == 119) and (zc(12) == 1 and rc0(12, 0) == -8 and rc0(12, 1) == 984 and rc0(12, 2) == 6050) and (zc(13) == 1 and rc0(13, 0) == -1674 and rc0(13, 1) == -1619 and rc0(13, 2) == 4701) and (zc(14) == 1 and rc0(14, 0) == 1694 and rc0(14, 1) == -1595 and rc0(14, 2) == 4700)  # nuc
ENN = sum(zc(A) * zc(A + B + 1) / sqrt((rc(A, 0) - rc(A + B + 1, 0)) ** 2 + (rc(A, 1) - rc(A + B + 1, 1)) ** 2 + (rc(A, 2) - rc(A + B + 1, 2)) ** 2) for A in range(15) for B in range(15 - 1 - A))

# ---------- Potential Gaussians: class e on centre A ----------
NA = n0(2)
AO = n0(3)
def ve(e: Nat) -> Real: ...
def vi(e: Nat, A: Nat) -> Nat:
    return AO + (e * NX + A)
assert all(ea(vi(e, A)) == ve(e) and all(1000 * b0(vi(e, A), k) == ve(e) * rc0(A, k) for k in range(3)) for e in range(NA) for A in range(NX))  # vg

# ---------- Bands of the electron repulsion, each a lattice sum of squares ----------
NB = n0(4)
NP = n0(5)
def bb(b: Nat) -> Real: ...
def bd(b: Nat) -> Real: ...
def bt(b: Nat) -> Real: ...
def nrip(s: Real, d: Real) -> Real:
    return 2 * exp(-(PI ** 2 / (s * d ** 2))) / (1 - exp(-(PI ** 2 / (s * d ** 2))))
def nrip3(s: Real, d: Real) -> Real:
    return (1 + nrip(s, d)) ** 3 - 1
def tht(s: Real, d: Real) -> Real:
    return npw(s) / d ** 3 * (1 + nrip3(s, d))
assert all(0 < bb(b) and 0 < bd(b) and 0 < bt(b) and nrip(bb(b), bd(b)) < 1 and nrip(2 * bb(b), bd(b)) < 1 for b in range(NB + NP))  # band
@table(NB + NP)
def kc(b: Nat) -> Real:
    return bt(b) * tht(2 * bb(b), bd(b))
NR = n0(6)
def rg(j: Nat) -> Real: ...
assert 0 < rg(0) and all(0 < rg(j) and rg(j) < rg(j + 1) for j in range(NR))  # rg
def kup(r: Real, s: Real, x: Real) -> Real:
    return sum(kc(b) * (exp(-(bb(b) / 2) * r ** 2) * (1 - bb(b) * r * (x - r) + (bb(b) * r * (s - r)) ** 2)) for b in range(NB + NP)) - (2 * r - x) / r ** 2
assert all(0 <= kc(b) for b in range(NB + NP)) and sum(kc(b) for b in range(NB + NP)) <= 1 / rg(0) and sum(kc(b) / (bb(b) / 2) for b in range(NB + NP)) <= rg(NR) and all(kup(rg(j), rg(j + 1), rg(j)) <= 0 and kup(rg(j), rg(j + 1), rg(j + 1)) <= 0 for j in range(NR))  # ker

# ---------- The nuclear attraction ----------
def ty(A: Nat) -> Nat:
    return 0 if A < 5 else 1
def nn(t: Nat, e: Nat) -> Real: ...
def ta(t: Nat, i: Nat) -> Real: ...
def tc(t: Nat, i: Nat) -> Real: ...
NC0 = r0(0)
NH = r0(1)
def nlo(t: Nat, r: Real, s: Real, x: Real) -> Real:
    return (r + s - x) / (r * s) - (NC0 + NH / s ** 2 + sum(nn(t, e) * (exp(-ve(e) * r ** 2) * (1 - ve(e) * (r + s) * (x - r))) for e in range(NA)) + sum(tc(t, e) * (exp(-ta(t, e) * r ** 2) * (1 - ta(t, e) * (r + s) * (x - r))) for e in range(7)))
assert rg(0) <= NH and 0 < rg(NR) and 1 / rg(NR) <= NC0 and all(all(0 <= nn(t, e) and 0 <= ve(e) for e in range(NA)) and all(0 <= tc(t, e) and 0 <= ta(t, e) for e in range(7)) and all(nlo(t, rg(j), rg(j + 1), rg(j)) <= 0 and nlo(t, rg(j), rg(j + 1), rg(j + 1)) <= 0 for j in range(NR)) for t in range(2))  # att
TO = n0(7)
assert all(ea(TO + (A * 7 + i)) == ta(ty(A), i) and all(1000 * b0(TO + (A * 7 + i), k) == ta(ty(A), i) * rc0(A, k) for k in range(3)) for A in range(15) for i in range(7))  # tg
@table(105)
def tz(t: Nat) -> Real:
    return zc(t // 7) * tc(ty(t // 7), t % 7)
assert all(0 <= tz(t) for t in range(105)) and all(0 <= zc(A) for A in range(15)) and 15 <= NX  # tz

# ---------- Mean fields (list 2b) and tapers (list 2b+1) of the bands ----------
def ln(l: Nat) -> Nat: ...
def li(l: Nat, i: Nat) -> Nat: ...
def lu(l: Nat, i: Nat) -> Real: ...
def bn(b: Nat, k: Nat) -> Nat: ...
def bm(b: Nat) -> Real: ...
def be(b: Nat) -> Real: ...
def la(e: Real, s: Real) -> Real:
    return e * s / (s - e)
def lb(l: Nat) -> Real:
    return bb(l // 2) if l % 2 == 0 else 2 * bb(l // 2)
def lx(b: Nat, k: Nat, i: Nat) -> Real:
    return bd(b) * (real(i) - bn(b, k))
def lA(l: Nat, i: Nat) -> Real:
    return la(ea(AO + li(l, i)), lb(l))
assert all(0 <= bm(l // 2) and all(li(l, i) < NA * NX and ea(AO + li(l, i)) < lb(l) and nrip(lA(l, i) + lb(l), bd(l // 2)) < 1 and all(abs(ez(AO + li(l, i), k)) + bm(l // 2) <= bd(l // 2) * bn(l // 2, k) for k in range(3)) for i in range(ln(l))) for l in range(2 * NB))  # lst
@table(2 * NB, 3, n0(8), n0(9))
def l1(l: Nat, k: Nat, x: Nat, i: Nat) -> Real:
    return exp(-lA(l, i) * (lx(l // 2, k, x) - ez(AO + li(l, i), k)) ** 2) if i < ln(l) else 0
def lv(l: Nat, x: Nat, y: Nat, z: Nat) -> Real:
    return sum(lu(l, i) * (l1(l, 0, x, i) * l1(l, 1, y, i) * l1(l, 2, z, i)) for i in range(ln(l)))
def lc(l: Nat, s: Real, a: Nat) -> Real:
    return sum((s * lu(l, i) - abs(s * lu(l, i)) * nrip3(lA(l, i) + lb(l), bd(l // 2))) * (npw(lA(l, i) + lb(l)) / bd(l // 2) ** 3) if li(l, i) == a else 0 for i in range(ln(l)))
def ler(l: Nat, s: Real) -> Real:
    return sum(abs(s * lu(l, i)) * exp(-lA(l, i) * bm(l // 2) ** 2) for i in range(ln(l))) * tht(lb(l), bd(l // 2))
def sth(b: Nat, x: Nat, y: Nat, z: Nat) -> Real:
    return min(bt(b), lv(2 * b + 1, x, y, z) + be(b))
assert all(0 <= be(b) and all(0 < sth(b, x, y, z) for x in range(2 * bn(b, 0)) for y in range(2 * bn(b, 1)) for z in range(2 * bn(b, 2))) for b in range(NB))  # sth
EH = show(sum(lv(2 * b, x, y, z) ** 2 / (2 * sth(b, x, y, z)) for b in range(NB) for x in range(2 * bn(b, 0)) for y in range(2 * bn(b, 1)) for z in range(2 * bn(b, 2))))
VAC = show(sum(ler(2 * b, 1) + ler(2 * b + 1, -1 / 2) + be(b) / 2 * tht(2 * bb(b), bd(b)) for b in range(NB)) + sum(zc(A) * NC0 for A in range(15)))

# ---------- Listed lattice sites: NK with an uncertainty inequality, then NS with pair positivity ----------
NK = n0(10)
NS = n0(11)
SO = n0(12)
def sb(s: Nat) -> Nat: ...
def si(s: Nat, k: Nat) -> Nat: ...
@table(NK + NS)
def code(s: Nat) -> Nat:
    return ((sb(s) * 4096 + si(s, 2)) * 4096 + si(s, 1)) * 4096 + si(s, 0)
assert all(ea(SO + s) == bb(sb(s)) and all(b0(SO + s, k) == bb(sb(s)) * lx(sb(s), k, si(s, k)) for k in range(3)) for s in range(NK + NS))  # site
assert all(sb(s) < NB and all(si(s, k) < 2 * bn(sb(s), k) for k in range(3)) and all(code(t) != code(s) for t in range(s)) for s in range(NK))  # ksite
assert all(NB <= sb(NK + s) and sb(NK + s) < NB + NP for s in range(NS)) and all(code(NK + s) < code(NK + (s + 1)) for s in range(NS - 1))  # psite

# ---------- The local potential ----------
def mi(A: Nat, e: Nat) -> Nat: ...
def pu(b: Nat, A: Nat, e: Nat) -> Real: ...
assert all(mi(A, e) < NA * NX and all(0 <= pu(NB + b, A, e) and ea(AO + mi(A, e)) < bb(NB + b) and nrip(la(ea(AO + mi(A, e)), bb(NB + b)) + bb(NB + b), bd(NB + b)) < 1 for b in range(NP)) for A in range(5) for e in range(3))  # pu
@table(5, 3)
def mc(A: Nat, e: Nat) -> Real:
    return sum(pu(NB + b, A, e) * tht(la(ea(AO + mi(A, e)), bb(NB + b)) + bb(NB + b), bd(NB + b)) for b in range(NP))
@table(NA, NX)
def vc(e: Nat, C: Nat) -> Real:
    return sum(lc(2 * b, 1, e * NX + C) + lc(2 * b + 1, -1 / 2, e * NX + C) for b in range(NB)) - sum(mc(A, f) if mi(A, f) == e * NX + C else 0 for A in range(5) for f in range(3)) - (zc(C) * nn(ty(C), e) if C < 15 else 0)
NE = n0(13)
def nv(e: Nat) -> Nat: ...
assert NE <= NA and all(nv(e) <= NX for e in range(NE)) and all((e < NE and C < nv(e)) or 0 <= vc(e, C) for e in range(NA) for C in range(NX))  # vc
KA = r0(2)
K2 = r0(3)
THP = r0(4)
THV = r0(5)
THJ = r0(6)
DEL = r0(7)

# ---------- Pointwise bounds on two sums of Gaussians, by an octree ----------
NJ = n0(14)
JO = n0(15)
def jc(j: Nat) -> Real: ...
def qn(w: Nat) -> Nat:
    return NJ + (NE * NX if w == 0 else 105)
def qi(w: Nat, i: Nat) -> Nat:
    return JO + i if i < NJ else AO + (i - NJ) if w == 0 else TO + (i - NJ)
def qc(w: Nat, i: Nat) -> Real:
    return (-jc(i) if i < NJ else -vc((i - NJ) // NX, (i - NJ) % NX) if (i - NJ) % NX < nv((i - NJ) // NX) else 0) if w == 0 else (jc(i) if i < NJ else 9 / 8 * tz(i - NJ)) / ea(qi(w, i))
def qk(w: Nat) -> Real:
    return KA + THP * (LA ** 2 / 2) - K2 if w == 0 else THP
NO = n0(16)
def ow(o: Nat) -> Nat: ...
def ox(o: Nat, k: Nat) -> Real: ...
def os(o: Nat) -> Real: ...
def og(o: Nat) -> Nat: ...
def oc(o: Nat) -> Nat: ...
def om(o: Nat) -> Nat: ...
def ol0(i: Nat) -> Nat: ...
def ol(o: Nat, i: Nat) -> Nat:
    return ol0(oc(o) + i)
def far(o: Nat, i: Nat) -> Real:
    g = qi(ow(o), i)
    return qc(ow(o), i) * exp(-ea(g) * sum(max(0, max(ox(o, k) - ez(g, k), ez(g, k) - (ox(o, k) + os(o)))) ** 2 for k in range(3))) if 0 < qc(ow(o), i) else 0
def nod(c: Real, a: Real, u: Real, h: Real) -> Real:
    return exp(-a * u ** 2 + (a * h ** 2 / 4 if 0 < c else -(a * h * (abs(u) + h)) ** 2 / 2))
def leaf(o: Nat) -> Nat:
    @table(3, og(o) + 1, om(o))
    def t(k: Nat, x: Nat, i: Nat) -> Real:
        g = qi(ow(o), ol(o, i))
        return nod(qc(ow(o), ol(o, i)), ea(g), ox(o, k) + x * (os(o) / og(o)) - ez(g, k), os(o) / og(o))
    rest = qk(ow(o)) - (sum(far(o, i) for i in range(qn(ow(o)))) - sum(far(o, ol(o, i)) for i in range(om(o))))
    def line(x: Nat, y: Nat) -> Nat:
        @table(om(o))
        def u(i: Nat) -> Real:
            return qc(ow(o), ol(o, i)) * t(0, x, i) * t(1, y, i)
        return sum(0 if sum(u(i) * t(2, z, i) for i in range(om(o))) <= rest else 1 for z in range(og(o) + 1))
    return sum(line(x, y) for x in range(og(o) + 1) for y in range(og(o) + 1))
assert 2 <= NO and all(ow(w) == w and os(w) == 64 and all(ox(w, k) == -32 for k in range(3)) and all(abs(ez(qi(w, i), k)) <= 16 for i in range(qn(w)) for k in range(3)) and sum(abs(qc(w, i)) * exp(-ea(qi(w, i)) * 256) for i in range(qn(w))) <= qk(w) for w in range(2))  # root
assert all(0 < os(o) and ((og(o) == 0 and o < oc(o) and oc(o) + 8 <= NO and all(ow(oc(o) + c) == ow(o) and 2 * os(oc(o) + c) == os(o) and all(ox(oc(o) + c, k) == ox(o, k) + (c // 2 ** k % 2) * os(oc(o) + c) for k in range(3)) for c in range(8))) or (0 < og(o) and all(ol(o, i) < qn(ow(o)) for i in range(om(o))) and all(ol(o, i) < ol(o, i + 1) for i in range(om(o) - 1)) and leaf(o) == 0)) for o in range(NO))  # tree
assert all(0 <= jc(j) for j in range(NJ))  # jc

# ---------- The cores ----------
def co(A: Nat) -> Nat: ...
def ca(A: Nat, i: Nat) -> Real: ...
def cal(A: Nat, j: Nat, i: Nat) -> Real: ...
def com(A: Nat, j: Nat, i: Nat) -> Real: ...
def cs(A: Nat) -> Real: ...
def sa(s: Nat) -> Nat: ...
CR = n0(17)
assert all(ea(co(A) + 32 + (e * 32 + i)) == ea(AO + mi(A, e)) + ea(co(A) + i) and all(b0(co(A) + 32 + (e * 32 + i), k) == b0(AO + mi(A, e), k) + b0(co(A) + i, k) for k in range(3)) for A in range(5) for e in range(3) for i in range(32)) and all(0 < cs(A) for A in range(5))  # cg
@table(5, CR, CR)
def coo(A: Nat, j: Nat, l: Nat) -> Real:
    return sum(com(A, j, i) * sum(com(A, l, k) * ov(co(A) + i, co(A) + k) for k in range(32)) for i in range(32))
@table(5, 32, 8, 5)
def cpr(A: Nat, i: Nat, k: Nat, w: Nat) -> Real:
    return pz(co(A) + k, co(A) + i, w) if w < 3 else pf(co(A) + k, co(A) + i) if w == 3 else ea(co(A) + k) + ea(co(A) + i)
def cin(A: Nat, i: Nat, b: Real, g: Nat) -> Real:
    return sum(ca(A, k) * (cpr(A, i, k, 3) * (exp(-(cpr(A, i, k, 4) * b / (cpr(A, i, k, 4) + b)) * dp(cpr(A, i, k, 0), cpr(A, i, k, 1), cpr(A, i, k, 2), g)) * npw(cpr(A, i, k, 4) + b))) for k in range(8))
@table(NS, 32)
def sf(s: Nat, i: Nat) -> Real:
    return cin(sa(s), i, ea(SO + (NK + s)), SO + (NK + s))
@table(NS)
def sn(s: Nat) -> Real:
    return sum(ca(sa(s), i) * sf(s, i) for i in range(8))
@table(NS, CR)
def sc(s: Nat, j: Nat) -> Real:
    return sum(cal(sa(s), j, i) * sf(s, i) for i in range(32)) / sqrt(sn(s))
@table(NS)
def sp(s: Nat) -> Real:
    return sum(sc(s, j) * sum(sc(s, l) * coo(sa(s), j, l) for l in range(CR)) for j in range(CR))
@table(NS)
def sv(s: Nat) -> Real:
    return (sum(ca(sa(s), i) * cin(sa(s), i, 2 * ea(SO + (NK + s)), SO + (NK + s)) for i in range(8)) / sn(s) + 2 * sum(sc(s, j) * (sum(com(sa(s), j, i) * sf(s, i) for i in range(32)) / sqrt(sn(s))) for j in range(CR)) + sp(s)) / 2
@table(NS)
def sk(s: Nat) -> Real:
    return sum(pu(sb(NK + s), sa(s), e) * exp(-la(ea(AO + mi(sa(s), e)), bb(sb(NK + s))) * dd(SO + (NK + s), AO + mi(sa(s), e))) for e in range(3))
assert all(sa(s) < 5 and 0 < sn(s) and 0 < sk(s) and 0 < sp(s) and 0 < sv(s) for s in range(NS))  # ps
@table(NS)
def sw(s: Nat) -> Real:
    return bt(sb(NK + s)) * sk(s) / (sk(s) + bt(sb(NK + s)) * sv(s))
EP = show(sum(sw(s) * sp(s) ** 2 for s in range(NS)))
@table(5, CR, CR)
def cmm(A: Nat, j: Nat, l: Nat) -> Real:
    return sum(cal(A, j, i) * sum(cal(A, l, k) * sum(mc(A, e) * ov3(co(A) + i, co(A) + k, AO + mi(A, e)) for e in range(3)) for k in range(32)) for i in range(32)) - sum(sw(s) * sp(s) * sc(s, j) * sc(s, l) if sa(s) == A else 0 for s in range(NS))

# ---------- Test functions, in blocks: NC clusters, 5 cores, 21 orbitals, 105 tight Gaussians; then NJ more ----------
NC = n0(18)
def off(c: Nat) -> Nat: ...
def nq(c: Nat) -> Nat: ...
def blk(j: Nat) -> Nat: ...
def po(j: Nat) -> Nat: ...
def pn(j: Nat) -> Nat: ...
def cpo(c: Nat) -> Nat: ...
def cpn(c: Nat) -> Nat: ...
def fc0(j: Nat, i: Nat) -> Real: ...
def nf(i: Nat) -> Real: ...
NF = off(NC + 5 + 1 + 1)
NT = NF + NJ
assert off(0) == 0 and all(off(c + 1) == off(c) + nq(c) and all(blk(off(c) + q) == c for q in range(nq(c))) for c in range(NC + 5 + 1 + 1))  # off
assert all(po(off(c) + q) == cpo(c) and pn(off(c) + q) == cpn(c) for c in range(NC) for q in range(nq(c)))  # rowc
assert all(nq(NC + A) == CR + CR and all(po(off(NC + A) + q) == co(A) and pn(off(NC + A) + q) == 32 and po(off(NC + A) + (CR + q)) == co(A) + 32 and pn(off(NC + A) + (CR + q)) == 3 * 32 for q in range(CR)) for A in range(5))  # rowa
assert all(0 <= nf(q) for q in range(nq(NC + 5)))  # rown
assert nq(NC + 5 + 1) == 105 and all(po(off(NC + 5 + 1) + q) == TO + q and pn(off(NC + 5 + 1) + q) == 1 and 0 < fc0(off(NC + 5 + 1) + q, 0) for q in range(105))  # rowt
assert all(blk(NF + q) == NC + 7 and po(NF + q) == JO + q and pn(NF + q) == 1 and jc(q) / ew(JO + q) <= fc0(NF + q, 0) ** 2 for q in range(NJ))  # rowj
assert all(po(l) + pn(l) <= po(j) + pn(j) for j in range(NT) for l in range(j + 1))  # rowo
@table(NT, n0(19))
def fc(j: Nat, i: Nat) -> Real:
    A = blk(j) - NC
    q = j - off(blk(j))
    return fc0(j, i) if blk(j) < NC or 5 <= A else 0 if pn(j) <= i else cs(A) * com(A, q, i) if q < CR else mc(A, i // 32) * cal(A, q - CR, i % 32) * pf(AO + mi(A, i // 32), co(A) + i % 32) * (2 / cs(A))

# The largest products are done in 50-bit fixed point, and the proof bounds their error.
def qz(x: Real, lo: Nat, st: Nat, n: Nat) -> Nat:
    return lo if n == 0 else qz(x, lo + st if lo + st < x else lo, st // 2, n - 1)
# The hint h is 64 times a lower estimate, plus the number of bits that it saves.
def qq(x: Real, h: Nat) -> Nat:
    n = qz(x * 1125899906842624 + 0.3, h // 64, 562949953421312 // 2 ** (h % 64), 50 - h % 64)
    return n if abs(n - x * 1125899906842624) <= 2 else 2000000000000000
def fd(a: Nat, b: Nat) -> Nat:
    return a // 33554432 * (b // 33554432) + (a // 33554432 * (b % 33554432) + a % 33554432 * (b // 33554432)) // 33554432
def qs(x: Real, a: Real, h: Nat) -> Nat:
    return qq((x / a + 1) / 2, h)
def hint(u: Nat, v: Nat, m: Nat, d: Nat) -> Nat:
    return (562949953421312 + (u - v) * m // d - (v - u) * m // d) * 64 + 50
def sm(a: Nat, b: Nat) -> Nat:
    return 2 * fd(a, b) + 1125899906842656 - (a + b)
def fs(n: Nat, S: Nat) -> Real:
    return (real(S) - real(n) * 562949953421344) / 562949953421312
EPS = 40 / 1125899906842624

# ---------- The trial space ----------
M = n0(20)
BO = n0(21)
def X(m: Nat, l: Nat) -> Real: ...
@table(M, n0(22))
def SB(m: Nat, i: Nat) -> Real:
    return ov(i, BO + m)
@table(M, M)
def T0(i: Nat, j: Nat) -> Real:
    return ki(BO + j, BO + i) + LA ** 2 / 2 * ov(BO + j, BO + i)
@table(M, M)
def T1(m: Nat, i: Nat) -> Real:
    return sum(X(m, l) * T0(i, l) for l in range(m + 1))
assert psd(M, lambda i, j: wg(i, j) * ((1 + DEL if i == j else 0) - sum(X(j, l) * T1(i, l) for l in range(j + 1))) if j <= i else 0)  # orth
@table(NT, M)
def P0(j: Nat, m: Nat) -> Real:
    o = po(j)
    return sum(fc(j, i) * SB(m, o + i) for i in range(pn(j)))
@table(NT, M)
def PB(j: Nat, m: Nat) -> Real:
    return sum(X(m, l) * P0(j, l) for l in range(m + 1))

# ---------- The clusters ----------
def ko(c: Nat) -> Nat: ...
def nk(c: Nat) -> Nat: ...
def kb(k: Nat) -> Nat: ...
RK = n0(33)
def tw0(k: Nat, w: Nat, q: Nat) -> Nat: ...
def ts(k: Nat, w: Nat) -> Real: ...
@table(NK, n0(24), RK * 2)
def tw(k: Nat, q: Nat, w: Nat) -> Real:
    return ts(k, w) * (real(tw0(k, w, q)) - 32768)
def fcn(c: Nat, p: Nat, q: Nat) -> Nat: ...
def sca(c: Nat, i: Nat) -> Real: ...
assert all(all(0 < sca(c, i) for i in range(6)) and all(fc(off(c) + q, p) == sca(c, 0) * (real(fcn(c, p, q)) - 2147483648) for p in range(cpn(c)) for q in range(nq(c))) for c in range(NC))  # sca
def kx(k: Nat, l: Nat) -> Real: ...
def nt(c: Nat) -> Nat: ...
def cto(c: Nat) -> Nat: ...
def tof(c: Nat) -> Nat: ...
def tcl(t: Nat) -> Nat: ...
def cdk(k: Nat) -> Nat: ...
def cdg(i: Nat) -> Nat: ...
def lut(c: Nat, i: Nat) -> Nat: ...
def luk(c: Nat, i: Nat) -> Nat: ...
def ff(j: Nat, r: Nat) -> Real: ...
def sh(c: Nat) -> Real: ...
def tx(c: Nat, t: Nat) -> Nat:
    return cpo(c) + t if t < cpn(c) else cto(c) + t
def idx(c: Nat, k: Nat, p: Nat) -> Nat:
    return lut(c, cdk(ko(c) + k) + cdg(cpo(c) + p))
@table(NC, n0(23), n0(19))
def inv(c: Nat, t: Nat, p: Nat) -> Nat:
    k = luk(c, cdg(tx(c, t)) - cdg(cpo(c) + p)) if t < nt(c) and p < cpn(c) else nk(c)
    return k if k < nk(c) and idx(c, k, p) == t else nk(c)
assert ko(0) == 0 and ko(NC) == NK and all(ko(c + 1) == ko(c) + nk(c) and cpn(c) <= nt(c) and all(kb(ko(c) + k) == c for k in range(nk(c))) and all(tcl(tof(c) + t) == c for t in range(nt(c))) for c in range(NC))  # ko
assert all(idx(c, k, p) < nt(c) and inv(c, idx(c, k, p), p) == k and ea(tx(c, idx(c, k, p))) == ea(SO + (ko(c) + k)) + ea(cpo(c) + p) and all(b0(tx(c, idx(c, k, p)), a) == b0(SO + (ko(c) + k), a) + b0(cpo(c) + p, a) for a in range(3)) for c in range(NC) for k in range(nk(c)) for p in range(cpn(c)))  # merge
@table(NK)
def kw(k: Nat) -> Real:
    return sth(sb(k), si(k, 0), si(k, 1), si(k, 2)) / 2
@table(NK, RK * 2)
def tw1(k: Nat, w: Nat) -> Real:
    return 2147483648 * sum(real(tw0(k, w, q)) - 32768 for q in range(nq(kb(k))))
@table(NC, n0(19))
def fc1(c: Nat, p: Nat) -> Real:
    return 32768 * sum(real(fcn(c, p, q)) for q in range(nq(c)))
@table(NK, n0(19), RK * 2)
def tI(k: Nat, p: Nat, w: Nat) -> Nat:
    c = kb(k)
    return sum(tw0(k, w, q) * fcn(c, p, q) for q in range(nq(c))) if p < cpn(c) else 0
@table(NK, n0(19))
def tP(k: Nat, p: Nat) -> Real:
    return kw(k) * pf(SO + k, cpo(kb(k)) + p)
def tE(k: Nat, p: Nat, w: Nat) -> Real:
    return tP(k, p) * (ts(k, w) * sca(kb(k), 0) * (real(tI(k, p, w)) - tw1(k, w) - fc1(kb(k), p)))
def hk(k: Nat, w: Nat, i: Nat) -> Nat: ...
def hp(c: Nat, p: Nat) -> Nat: ...
def hj(j: Nat, i: Nat) -> Nat: ...
@table(NK, n0(19))
def tQ(k: Nat, p: Nat) -> Nat:
    return qq(tP(k, p) / sca(kb(k), 6), 0) if p < cpn(kb(k)) else 0
def hintT(k: Nat, p: Nat, w: Nat) -> Nat:
    u = tI(k, p, w) + hk(k, w, 1)
    v = hp(kb(k), p)
    a = fd(tQ(k, p), (u - v) * hk(k, w, 2) // hk(k, w, 3))
    b = fd(tQ(k, p), (v - u) * hk(k, w, 2) // hk(k, w, 3))
    return (562949953421296 + a - b if w % 2 == 1 else 562949953421296 + b - a) * 64 + 45
@table(NK, n0(19), RK * 2)
def TN(k: Nat, p: Nat, w: Nat) -> Nat:
    return qs(tE(k, p, w + 1) if w % 2 == 0 else -tE(k, p, w - 1), sca(kb(k), 1), hintT(k, p, w + 1 if w % 2 == 0 else w - 1)) if p < cpn(kb(k)) else 0
@table(n0(24), NK, RK * 2)
def WN(q: Nat, k: Nat, w: Nat) -> Nat:
    return qs(tw(k, q, w), sca(kb(k), 2), hint(tw0(k, w, q), 32768, hk(k, w, 0), 1)) if q < nq(kb(k)) else 0
@table(NC, n0(19), n0(19))
def S0(c: Nat, p: Nat, i: Nat) -> Real:
    return ov(cpo(c) + i, cpo(c) + p)
@table(off(NC), n0(19))
def S1(j: Nat, p: Nat) -> Real:
    c = blk(j)
    return sum(fc(j, i) * S0(c, p, i) for i in range(cpn(c))) if p < cpn(c) else 0
def sd(j: Nat) -> Real: ...
assert all(psd(nq(c), lambda q, r: wg(q, r) * ((sd(off(c) + q) if q == r else 0) - sum(fc(off(c) + r, p) * S1(off(c) + q, p) for p in range(cpn(c)))) if r <= q else 0) for c in range(NC))  # sd
assert all(0 < kx(k, l) and 2 * kx(k, l) < 1 for k in range(NK) for l in range(RK))  # kx
def ky(k: Nat, l: Nat) -> Real:
    return 2 * kx(k, l) / (1 - 2 * kx(k, l))
def kz(k: Nat, l: Nat) -> Real:
    return (1 - 2 * kx(k, l)) / (2 * kx(k, l) ** 2)
def kf(l: Nat, a: Real, b: Real, p: Nat) -> Real:
    return (-1 if p % 2 == 0 else 1) if p // 2 < l else (a if p % 2 == 0 else b) if p // 2 == l else 0
def pt(p: Nat) -> Nat:
    return p // 2 * 2 + (1 - p % 2)
@table(NK, RK * 2, RK * 2)
def kC(k: Nat, p: Nat, w: Nat) -> Real:
    return kw(k) * (kf(RK, 0, 0, p) * kf(RK, 0, 0, w) + sum(kz(k, l) * prod(1 + 2 * kz(k, j) if l < j else 1 for j in range(RK)) * (kf(l, ky(k, l), 0, p) * kf(l, ky(k, l), 0, w) + kf(l, -kx(k, l), kx(k, l), p) * kf(l, -kx(k, l), kx(k, l), w)) for l in range(RK))) * sum(sd(off(kb(k)) + q) * (tw(k, q, p) * tw(k, q, w)) for q in range(nq(kb(k))))
def kU(r: Nat, k: Nat, p: Nat) -> Real:
    return sum(kC(k, p, w) * tw(k, r, pt(w)) for w in range(RK * 2))
@table(n0(24), NK, RK * 2)
def UN(q: Nat, k: Nat, w: Nat) -> Nat:
    return qs(kU(q, k, w), sca(kb(k), 3), 0) if q < nq(kb(k)) else 0
assert all(all(TN(k, p, w) <= 1125899906842624 for p in range(cpn(kb(k)))) and all(WN(q, k, w) <= 1125899906842624 and UN(q, k, w) <= 1125899906842624 for q in range(nq(kb(k)))) for k in range(NK) for w in range(RK * 2))  # fixk
@table(off(NC), n0(23))
def RI(j: Nat, t: Nat) -> Nat:
    c = blk(j)
    q = j - off(c)
    n = nk(c)
    o = ko(c)
    def term(k: Nat, p: Nat) -> Nat:
        return sum(sm(TN(o + k, p, w), WN(q, o + k, w)) for w in range(RK * 2)) if k < n else 562949953421344 * (RK * 2)
    return sum(term(inv(c, t, p), p) for p in range(cpn(c))) if t < nt(c) else 0
@table(off(NC), n0(23))
def RR(j: Nat, t: Nat) -> Real:
    c = blk(j)
    return sca(c, 1) * sca(c, 2) * fs(cpn(c) * (RK * 2), RI(j, t)) - (sum(ff(j, r) * fc(off(c) + r, t) for r in range(nq(c))) if t < cpn(c) else 0) if t < nt(c) else 0
@table(off(NC), M)
def R0(j: Nat, m: Nat) -> Real:
    c = blk(j)
    n = cpn(c)
    a = cpo(c)
    b = cto(c)
    return sum(RR(j, t) * SB(m, a + t if t < n else b + t) for t in range(nt(c)))
@table(NF, M)
def RB(j: Nat, m: Nat) -> Real:
    return sum(X(m, l) * R0(j, l) for l in range(m + 1)) if blk(j) < NC else 0
def ra(j: Nat) -> Real: ...
def rb(c: Nat) -> Real: ...
def hintR(j: Nat, u: Nat) -> Nat:
    return 0 if u < cpn(blk(j)) else hint(RI(j, u), cpn(blk(j)) * (RK * 2) * 562949953421344, hj(j, 0), hj(j, 1))
@table(n0(31), n0(32))
def gq(l: Nat, d: Nat) -> Nat:
    return qq(2 * gval(l, d) / rb(l // 16 - 1), 0) if gok(l, d) == 1 else 0
def gam3(c: Nat, i: Nat, j: Nat) -> Nat:
    l = gkey(i, j)
    d = gd(i, j)
    return gq(l, d) if l // 16 == c + 1 and gok(l, d) == 1 else qq(2 * gam(i, j) / rb(c), 0)
@table(tof(NC), n0(23))
def RG(t: Nat, u: Nat) -> Nat:
    c = tcl(t)
    return (qq(gam(tx(c, u), tx(c, u)) / rb(c), 0) if t - tof(c) == u else gam3(c, tx(c, t - tof(c)), tx(c, u))) if u <= t - tof(c) else 0
@table(off(NC), n0(23))
def RN(j: Nat, u: Nat) -> Nat:
    return qq((RR(j, u) / ra(j) + 1) / 2, hintR(j, u)) if u < nt(blk(j)) else 0
assert all(0 < rb(c) and all(0 < ra(off(c) + q) and all(RN(off(c) + q, u) <= 1125899906842624 for u in range(nt(c))) for q in range(nq(c))) and all(RG(tof(c) + t, u) <= 1125899906842624 for t in range(nt(c)) for u in range(t + 1)) for c in range(NC))  # fix
@table(tof(NC))
def RS(t: Nat) -> Nat:
    return sum(RG(t, u) for u in range(t - tof(tcl(t)) + 1))
@table(tof(NC), n0(24))
def RF(t: Nat, q: Nat) -> Nat:
    j = off(tcl(t)) + q
    return sum(fd(RG(t, u), RN(j, u)) for u in range(t - tof(tcl(t)) + 1)) if q < nq(tcl(t)) else 0
def RH(q: Nat, t: Nat) -> Real:
    j = off(tcl(t)) + q
    return rb(tcl(t)) * ra(j) / 1125899906842624 * (2 * real(RF(t, q)) - RS(t)) if q < nq(tcl(t)) else 0
def RQx(j: Nat, r: Nat) -> Real:
    c = blk(j)
    o = tof(c)
    l = off(c) + r
    return sum(RR(j, t) * RH(r, o + t) for t in range(nt(c))) + (32 * real(nt(c)) ** 2 * rb(c) / 1125899906842624 * nq(c) * ra(j) ** 2 if j == l else 0) - (1 - DEL) * sum(RB(j, m) * RB(l, m) for m in range(M)) if c < NC and r < nq(c) else 0
@table(n0(24), tof(NC))
def HN(q: Nat, t: Nat) -> Nat:
    return qs(RH(q, t), ra(off(tcl(t)) + q) * sca(tcl(t), 4), hint(RF(t, q), RS(t) // 2, 1, hj(off(tcl(t)), 2))) if q < nq(tcl(t)) else 0
assert all(HN(q, tof(c) + t) <= 1125899906842624 for c in range(NC) for q in range(nq(c)) for t in range(nt(c)))  # fixh
@table(NF, n0(24))
def RQ(j: Nat, r: Nat) -> Real:
    c = blk(j)
    o = tof(c)
    l = off(c) + r
    return ra(j) * (ra(l) * sca(c, 4)) * fs(nt(c), sum(sm(RN(j, t), HN(r, o + t)) for t in range(nt(c)))) + (32 * real(nt(c)) ** 2 * rb(c) / 1125899906842624 * nq(c) * ra(j) ** 2 if j == l else 0) - (1 - DEL) * sum(RB(j, m) * RB(l, m) for m in range(M)) + (nt(c) * EPS * sca(c, 4) * nq(c) * ra(j) ** 2 if j == l else 0) if c < NC and r < nq(c) else 0
def rer(c: Nat) -> Real:
    return sca(c, 1) * sca(c, 2) * (real(cpn(c) * (RK * 2)) * EPS)
KE = show(sum(rer(c) / sca(c, 5) * nt(c) * nq(c) for c in range(NC)))
@table(NC)
def mer(c: Nat) -> Real:
    return rer(c) * sca(c, 5) * sum(ov(tx(c, t), tx(c, t)) for t in range(nt(c)))
def mxk(c: Nat, q: Nat, r: Nat) -> Real:
    o = ko(c)
    return sca(c, 2) * sca(c, 3) * fs(nk(c) * (RK * 2), sum(sm(WN(q, o + k, pt(p)), UN(r, o + k, p)) for k in range(nk(c)) for p in range(RK * 2))) + (sca(c, 2) * sca(c, 3) * (real(nk(c) * (RK * 2)) * EPS) * nq(c) if q == r else 0)
def mx(c: Nat, q: Nat, r: Nat) -> Real:
    return mxk(c, q, r) + (mer(c) if q == r else 0) - 2 * ff(off(c) + q, r) if c < NC else (cmm(c - NC, q, r) / cs(c - NC) ** 2 if q < CR and r < CR else -1 if r == CR + q else 0) if c < NC + 5 else 0 if q != r else -nf(q) if c == NC + 5 else tz(q) / ew(TO + q) / fc0(off(c) + q, 0) ** 2
@table(NF, n0(24))
def M0(j: Nat, r: Nat) -> Real:
    return mx(blk(j), j - off(blk(j)), r) + RQ(j, r) / sh(blk(j)) if r < nq(blk(j)) else 0
@table(NF, n0(24))
def M1(j: Nat, r: Nat) -> Real:
    return (M0(j, r) + M0(off(blk(j)) + r, j - off(blk(j)))) / 2 if r < nq(blk(j)) else 0
assert all(0 < sh(c) and psd(nq(c), lambda q, r: (real(1) if q == r else 0) - M1(off(c) + q, r)) for c in range(NC + 5 + 1 + 1))  # blk
@table(M, NF)
def EM(m: Nat, j: Nat) -> Real:
    o = off(blk(j))
    return RB(j, m) - sum(M1(j, r) * PB(o + r, m) for r in range(nq(blk(j))))
@table(M, NF)
def E1(m: Nat, j: Nat) -> Real:
    return RB(j, m) + EM(m, j)
@table(M, NF)
def E2(m: Nat, j: Nat) -> Real:
    return PB(j, m)

# ---------- The local potential on the trial space, and its residual ----------
NZ = n0(25)
NBC = n0(26)
def bc(m: Nat) -> Nat: ...
def bx(i: Nat) -> Real: ...
def ZF(m: Nat, i: Nat) -> Real: ...
assert all(ea(BO + m) == bx(bc(m)) for m in range(M))  # bc
@table(NZ, M)
def W3(i: Nat, m: Nat) -> Real:
    p = ea(BO + m) + ea(BO + i)
    x = pz(BO + m, BO + i, 0)
    y = pz(BO + m, BO + i, 1)
    z = pz(BO + m, BO + i, 2)
    @table(NX)
    def r(C: Nat) -> Real:
        return (x - rc(C, 0)) ** 2 + (y - rc(C, 1)) ** 2 + (z - rc(C, 2)) ** 2
    def one(e: Nat) -> Real:
        u = -(p * ve(e) / (p + ve(e)))
        return sum(vc(e, C) * exp(u * r(C)) for C in range(nv(e))) * npw(p + ve(e))
    return pf(BO + m, BO + i) * sum(one(e) for e in range(NE)) + KA * ov(BO + m, BO + i)
@table(M, NBC, NE, NE, NX)
def VF(m: Nat, j: Nat, e: Nat, f: Nat, C: Nat) -> Real:
    return exp(-(bx(bc(m)) * ve(e) / (bx(bc(m)) + bx(j) + ve(e) + ve(f))) * dp(rc(C, 0), rc(C, 1), rc(C, 2), BO + m)) if C < nv(e) else 0
@table(NBC, NBC, NE, NE, NX, NX)
def VE(i: Nat, j: Nat, e: Nat, f: Nat, C: Nat, D: Nat) -> Real:
    return wg(e, f) * vc(e, C) * vc(f, D) * exp(-(ve(e) * ve(f) / (bx(i) + bx(j) + ve(e) + ve(f))) * dd(vi(e, C), vi(f, D))) * npw(bx(i) + bx(j) + ve(e) + ve(f)) if f <= e and C < nv(e) and D < nv(f) else 0
def VV(m: Nat, l: Nat) -> Real:
    i = bc(m)
    j = bc(l)
    r = -(bx(i) * bx(j)) * dd(BO + m, BO + l)
    def one(e: Nat, f: Nat) -> Real:
        @table(nv(f))
        def v(D: Nat) -> Real:
            return VF(m, j, f, e, D) * VF(l, i, f, e, D)
        return exp(r / (bx(i) + bx(j) + ve(e) + ve(f))) * sum(VF(m, j, e, f, C) * VF(l, i, e, f, C) * sum(VE(i, j, e, f, C, D) * v(D) for D in range(nv(f))) for C in range(nv(e)))
    return sum(one(e, f) for e in range(NE) for f in range(e + 1))
HS = sum(8 * (zc(A) * NH) for A in range(15))
@table(M, M)
def H0(m: Nat, l: Nat) -> Real:
    return (1 - HS) * T0(l, m) + W3(l, m) - 9 * sum(tz(t) * (ov3(BO + m, BO + l, TO + t) - SB(m, TO + t) * SB(l, TO + t) / ew(TO + t)) for t in range(105)) - (VV(m, l) + 2 * KA * W3(l, m) - KA ** 2 * ov(BO + m, BO + l)) / K2 if l <= m else 0
@table(M, M)
def H1(m: Nat, i: Nat) -> Real:
    return sum(X(m, l) * H0(max(l, i), min(l, i)) for l in range(m + 1))
@table(M, NZ)
def W4(m: Nat, i: Nat) -> Real:
    return sum(X(m, l) * W3(i, l) for l in range(m + 1))
@table(NZ, NZ)
def Z0(i: Nat, j: Nat) -> Real:
    return wg(i, j) * (ov(BO + i, BO + j) / K2 + gam(BO + i, BO + j) / THV) if j <= i else 0
@table(M, NZ)
def Z1(m: Nat, i: Nat) -> Real:
    return 2 / K2 * W4(m, i) - sum(Z0(i, j) * ZF(m, j) for j in range(i + 1))
@table(M, M)
def Z2(m: Nat, l: Nat) -> Real:
    return sum(ZF(m, i) * SB(l, BO + i) for i in range(NZ))
@table(M, M)
def ZB(j: Nat, m: Nat) -> Real:
    return sum(X(m, l) * Z2(j, l) for l in range(m + 1))
@table(M, M)
def YY(m: Nat, l: Nat) -> Real:
    return sum(ZF(m, i) * Z1(l, i) for i in range(NZ)) + sum(E2(m, j) * E1(l, j) for j in range(NF)) + (wg(m, l) * (sum(X(l, i) * H1(m, i) for i in range(l + 1)) + (1 - DEL) / THV * sum(ZB(m, i) * ZB(l, i) for i in range(M)) + sum(EM(m, j) * EM(l, j) for j in range(NF))) if l <= m else 0)

# ---------- The one-body operator is nonnegative ----------
@table(n0(27), n0(27))
def G0(i: Nat, j: Nat) -> Real:
    return gam(i, j) if j <= i else 0
@table(NT, n0(27))
def G1(j: Nat, g: Nat) -> Real:
    o = po(j)
    return sum(fc(j, i) * G0(max(o + i, g), min(o + i, g)) for i in range(pn(j))) if g < o + pn(j) else 0
def GJ(j: Nat, l: Nat) -> Real:
    o = po(l)
    return sum(fc(l, i) * G1(j, o + i) for i in range(pn(l))) - (1 - DEL) * sum(PB(j, m) * PB(l, m) for m in range(M))
def pb(j: Nat) -> Real: ...
@table(NT, M)
def PN(j: Nat, m: Nat) -> Nat:
    return qs(PB(j, m), pb(j), 0)
assert DEL <= 1 and all(0 < pb(j) and all(PN(j, m) <= 1125899906842624 for m in range(M)) for j in range(NT))  # fixp
def GK(j: Nat, l: Nat) -> Real:
    o = po(l)
    return sum(fc(l, i) * G1(j, o + i) for i in range(pn(l))) - (1 - DEL) * (pb(j) * pb(l) * fs(M, sum(sm(PN(j, m), PN(l, m)) for m in range(M))))
def GZ(j: Nat, l: Nat) -> Real:
    return (wg(j, l) * ((real(1) if j == l else 0) - GK(j, l) / THJ) if l <= j else 0) - (2 * ((1 - DEL) / THJ) * (M * EPS) * NT * pb(j) ** 2 if j == l else 0)
assert 0 < K2 and 0 < THV and 0 < THJ and HS + THP + THV + THJ + sum(sh(c) for c in range(NC + 5 + 1 + 1)) <= 1  # share
assert psd(M + NT, lambda i, j: (YY(i, j) if j < M else 0) if i < M else (2 * EM(j, i - M) if i - M < NF else 0) if j < M else GZ(i - M, j - M))  # main
def nrm(j: Nat) -> Real:
    return sum(fc(j, i) * sum(fc(j, k) * ov(po(j) + i, po(j) + k) for k in range(pn(j))) for i in range(pn(j)))
LOW = show(ENN - EH - EP - 42 * (VAC + KA + LA ** 2 / 2 + KE) - sum(nf(q) * (2 * nrm(off(NC + 5) + q)) for q in range(nq(NC + 5))))
assert -246.7755 <= LOW and LOW <= 0  # low

# ---------- The upper bound: a Slater determinant ----------
NU = n0(28)
UO = n0(29)
def uc(k: Nat, i: Nat) -> Real: ...
@table(NU, NU)
def US(i: Nat, j: Nat) -> Real:
    return ov(UO + i, UO + j)
@table(21, NU)
def UC(k: Nat, i: Nat) -> Real:
    return sum(uc(k, j) * US(i, j) for j in range(NU))
@table(21, NU)
def UQ(k: Nat, i: Nat) -> Real:
    return (uc(k, i) - sum(sum(UQ(j, l) * UC(k, l) for l in range(NU)) * UQ(j, i) for j in range(k))) / sqrt(sum(uc(k, l) * UC(k, l) for l in range(NU)) - sum(sum(UQ(j, l) * UC(k, l) for l in range(NU)) ** 2 for j in range(k)))
assert all(0 < sum(uc(k, l) * UC(k, l) for l in range(NU)) - sum(sum(UQ(j, l) * UC(k, l) for l in range(NU)) ** 2 for j in range(k)) for k in range(21))  # gs
@table(NU, NU)
def UD(i: Nat, j: Nat) -> Real:
    return sum(UQ(k, i) * UQ(k, j) for k in range(21))
@table(NU, NU, 3)
def UZ(i: Nat, j: Nat, k: Nat) -> Real:
    return pz(UO + i, UO + j, k)
@table(NU, NU)
def UU(i: Nat, j: Nat) -> Real:
    return 1 / (ea(UO + i) + ea(UO + j))
@table(NU, NU)
def UP(i: Nat, j: Nat) -> Real:
    return phi(UU(i, j), 0)
def eri(i: Nat, j: Nat, k: Nat, l: Nat) -> Real:
    w = (4 * UD(i, j) * UD(k, l) - UD(i, k) * UD(j, l) - UD(i, l) * UD(j, k)) * US(i, j) * US(k, l)
    return abs(w) * UP(k, l) if abs(w) < 0.00000000523 else w * phi(UU(i, j) + UU(k, l), (UZ(i, j, 0) - UZ(k, l, 0)) ** 2 + (UZ(i, j, 1) - UZ(k, l, 1)) ** 2 + (UZ(i, j, 2) - UZ(k, l, 2)) ** 2)
@table(NU, NU)
def UE(i: Nat, k: Nat) -> Real:
    return sum(wg(i, j) * sum(wg(k, l) * eri(i, j, k, l) for l in range(k + 1)) for j in range(i + 1)) if k <= i else 0
UPP = show(ENN + 2 * sum(UD(i, j) * ki(UO + i, UO + j) for i in range(NU) for j in range(NU)) - 2 * sum(zc(A) * sum(UD(i, j) * (US(i, j) * phi(UU(i, j), (UZ(i, j, 0) - rc(A, 0)) ** 2 + (UZ(i, j, 1) - rc(A, 1)) ** 2 + (UZ(i, j, 2) - rc(A, 2)) ** 2)) for i in range(NU) for j in range(NU)) for A in range(15)) + sum(wg(i, k) * UE(i, k) for i in range(NU) for k in range(i + 1)) / 2)
assert UPP < -232.1017  # upp
```

The certificate's arrays, by value or by size: ge: 36; gl: 37903; gc: 37903 × 3; gp: 9 × 5; gr: 144 × 11845 × 2; cdg: 37903; cdk: 4592; lut: 8 × 13243; luk: 8 × 13243; ln = [15, 0, 30, 0, 45, 0, 45, 0, 45, 0, 45, 0, 45, 0, 45, 0, 45, 0, 45, 0, 45, 0, 45, 0, 45, 0, 45, 75, 76, 60, 20, 20]; li: 32 × 76; lu: 32 × 76; bn: 19 × 3; bm: 16; be: 16; bb: 19; bd: 19; bt: 19; rg: 20483; ve: 25; rc0: 31 × 3; zc = [6.0, 6.0, 6.0, 8.0, 6.0, 1.0, 1.0, 1.0, 1.0, 1.0, 1.0, 1.0, 1.0, 1.0, 1.0]; nn: 2 × 25; ta: 2 × 7; tc: 2 × 7; sb: 68427; si: 68427 × 3; sa: 63835; pu: 19 × 5 × 3; mi = [[155, 186, 217], [156, 187, 218], [157, 188, 219], [158, 189, 220], [159, 190, 221]]; co = [2349, 2477, 2605, 2733, 2861]; ca: 5 × 8; cal: 5 × 5 × 32; com: 5 × 5 × 32; a0: 107270; b0: 107270 × 3; hk: 4592 × 6 × 4; hp: 8 × 640; hj: 761 × 3; fcn: 8 × 640 × 255; ts: 4592 × 6; sca: 8 × 7; pb: 2337; off = [0, 44, 136, 391, 457, 523, 587, 699, 761, 771, 781, 791, 801, 811, 832, 937]; nq = [44, 92, 255, 66, 66, 64, 112, 62, 10, 10, 10, 10, 10, 21, 105]; blk: 2337; po: 2337; pn: 2337; cpo = [0, 230, 630, 1270, 1468, 1662, 1849, 2169]; cpn = [230, 400, 640, 198, 194, 187, 320, 180]; fc0: 2337 × 640; nf: 21; cs = [6.27515178846559, 6.275151776056056, 6.275151784490368, 8.034847834717835, 6.2751517915697885]; X: 600 × 600; ko = [0, 344, 1218, 2873, 3211, 3551, 3878, 4278, 4592]; nk = [344, 874, 1655, 338, 340, 327, 400, 314]; kb: 4592; tw0: 4592 × 6 × 255; kx: 4592 × 3; nt = [2292, 5149, 9474, 3249, 3201, 3123, 4390, 2950]; cto = [6194, 8086, 12595, 21871, 24926, 27940, 30743, 34953]; tof = [0, 2292, 7441, 16915, 20164, 23365, 26488, 30878, 33828, 33828, 33828, 33828, 33828, 33828, 33828, 33828]; tcl: 33828; ff: 761 × 255; sh = [0.001, 0.003, 0.012, 0.002, 0.002, 0.002, 0.002, 0.002, 1e-09, 1e-09, 1e-09, 1e-09, 1e-09, 1e-09, 1e-09]; sd: 761; ra: 761; rb = [157.0, 30.375, 3.96875, 0.15625, 0.15625, 0.15625, 0.119140625, 0.15625]; bc: 600; bx: 16; ZF: 600 × 1330; nv = [15, 15, 15, 31, 15, 15, 15, 15, 5, 5, 5, 5, 5]; jc: 1400; uc: 21 × 165; ow: 4650; ox: 4650 × 3; os: 4650; og: 4650; oc: 4650; om: 4650; ….

The calls to `show` printed:

```text
[281.9740848702991327233389 +/- 1.51e-23]
[0.2619839608588236604238424 +/- 4.02e-26]
[9.061524199069128772678886 +/- 8.62e-26]
[1.053685532488414601163767e-5 +/- 2.37e-30]
[-246.7753702596308060112601 +/- 1.70e-23]
[-232.1017174450424924774558 +/- 2.01e-23]
```

## Proof

Comments that start with `-->` or `/->` are Lean's own output: what is new in the first goal and its hypotheses before the next tactic, apart from very long entries. In them, … is a subterm that hasn't changed since that goal or hypothesis was last shown.

```lean
set_option Elab.async true
open MeasureTheory Finset Filter Topology
open Real (exp)
open scoped Real
noncomputable section
namespace Q

/-! ## The numerical facts, with names -/
section
structure Fx : Prop where
  la : ((0 : ℝ) < Numerics.«LA»)
  gl : (∀ «i» : ℕ, «i» < Numerics.«NL» → (((Numerics.«gl» «i») = (0 : ℕ)) ∨ (((Numerics.«ea» «i») = (Numerics.«ge» (Numerics.«gl» «i»))) ∧ (((0 : ℝ) < (Numerics.«gp» ((Numerics.«gl» «i») / (4 : ℕ)) (3 : ℕ))) ∧ (∀ «k» : ℕ, «k» < (3 : ℕ) → … (the rest restates the numerics in Lean)
lemma fx (h : Facts) : Fx := by
  obtain ⟨hla, hgl, hnuc, hvg, hband, hrg, hker, hatt, htg, htz, hlst, hsth, hsite, hksite, hpsite, hpu, hvc, hroot, htree, hjc, hcg, hps, hoff, hrowc, hrowa, hrown, hrowt, hrowj, hrowo, horth, hsca, hko, hmerge, hsd, hkx, hfixk, hfix, hfixh, hblk, hbc, hfixp, hshare, hmain, hlow, hgs, hupp, -⟩ := h
  --> hla : 0 < Numerics.LA
  --> hgl : ∀ i < Numerics.NL, Numerics.gl i = 0 ∨ Numerics.ea i = Numerics.ge (Numerics.gl i) ∧ 0 < Numerics.gp (Numerics.gl i / 4) 3 ∧ ∀ k < 3, Numerics.b0 i k * Numerics.gp (Numerics.gl i / 4) 3 = (Numerics.gp (Numerics.gl i / 4) k + Numerics.gp (Numerics.gl i / 4) 4 * ↑(Numerics.gc i k)) * Numerics.ea i
  --> hvg : ∀ e < Numerics.NA, ∀ A < Numerics.NX, Numerics.ea (Numerics.vi e A) = Numerics.ve e ∧ ∀ k < 3, 1000 * Numerics.b0 (Numerics.vi e A) k = Numerics.ve e * Numerics.rc0 A k
  --> hband : ∀ b < Numerics.NB + Numerics.NP, 0 < Numerics.bb b ∧ 0 < Numerics.bd b ∧ 0 < Numerics.bt b ∧ Numerics.nrip (Numerics.bb b) (Numerics.bd b) < 1 ∧ Numerics.nrip (2 * Numerics.bb b) (Numerics.bd b) < 1
  --> hrg : 0 < Numerics.rg 0 ∧ ∀ j < Numerics.NR, 0 < Numerics.rg j ∧ Numerics.rg j < Numerics.rg (j + 1)
  --> hker : (∀ b < Numerics.NB + Numerics.NP, 0 ≤ Numerics.kc b) ∧ ∑ b ∈ range (Numerics.NB + Numerics.NP), Numerics.kc b ≤ 1 / Numerics.rg 0 ∧ ∑ b ∈ range (Numerics.NB + Numerics.NP), Numerics.kc b / (Numerics.bb b / 2) ≤ Numerics.rg Numerics.NR ∧ ∀ j < Numerics.NR, Numerics.kup (Numerics.rg j) (Numerics.rg (j + 1)) (Numerics.rg j) ≤ 0 ∧ Numerics.kup (Numerics.rg j) (Numerics.rg (j + 1)) (Numerics.rg (j + 1)) ≤ 0
  --> hatt : Numerics.rg 0 ≤ Numerics.NH ∧ 0 < Numerics.rg Numerics.NR ∧ 1 / Numerics.rg Numerics.NR ≤ Numerics.NC0 ∧ ∀ t < 2, (∀ e < Numerics.NA, 0 ≤ Numerics.nn t e ∧ 0 ≤ Numerics.ve e) ∧ (∀ e < 7, 0 ≤ Numerics.tc t e ∧ 0 ≤ Numerics.ta t e) ∧ ∀ j < Numerics.NR, Numerics.nlo t (Numerics.rg j) (Numerics.rg (j + 1)) (Numerics.rg j) ≤ 0 ∧ Numerics.nlo t (Numerics.rg j) (Numerics.rg (j + 1)) (Numerics.rg (j + 1)) ≤ 0
  --> htg : ∀ A < 15, ∀ i < 7, Numerics.ea (Numerics.TO + (A * 7 + i)) = Numerics.ta (Numerics.ty A) i ∧ ∀ k < 3, 1000 * Numerics.b0 (Numerics.TO + (A * 7 + i)) k = Numerics.ta (Numerics.ty A) i * Numerics.rc0 A k
  --> htz : (∀ t < 105, 0 ≤ Numerics.tz t) ∧ (∀ A < 15, 0 ≤ Numerics.zc A) ∧ 15 ≤ Numerics.NX
  --> hlst : ∀ l < 2 * Numerics.NB, 0 ≤ Numerics.bm (l / 2) ∧ ∀ i < Numerics.ln l, Numerics.li l i < Numerics.NA * Numerics.NX ∧ Numerics.ea (Numerics.AO + Numerics.li l i) < Numerics.lb l ∧ Numerics.nrip (Numerics.lA l i + Numerics.lb l) (Numerics.bd (l / 2)) < 1 ∧ ∀ k < 3, |Numerics.ez (Numerics.AO + Numerics.li l i) k| + Numerics.bm (l / 2) ≤ Numerics.bd (l / 2) * ↑(Numerics.bn (l / 2) k)
  --> hsth : ∀ b < Numerics.NB, 0 ≤ Numerics.be b ∧ ∀ x < 2 * Numerics.bn b 0, ∀ y < 2 * Numerics.bn b 1, ∀ z < 2 * Numerics.bn b 2, 0 < Numerics.sth b x y z
  --> hsite : ∀ s < Numerics.NK + Numerics.NS, Numerics.ea (Numerics.SO + s) = Numerics.bb (Numerics.sb s) ∧ ∀ k < 3, Numerics.b0 (Numerics.SO + s) k = Numerics.bb (Numerics.sb s) * Numerics.lx (Numerics.sb s) k (Numerics.si s k)
  --> hksite : ∀ s < Numerics.NK, Numerics.sb s < Numerics.NB ∧ (∀ k < 3, Numerics.si s k < 2 * Numerics.bn (Numerics.sb s) k) ∧ ∀ t < s, Numerics.code t ≠ Numerics.code s
  --> hpsite : (∀ s < Numerics.NS, Numerics.NB ≤ Numerics.sb (Numerics.NK + s) ∧ Numerics.sb (Numerics.NK + s) < Numerics.NB + Numerics.NP) ∧ ∀ s < Numerics.NS - 1, Numerics.code (Numerics.NK + s) < Numerics.code (Numerics.NK + (s + 1))
  --> hpu : ∀ A < 5, ∀ e < 3, Numerics.mi A e < Numerics.NA * Numerics.NX ∧ ∀ b < Numerics.NP, 0 ≤ Numerics.pu (Numerics.NB + b) A e ∧ Numerics.ea (Numerics.AO + Numerics.mi A e) < Numerics.bb (Numerics.NB + b) ∧ Numerics.nrip (Numerics.la (Numerics.ea (Numerics.AO + Numerics.mi A e)) (Numerics.bb (Numerics.NB + b)) + Numerics.bb (Numerics.NB + b)) (Numerics.bd (Numerics.NB + b)) < 1
  --> hvc : Numerics.NE ≤ Numerics.NA ∧ (∀ e < Numerics.NE, Numerics.nv e ≤ Numerics.NX) ∧ ∀ e < Numerics.NA, ∀ C < Numerics.NX, e < Numerics.NE ∧ C < Numerics.nv e ∨ 0 ≤ Numerics.vc e C
  --> hroot : 2 ≤ Numerics.NO ∧ ∀ w < 2, Numerics.ow w = w ∧ Numerics.os w = 64 ∧ (∀ k < 3, Numerics.ox w k = -32) ∧ (∀ i < Numerics.qn w, ∀ k < 3, |Numerics.ez (Numerics.qi w i) k| ≤ 16) ∧ ∑ i ∈ range (Numerics.qn w), |Numerics.qc w i| * rexp (-Numerics.ea (Numerics.qi w i) * 256) ≤ Numerics.qk w
  --> hjc : ∀ j < Numerics.NJ, 0 ≤ Numerics.jc j
  --> hcg : (∀ A < 5, ∀ e < 3, ∀ i < 32, Numerics.ea (Numerics.co A + 32 + (e * 32 + i)) = Numerics.ea (Numerics.AO + Numerics.mi A e) + Numerics.ea (Numerics.co A + i) ∧ ∀ k < 3, Numerics.b0 (Numerics.co A + 32 + (e * 32 + i)) k = Numerics.b0 (Numerics.AO + Numerics.mi A e) k + Numerics.b0 (Numerics.co A + i) k) ∧ ∀ A < 5, 0 < Numerics.cs A
  --> hps : ∀ s < Numerics.NS, Numerics.sa s < 5 ∧ 0 < Numerics.sn s ∧ 0 < Numerics.sk s ∧ 0 < Numerics.sp s ∧ 0 < Numerics.sv s
  --> hoff : Numerics.off 0 = 0 ∧ ∀ c < Numerics.NC + 5 + 1 + 1, Numerics.off (c + 1) = Numerics.off c + Numerics.nq c ∧ ∀ q < Numerics.nq c, Numerics.blk (Numerics.off c + q) = c
  --> hrowc : ∀ c < Numerics.NC, ∀ q < Numerics.nq c, Numerics.po (Numerics.off c + q) = Numerics.cpo c ∧ Numerics.pn (Numerics.off c + q) = Numerics.cpn c
  --> hrowa : ∀ A < 5, Numerics.nq (Numerics.NC + A) = Numerics.CR + Numerics.CR ∧ ∀ q < Numerics.CR, Numerics.po (Numerics.off (Numerics.NC + A) + q) = Numerics.co A ∧ Numerics.pn (Numerics.off (Numerics.NC + A) + q) = 32 ∧ Numerics.po (Numerics.off (Numerics.NC + A) + (Numerics.CR + q)) = Numerics.co A + 32 ∧ Numerics.pn (Numerics.off (Numerics.NC + A) + (Numerics.CR + q)) = 3 * 32
  --> hrown : ∀ q < Numerics.nq (Numerics.NC + 5), 0 ≤ Numerics.nf q
  --> hrowt : Numerics.nq (Numerics.NC + 5 + 1) = 105 ∧ ∀ q < 105, Numerics.po (Numerics.off (Numerics.NC + 5 + 1) + q) = Numerics.TO + q ∧ Numerics.pn (Numerics.off (Numerics.NC + 5 + 1) + q) = 1 ∧ 0 < Numerics.fc0 (Numerics.off (Numerics.NC + 5 + 1) + q) 0
  --> hrowj : ∀ q < Numerics.NJ, Numerics.blk (Numerics.NF + q) = Numerics.NC + 7 ∧ Numerics.po (Numerics.NF + q) = Numerics.JO + q ∧ Numerics.pn (Numerics.NF + q) = 1 ∧ Numerics.jc q / Numerics.ew (Numerics.JO + q) ≤ Numerics.fc0 (Numerics.NF + q) 0 ^ 2
  --> hrowo : ∀ j < Numerics.NT, ∀ l < j + 1, Numerics.po l + Numerics.pn l ≤ Numerics.po j + Numerics.pn j
  --> horth : Numerics.psd Numerics.M fun i j => if j ≤ i then Numerics.wg i j * ((if i = j then 1 + Numerics.DEL else 0) - ∑ l ∈ range (j + 1), Numerics.X j l * Numerics.T1 i l) else 0
  --> hsca : ∀ c < Numerics.NC, (∀ i < 6, 0 < Numerics.sca c i) ∧ ∀ p < Numerics.cpn c, ∀ q < Numerics.nq c, Numerics.fc (Numerics.off c + q) p = Numerics.sca c 0 * (↑(Numerics.fcn c p q) - 2147483648)
  --> hko : Numerics.ko 0 = 0 ∧ Numerics.ko Numerics.NC = Numerics.NK ∧ ∀ c < Numerics.NC, Numerics.ko (c + 1) = Numerics.ko c + Numerics.nk c ∧ Numerics.cpn c ≤ Numerics.nt c ∧ (∀ k < Numerics.nk c, Numerics.kb (Numerics.ko c + k) = c) ∧ ∀ t < Numerics.nt c, Numerics.tcl (Numerics.tof c + t) = c
  --> hsd : ∀ c < Numerics.NC, Numerics.psd (Numerics.nq c) fun q r => if r ≤ q then Numerics.wg q r * ((if q = r then Numerics.sd (Numerics.off c + q) else 0) - ∑ p ∈ range (Numerics.cpn c), Numerics.fc (Numerics.off c + r) p * Numerics.S1 (Numerics.off c + q) p) else 0
  --> hkx : ∀ k < Numerics.NK, ∀ l < Numerics.RK, 0 < Numerics.kx k l ∧ 2 * Numerics.kx k l < 1
  --> hfixk : ∀ k < Numerics.NK, ∀ w < Numerics.RK * 2, (∀ p < Numerics.cpn (Numerics.kb k), Numerics.TN k p w ≤ 1125899906842624) ∧ ∀ q < Numerics.nq (Numerics.kb k), Numerics.WN q k w ≤ 1125899906842624 ∧ Numerics.UN q k w ≤ 1125899906842624
  --> hfix : ∀ c < Numerics.NC, 0 < Numerics.rb c ∧ (∀ q < Numerics.nq c, 0 < Numerics.ra (Numerics.off c + q) ∧ ∀ u < Numerics.nt c, Numerics.RN (Numerics.off c + q) u ≤ 1125899906842624) ∧ ∀ t < Numerics.nt c, ∀ u < t + 1, Numerics.RG (Numerics.tof c + t) u ≤ 1125899906842624
  --> hfixh : ∀ c < Numerics.NC, ∀ q < Numerics.nq c, ∀ t < Numerics.nt c, Numerics.HN q (Numerics.tof c + t) ≤ 1125899906842624
  --> hblk : ∀ c < Numerics.NC + 5 + 1 + 1, 0 < Numerics.sh c ∧ Numerics.psd (Numerics.nq c) fun q r => (if q = r then 1 else 0) - Numerics.M1 (Numerics.off c + q) r
  --> hbc : ∀ m < Numerics.M, Numerics.ea (Numerics.BO + m) = Numerics.bx (Numerics.bc m)
  --> hfixp : Numerics.DEL ≤ 1 ∧ ∀ j < Numerics.NT, 0 < Numerics.pb j ∧ ∀ m < Numerics.M, Numerics.PN j m ≤ 1125899906842624
  --> hshare : 0 < Numerics.K2 ∧ 0 < Numerics.THV ∧ 0 < Numerics.THJ ∧ Numerics.HS + Numerics.THP + Numerics.THV + Numerics.THJ + ∑ c ∈ range (Numerics.NC + 5 + 1 + 1), Numerics.sh c ≤ 1
  --> hmain : Numerics.psd (Numerics.M + Numerics.NT) fun i j => if i < Numerics.M then if j < Numerics.M then Numerics.YY i j else 0 else if j < Numerics.M then if i - Numerics.M < Numerics.NF then 2 * Numerics.EM j (i - Numerics.M) else 0 else Numerics.GZ (i - Numerics.M) (j - Numerics.M)
  --> hlow : -246.7755 ≤ Numerics.LOW ∧ Numerics.LOW ≤ 0
  --> hgs : ∀ k < 21, 0 < ∑ l ∈ range Numerics.NU, Numerics.uc k l * Numerics.UC k l - ∑ j ∈ range k, (∑ l ∈ range Numerics.NU, Numerics.UQ j l * Numerics.UC k l) ^ 2
  --> hupp : Numerics.UPP < -232.1017
  exact ⟨hla, hgl, hnuc, hvg, hband, hrg, hker, hatt, htg, htz, hlst, hsth, hsite, hksite, hpsite, hpu, hvc, hroot, htree, hjc, hcg, hps, hoff, hrowc, hrowa, hrown, hrowt, hrowj, hrowo, horth, hsca, hko, hmerge, hsd, hkx, hfixk, hfix, hfixh, hblk, hbc, hfixp, hshare, hmain, hlow, hgs, hupp⟩
end

/-! ## Gaussians, one-body forms, and Hardy's inequality -/
section
@[fun_prop] def Tame (f : Space → ℝ) : Prop :=
  Continuous f ∧ ∀ a > 0, ∃ C, ∀ x, |f x| ≤ C * exp (a * ‖x‖^2)
@[fun_prop] def Dec (f : Space → ℝ) : Prop :=
  Continuous f ∧ ∃ a > 0, ∃ C, ∀ x, |f x| ≤ C * exp (-a * ‖x‖^2)

section
variable {f g : Space → ℝ}
lemma Tame.of_bdd (h : Continuous f) (C : ℝ) (hb : ∀ x, |f x| ≤ C) : Tame f :=
  ⟨h, fun a ha => ⟨C, fun x => (hb x).trans (le_mul_of_one_le_right ((abs_nonneg _).trans (hb x))
    (Real.one_le_exp (by positivity)))⟩⟩
@[fun_prop] lemma Tame.const (c : ℝ) : Tame fun _ => c := .of_bdd continuous_const |c| fun _ => le_rfl
@[fun_prop] lemma Tame.add (hf : Tame f) (hg : Tame g) : Tame fun x => f x + g x := by
  refine ⟨hf.1.add hg.1, fun a ha => ?_⟩
  obtain ⟨C, h⟩ := hf.2 a ha; obtain ⟨D, k⟩ := hg.2 a ha
  exact ⟨C + D, fun x => by linarith [h x, k x, abs_add_le (f x) (g x)]⟩
lemma mul_bd {u v C D a b c : ℝ} (h : |u| ≤ C * exp a) (k : |v| ≤ D * exp b) (e : c = a + b) :
    |u * v| ≤ C * D * exp c := by
  rw [abs_mul, e, Real.exp_add]
  linarith [mul_le_mul h k (abs_nonneg _) ((abs_nonneg _).trans h)]
@[fun_prop] lemma Tame.mul (hf : Tame f) (hg : Tame g) : Tame fun x => f x * g x := by
  refine ⟨hf.1.mul hg.1, fun a ha => ?_⟩
  obtain ⟨C, h⟩ := hf.2 (a/2) (by positivity); obtain ⟨D, k⟩ := hg.2 (a/2) (by positivity)
  exact ⟨C * D, fun x => mul_bd (h x) (k x) (by ring)⟩
@[fun_prop] lemma Tame.neg (hf : Tame f) : Tame fun x => -f x := by
  simpa using (Tame.const (-1)).mul hf
@[fun_prop] lemma Tame.sub (hf : Tame f) (hg : Tame g) : Tame fun x => f x - g x := hf.add hg.neg
@[fun_prop] lemma Tame.sq (hf : Tame f) : Tame fun x => f x ^ 2 := by simpa [pow_two] using hf.mul hf
@[fun_prop] lemma Tame.sum {ι} (s : Finset ι) {f : ι → Space → ℝ} (h : ∀ i, Tame (f i)) :
    Tame fun x => ∑ i ∈ s, f i x := …  -- left out, as it's much like another proof
lemma Tame.coord (k : Fin 3) : Tame fun x => x k := …  -- left out, as it's proved elsewhere
lemma Dec.bdd (hf : Dec f) : ∃ C, ∀ x, |f x| ≤ C := by
  obtain ⟨-, a, ha, C, h⟩ := hf
  --> a : ℝ;  ha : a > 0;  C : ℝ;  h : ∀ (x : Space), |f x| ≤ C * rexp (-a * ‖x‖ ^ 2)
  have : 0 ≤ C := by simpa using (abs_nonneg _).trans (h 0)
  exact ⟨C, fun x => (h x).trans (mul_le_of_le_one_right this (by simp; /-> x : Space  ⊢ 0 ≤ a * ‖x‖ ^ 2 -/ positivity))⟩
lemma Dec.tame (hf : Dec f) : Tame f := let ⟨C, h⟩ := hf.bdd; .of_bdd hf.1 C h
lemma Tame.dec (hf : Tame f) (hg : Dec g) : Dec fun x => f x * g x := by
  obtain ⟨c, a, ha, D, k⟩ := hg
  --> c : Continuous g;  a : ℝ;  ha : a > 0;  D : ℝ;  k : ∀ (x : Space), |g x| ≤ D * rexp (-a * ‖x‖ ^ 2)
  obtain ⟨C, h⟩ := hf.2 (a/2) (by positivity)
  --> C : ℝ;  h : ∀ (x : Space), |f x| ≤ C * rexp (a / 2 * ‖x‖ ^ 2)
  exact ⟨hf.1.mul c, a/2, by positivity, C * D, fun x => mul_bd (h x) (k x) (by ring)⟩
lemma Dec.mul (hf : Dec f) (hg : Dec g) : Dec fun x => f x * g x := hf.tame.dec hg
lemma Dec.smul (c : ℝ) (hg : Dec g) : Dec fun x => c * g x := (Tame.const c).dec hg
lemma Dec.zero : Dec fun _ => 0 := ⟨continuous_const, 1, one_pos, 0, by simp⟩
lemma Dec.add (hf : Dec f) (hg : Dec g) : Dec fun x => f x + g x := by
  obtain ⟨c, a, ha, C, h⟩ := hf; obtain ⟨d, b, hb, D, k⟩ := hg
  have : 0 ≤ C := by simpa using (abs_nonneg _).trans (h 0)
  have : 0 ≤ D := by simpa using (abs_nonneg _).trans (k 0)
  refine ⟨c.add d, min a b, lt_min ha hb, C + D, fun x => (abs_add_le _ _).trans ((add_le_add (h x) (k x)).trans ?_)⟩
  rw [add_mul]; gcongr <;> simp
lemma Dec.of_cs (h : Continuous f) (c : HasCompactSupport f) : Dec f := by
  obtain ⟨C, hC⟩ := (c.mul_right (f' := fun x : Space => exp (‖x‖^2))).exists_bound_of_continuous (by fun_prop)
  refine ⟨h, 1, one_pos, C, fun x => ?_⟩
  rw [neg_one_mul, Real.exp_neg, le_mul_inv_iff₀ (Real.exp_pos _)]
  simpa using hC x
end

def pw (a : ℝ) : ℝ := π / a * √(π / a)
lemma pw_pos {a : ℝ} (h : 0 < a) : 0 < pw a := by unfold pw; positivity
def ga (a : ℝ) (z x : Space) : ℝ := exp (-a * ‖x - z‖^2)
lemma ga_pos (a z x) : 0 < ga a z x := Real.exp_pos _
lemma ga_comm (a z x) : ga a z x = ga a x z := by simp [ga, norm_sub_rev]
lemma ga_le {a : ℝ} (h : 0 ≤ a) (z x) : ga a z x ≤ 1 := by simp [ga]; positivity
@[fun_prop] lemma ga_cont (a z) : Continuous (ga a z) := by unfold ga; fun_prop
lemma nsq (x z : Space) : ‖x - z‖^2 = (x 0 - z 0)^2 + (x 1 - z 1)^2 + (x 2 - z 2)^2 := by
  simp [EuclideanSpace.norm_sq_eq, Fin.sum_univ_three]
lemma int_ga {a : ℝ} (h : 0 < a) (z) : ∫ x, ga a z x = pw a := by
  unfold ga
  rw [integral_sub_right_eq_self (fun x : Space => exp (-a * ‖x‖^2)), GaussianFourier.integral_rexp_neg_mul_sq_norm h,
    pw, Real.sqrt_eq_rpow, ← Real.rpow_one_add' (by positivity) (by norm_num)]
  norm_num
lemma Dec.int {f} (hf : Dec f) : Integrable f := by
  obtain ⟨c, a, ha, C, h⟩ := hf
  have : Integrable (ga a 0) := .of_integral_ne_zero (by rw [int_ga ha]; exact (pw_pos ha).ne')
  exact (this.const_mul C).mono' c.aestronglyMeasurable (.of_forall fun x => by simpa [ga] using h x)
lemma ga_dec {a : ℝ} (h : 0 < a) (z) : Dec (ga a z) := by
  refine ⟨ga_cont a z, a/2, by positivity, exp (a * ‖z‖^2), fun x => ?_⟩
  --> x : Space  ⊢ |ga a z x| ≤ rexp (a * ‖z‖ ^ 2) * rexp (-(a / 2) * ‖x‖ ^ 2)
  rw [ga, Real.abs_exp, ← Real.exp_add, Real.exp_le_exp]
  --> ⊢ -a * ‖x - z‖ ^ 2 ≤ a * ‖z‖ ^ 2 + -(a / 2) * ‖x‖ ^ 2
  have h1 : ‖x‖ ≤ ‖x - z‖ + ‖z‖ := by simpa using norm_add_le (x - z) z
  have : ‖x‖^2 ≤ 2 * ‖x - z‖^2 + 2 * ‖z‖^2 := by nlinarith [norm_nonneg x, sq_nonneg (‖x - z‖ - ‖z‖)]
  nlinarith
def mid (a b : ℝ) (z w : Space) : Space := (a + b)⁻¹ • (a • z + b • w)
lemma mid_ap (a b z w k) : mid a b z w k = (a * z k + b * w k) / (a + b) := by simp [mid]; ring
lemma ga_mul {a b : ℝ} (h : 0 < a + b) (z w x) :
    ga a z x * ga b w x = ga (a * b / (a + b)) w z * ga (a + b) (mid a b z w) x := by
  simp only [ga, ← Real.exp_add, nsq, mid_ap]; congr 1; field_simp; ring
lemma int_ga2 {a b : ℝ} (h : 0 < a + b) (z w) :
    ∫ x, ga a z x * ga b w x = ga (a * b / (a + b)) w z * pw (a + b) := by
  simp_rw [ga_mul h z w]; rw [integral_const_mul, int_ga h]

def pd (k : Fin 3) (f : Space → ℝ) (x : Space) : ℝ := fderiv ℝ f x (EuclideanSpace.single k 1)
section
variable {f g : Space → ℝ} (k : Fin 3)
lemma pd_add (hf : Differentiable ℝ f) (hg : Differentiable ℝ g) : pd k (f + g) = pd k f + pd k g := by
  ext x; /-> x : Space  ⊢ pd k (f + g) x = (pd k f + pd k g) x -/ simp [pd, fderiv_add (hf x) (hg x)]
lemma pd_smul (c : ℝ) (hf : Differentiable ℝ f) : pd k (c • f) = c • pd k f := by
  ext x; /-> x : Space  ⊢ pd k (c • f) x = (c • pd k f) x -/ simp [pd, fderiv_const_smul (hf x)]
lemma pd_mul (hf : Differentiable ℝ f) (hg : Differentiable ℝ g) :
    pd k (fun x => f x * g x) = fun x => pd k f x * g x + f x * pd k g x := by
  ext x; simp [pd, fderiv_fun_mul (hf x) (hg x)]; ring
lemma pd_rad {h h' : ℝ → ℝ} (H : ∀ t, 0 ≤ t → HasDerivAt h (h' t) t) (z : Space) :
    Differentiable ℝ (fun x : Space => h (‖x - z‖^2)) ∧
    pd k (fun x => h (‖x - z‖^2)) = fun x => 2 * (x k - z k) * h' (‖x - z‖^2) := by
  have := fun x : Space => (H _ (sq_nonneg _)).comp_hasFDerivAt x ((hasFDerivAt_id x).sub_const z).norm_sq
  --> this : ∀ (x : Space), HasFDerivAt (h ∘ fun x => ‖id x - z‖ ^ 2) (h' (‖id x - z‖ ^ 2) • 2 • (innerSL ℝ) (id x - z) ∘SL ContinuousLinearMap.id ℝ Space) x
  refine ⟨fun x => (this x).differentiableAt, ?_⟩
  --> ⊢ (pd k fun x => h (‖x - z‖ ^ 2)) = fun x => 2 * (x.ofLp k - z.ofLp k) * h' (‖x - z‖ ^ 2)
  ext x; have := (this x).fderiv
  --> x : Space;  this : fderiv ℝ (h ∘ fun x => ‖id x - z‖ ^ 2) x = h' (‖id x - z‖ ^ 2) • …
  --> ⊢ pd k (fun x => h (‖x - z‖ ^ 2)) x = 2 * (x.ofLp k - z.ofLp k) * h' (‖x - z‖ ^ 2)
  simp only [Function.comp_def, id] at this
  --> this : fderiv ℝ (fun x => h (‖x - z‖ ^ 2)) x = h' (‖x - z‖ ^ 2) • 2 • (innerSL ℝ) (x - z) ∘SL ContinuousLinearMap.id ℝ Space
  simp [pd, this, EuclideanSpace.inner_single_right]; /-> ⊢ h' (‖x - z‖ ^ 2) * (2 * (x.ofLp k - z.ofLp k)) = 2 * (x.ofLp k - z.ofLp k) * h' (‖x - z‖ ^ 2) -/ ring
lemma pd_coord (j : Fin 3) (c : ℝ) : pd k (fun x => x j - c) = fun _ => if j = k then 1 else 0 := by
  ext x
  --> x : Space  ⊢ pd k (fun x => x.ofLp j - c) x = if j = k then 1 else 0
  have : HasFDerivAt (fun x : Space => x j - c) (EuclideanSpace.proj (𝕜 := ℝ) j) x :=
    ((EuclideanSpace.proj (𝕜 := ℝ) j).hasFDerivAt (x := x)).sub_const c
  simp [pd, this.fderiv]
lemma pd_ga (a z) : Differentiable ℝ (ga a z) ∧ pd k (ga a z) = fun x => -2 * a * (x k - z k) * ga a z x := by
  have := pd_rad k (fun t _ => ((hasDerivAt_id' t).const_mul (-a)).exp) z
  --> this : (Differentiable ℝ fun x => rexp (-a * ‖x - z‖ ^ 2)) ∧ (pd k fun x => rexp (-a * ‖x - z‖ ^ 2)) = fun x => 2 * (x.ofLp k - z.ofLp k) * (rexp (-a * ‖x - z‖ ^ 2) * (-a * 1))
  exact ⟨this.1, this.2.trans (by ext x; unfold ga; /-> x : Space  ⊢ 2 * (x.ofLp k - z.ofLp k) * (rexp (-a * ‖x - z‖ ^ 2) * (-a * 1)) = -2 * a * (x.ofLp k - z.ofLp k) * rexp (-a * ‖x - z‖ ^ 2) -/ ring)⟩
end

def SmS : Submodule ℝ (Space → ℝ) where
  carrier := {f | Dec f ∧ Differentiable ℝ f ∧ ∀ k, Dec (pd k f)}
  zero_mem' := ⟨Dec.zero, differentiable_const _, fun k => by unfold pd; /-> ⊢ Dec fun x => (fderiv ℝ 0 x) (EuclideanSpace.single k 1) -/ simpa using Dec.zero⟩
  add_mem' := fun hf hg => ⟨hf.1.add hg.1, hf.2.1.add hg.2.1, fun k => by
    --> ⊢ Dec (pd k (a✝ + b✝))
    rw [pd_add k hf.2.1 hg.2.1]; /-> ⊢ Dec (pd k a✝ + pd k b✝) -/ exact (hf.2.2 k).add (hg.2.2 k)⟩
  smul_mem' := fun c f hf => ⟨hf.1.smul c, hf.2.1.const_smul c, fun k => by
    --> ⊢ Dec (pd k (c • f))
    rw [pd_smul k c hf.2.1]; /-> ⊢ Dec (c • pd k f) -/ exact (hf.2.2 k).smul c⟩
def Sm : Type := SmS
instance : AddCommGroup Sm := inferInstanceAs (AddCommGroup SmS)
instance : Module ℝ Sm := inferInstanceAs (Module ℝ SmS)
@[coe] def Sm.fn (f : Sm) : Space → ℝ := f.1
instance : CoeFun Sm fun _ => Space → ℝ := ⟨Sm.fn⟩
lemma Sm.dec (f : Sm) : Dec f := f.2.1
@[fun_prop] lemma Sm.tame (f : Sm) : Tame fun x => f x := f.dec.tame
@[fun_prop] lemma Sm.cont (f : Sm) : Continuous fun x => f x := f.dec.1
lemma Sm.diff (f : Sm) : Differentiable ℝ f := f.2.2.1
lemma Sm.pdec (f : Sm) (k) : Dec (pd k f) := f.2.2.2 k
@[ext] lemma Sm.ext {f g : Sm} (h : ∀ x, f x = g x) : f = g := Subtype.ext (funext h)
@[simp] lemma Sm.add_ap (f g : Sm) (x) : (f + g) x = f x + g x := rfl
@[simp] lemma Sm.sub_ap (f g : Sm) (x) : (f - g) x = f x - g x := rfl
@[simp] lemma Sm.zero_ap (x) : (0 : Sm) x = 0 := rfl
@[simp] lemma Sm.smul_ap (c : ℝ) (f : Sm) (x) : (c • f) x = c * f x := rfl
@[simp] lemma Sm.sum_ap {ι} (s : Finset ι) (f : ι → Sm) (x) : (∑ i ∈ s, f i) x = ∑ i ∈ s, f i x := by
  classical
  induction s using Finset.induction <;> simp [*]
lemma Sm.pd_add (f g : Sm) (k x) : pd k (f + g).fn x = pd k f x + pd k g x := congrFun (Q.pd_add k f.diff g.diff) x
lemma Sm.pd_smul (c : ℝ) (f : Sm) (k x) : pd k (c • f).fn x = c * pd k f x := congrFun (Q.pd_smul k c f.diff) x
def Sm.tmul (w : Space → ℝ) (h : Tame w) (d : Differentiable ℝ w) (h' : ∀ k, Tame (pd k w)) (f : Sm) : Sm :=
  ⟨fun x => w x * f x, h.dec f.dec, d.mul f.diff, fun k => by
    --> ⊢ Dec (pd k fun x => w x * ↑f x)
    rw [pd_mul k d f.diff]; /-> ⊢ Dec fun x => pd k w x * ↑f x + w x * pd k (↑f) x -/ exact ((h' k).dec f.dec).add (h.dec (f.pdec k))⟩
def Sm.mul (f g : Sm) : Sm := Sm.tmul f f.tame f.diff (fun k => (f.pdec k).tame) g
@[simp] lemma Sm.mul_ap (f g : Sm) (x) : f.mul g x = f x * g x := rfl
lemma Sm.pd_mul (f g : Sm) (k x) : pd k (f.mul g) x = pd k f x * g x + f x * pd k g x :=
  congrFun (Q.pd_mul k f.diff g.diff) x
def gs (a : ℝ) (z : Space) : Sm := if h : 0 < a then
  (⟨ga a z, ga_dec h z, (pd_ga 0 a z).1, fun k => by
    --> ⊢ Dec (pd k (ga a z))
    rw [(pd_ga k a z).2]; exact ((Tame.const _).mul ((Tame.coord k).sub (.const _))).dec (ga_dec h z)⟩ : SmS) else 0
lemma gs_fn {a : ℝ} (h : 0 < a) (z) : (gs a z).fn = ga a z := by unfold gs; erw [dif_pos h]; /-> ⊢ ↑⟨ga a z, ⋯⟩ = ga a z -/ rfl
def Sm.ofCS (f : Space → ℝ) (h : ContDiff ℝ (⊤ : ℕ∞) f) (c : HasCompactSupport f) : Sm :=
  ⟨f, .of_cs h.continuous c, h.differentiable (by simp), fun k =>
    .of_cs ((h.continuous_fderiv (by simp)).clm_apply continuous_const) (c.fderiv_apply ℝ _)⟩

lemma ibp (k) {w : Space → ℝ} (h : Tame w) (d : Differentiable ℝ w) (h' : Tame (pd k w)) (f : Sm) :
    ∫ x, w x * pd k f x = -∫ x, pd k w x * f x :=
  integral_mul_fderiv_eq_neg_fderiv_mul_of_integrable (h'.dec f.dec).int (h.dec (f.pdec k)).int (h.dec f.dec).int
    (fun x _ => d x) (fun x _ => f.diff x)

def mkB (B : Sm → Sm → ℝ) (s : ∀ f g, B f g = B g f) (a : ∀ f g h, B (f + g) h = B f h + B g h)
    (m : ∀ (c : ℝ) f g, B (c • f) g = c * B f g) : Sm →ₗ[ℝ] Sm →ₗ[ℝ] ℝ :=
  LinearMap.mk₂ ℝ B a m (fun f g h => by simp only [s f, a]) (fun c f g => by simp only [s f, m]; /-> ⊢ c * B g f = c • B g f -/ rfl)
def ip : Sm →ₗ[ℝ] Sm →ₗ[ℝ] ℝ := mkB (fun f g => ∫ x, f x * g x) (fun f g => by simp only [mul_comm])
  (fun f g h => by simp only [Sm.add_ap, add_mul]; /-> ⊢ ∫ (x : Space), ↑f x * ↑h x + ↑g x * ↑h x = (∫ (x : Space), ↑f x * ↑h x) + ∫ (x : Space), ↑g x * ↑h x -/ exact integral_add (f.dec.mul h.dec).int (g.dec.mul h.dec).int)
  (fun c f g => by simp only [Sm.smul_ap, mul_assoc, integral_const_mul])
def kin : Sm →ₗ[ℝ] Sm →ₗ[ℝ] ℝ := mkB (fun f g => (∑ k, ∫ x, pd k f x * pd k g x) / 2) (fun f g => by simp only [mul_comm])
  (fun f g h => by
    --> ⊢ (∑ k, ∫ (x : Space), pd k (↑(f + g)) x * pd k (↑h) x) / 2 = (∑ k, ∫ (x : Space), pd k (↑f) x * pd k (↑h) x) / 2 + (∑ k, ∫ (x : Space), pd k (↑g) x * pd k (↑h) x) / 2
    simp only [Sm.pd_add, add_mul, integral_add ((f.pdec _).mul (h.pdec _)).int ((g.pdec _).mul (h.pdec _)).int,
      sum_add_distrib, add_div])
  (fun c f g => by simp only [Sm.pd_smul, mul_assoc, integral_const_mul, ← mul_sum, mul_div_assoc])
lemma ip_def (f g : Sm) : ip f g = ∫ x, f x * g x := rfl
lemma kin_def (f g : Sm) : kin f g = (∑ k, ∫ x, pd k f x * pd k g x) / 2 := rfl
lemma ip_comm (f g : Sm) : ip f g = ip g f := by simp only [ip_def, mul_comm]
lemma kin_comm (f g : Sm) : kin f g = kin g f := by simp only [kin_def, mul_comm]
lemma ip_nn (f : Sm) : 0 ≤ ip f f := integral_nonneg fun _ => mul_self_nonneg _
lemma kin_nn (f : Sm) : 0 ≤ kin f f :=
  div_nonneg (sum_nonneg fun _ _ => integral_nonneg fun _ => mul_self_nonneg _) zero_le_two

lemma hardy_tame {e : ℝ} (he : 0 < e) (z : Space) : Tame fun x => (‖x - z‖^2 + e)⁻¹ :=
  .of_bdd (Continuous.inv₀ (by fun_prop) fun x => by positivity) e⁻¹ fun x => by
    --> ⊢ |(‖x - z‖ ^ 2 + e)⁻¹| ≤ e⁻¹
    rw [abs_of_pos (by positivity)]; gcongr; /-> ⊢ e ≤ ‖x - z‖ ^ 2 + e -/ simp
lemma hardy (f : Sm) (z : Space) {e : ℝ} (he : 0 < e) :
    ∫ x, (‖x - z‖^2 + e)⁻¹ * (f x * f x) ≤ 8 * kin f f := by
  have t := hardy_tame he z
  --> t : Tame fun x => (‖x - z‖ ^ 2 + e)⁻¹
  have r := fun k => pd_rad k (h := fun t => (t + e)⁻¹) (h' := fun t => -((t + e)⁻¹)^2) (fun t ht =>
    (((hasDerivAt_id' t).add_const e).fun_inv (by positivity)).congr_deriv (by simp [neg_div])) z
  --> r : ∀ (k : Fin 3), (Differentiable ℝ fun x => (‖x - z‖ ^ 2 + e)⁻¹) ∧ (pd k fun x => (‖x - z‖ ^ 2 + e)⁻¹) = fun x => 2 * (x.ofLp k - z.ofLp k) * -(‖x - z‖ ^ 2 + e)⁻¹ ^ 2
  set u := fun x : Space => (‖x - z‖^2 + e)⁻¹ with hu
  have c : ∀ k, Tame fun x => x k - z k := fun k => (Tame.coord k).sub (.const _)
  have ff := f.dec.mul f.dec
  --> ff : Dec fun x => ↑f x * ↑f x
  have J : ∀ k (a b : ℝ), Integrable fun x => (a * u x - b * ((x k - z k) * u x)^2) * (f x * f x) := fun k a b =>
    ((((Tame.const a).mul t).sub ((Tame.const b).mul ((c k).mul t).sq)).dec ff).int
  have key : ∀ k, ∫ x, (2 * u x - 5 * ((x k - z k) * u x)^2) * (f x * f x) ≤ 4 * ∫ x, pd k f x * pd k f x := by
    intro k
    --> k : Fin 3
    have d : Differentiable ℝ fun x : Space => x k - z k := by fun_prop
    have p : pd k (fun x => (x k - z k) * u x) = fun x => 1 * u x - 2 * ((x k - z k) * u x)^2 := by
      rw [pd_mul k d (r k).1, pd_coord, (r k).2]; ext x; simp only [u, if_true]; /-> x : Space  ⊢ 1 * (‖x - z‖ ^ 2 + e)⁻¹ + (x.ofLp k - z.ofLp k) * (2 * (x.ofLp k - z.ofLp k) * -(‖x - z‖ ^ 2 + e)⁻¹ ^ 2) = 1 * (‖x - z‖ ^ 2 + e)⁻¹ - 2 * ((x.ofLp k - z.ofLp k) * (‖x - z‖ ^ 2 + e)⁻¹) ^ 2 -/ ring
    have h := ibp k ((c k).mul t) (d.mul (r k).1)
      (by rw [p]; exact ((Tame.const 1).mul t).sub ((Tame.const 2).mul ((c k).mul t).sq)) (f.mul f)
    --> h : ∫ (x : Space), (x.ofLp k - z.ofLp k) * u x * pd k (↑(f.mul f)) x = -∫ (x : Space), pd k (fun x => (x.ofLp k - z.ofLp k) * u x) x * ↑(f.mul f) x
    simp only [p, Sm.mul_ap] at h
    --> h : … = -∫ (x : Space), (1 * u x - 2 * ((x.ofLp k - z.ofLp k) * u x) ^ 2) * (↑f x * ↑f x)
    have i1 := (((c k).mul t).dec ((f.mul f).pdec k)).int
    --> i1 : Integrable (fun x => (x.ofLp k - z.ofLp k) * u x * pd k (↑(f.mul f)) x) volume
    have i2 := ((f.pdec k).mul (f.pdec k)).int
    --> i2 : Integrable (fun x => pd k (↑f) x * pd k (↑f) x) volume
    have := integral_mono (J k 2 5) ((i2.const_mul 4).fun_add ((i1.fun_add (J k 1 2)).const_mul 2)) fun x => by
      --> x : Space
      --> ⊢ … ≤ 4 * (pd k (↑f) x * pd k (↑f) x) + 2 * ((x.ofLp k - z.ofLp k) * u x * pd k (↑(f.mul f)) x + (1 * u x - 2 * ((x.ofLp k - z.ofLp k) * u x) ^ 2) * (↑f x * ↑f x))
      simp only [Sm.pd_mul]; /-> ⊢ … ≤ 4 * (pd k (↑f) x * pd k (↑f) x) + 2 * ((x.ofLp k - z.ofLp k) * u x * (pd k (↑f) x * ↑f x + ↑f x * pd k (↑f) x) + …) -/ nlinarith [sq_nonneg (2 * pd k f x + (x k - z k) * u x * f x)]
    --> this : ∫ (x : Space), (2 * u x - 5 * ((x.ofLp k - z.ofLp k) * u x) ^ 2) * (↑f x * ↑f x) ∂volume ≤ ∫ (x : Space), 4 * (pd k (↑f) x * pd k (↑f) x) + 2 * ((x.ofLp k - z.ofLp k) * u x * pd k (↑(f.mul f)) x + (1 * u x - 2 * ((x.ofLp k - z.ofLp k) * u x) ^ 2) * (↑f x * ↑f x)) ∂volume
    rw [integral_add (i2.const_mul 4) ((i1.fun_add (J k 1 2)).const_mul 2), integral_const_mul, integral_const_mul,
      integral_add i1 (J k 1 2)] at this
    --> this : … ≤ (4 * ∫ (a : Space), pd k (↑f) a * pd k (↑f) a) + 2 * ((∫ (a : Space), (a.ofLp k - z.ofLp k) * u a * pd k (↑(f.mul f)) a) + ∫ (a : Space), (1 * u a - 2 * ((a.ofLp k - z.ofLp k) * u a) ^ 2) * (↑f a * ↑f a))
    linarith
  have := sum_le_sum fun k (_ : k ∈ univ) => key k
  --> this : ∑ i, ∫ (x : Space), (2 * u x - 5 * ((x.ofLp i - z.ofLp i) * u x) ^ 2) * (↑f x * ↑f x) ≤ ∑ i, 4 * ∫ (x : Space), pd i (↑f) x * pd i (↑f) x
  rw [← mul_sum, ← integral_finsetSum _ fun k _ => J k 2 5] at this
  --> this : ∫ (a : Space), ∑ i, (2 * u a - 5 * ((a.ofLp i - z.ofLp i) * u a) ^ 2) * (↑f a * ↑f a) ∂volume ≤ 4 * ∑ i, …
  rw [kin_def]
  --> ⊢ ∫ (x : Space), (‖x - z‖ ^ 2 + e)⁻¹ * (↑f x * ↑f x) ≤ 8 * ((∑ k, ∫ (x : Space), pd k (↑f) x * pd k (↑f) x) / 2)
  refine le_trans (le_trans (integral_mono (t.dec ff).int (integrable_finsetSum _ fun k _ => J k 2 5) fun x => ?_) this) (by linarith)
  --> x : Space
  --> ⊢ (‖x - z‖ ^ 2 + e)⁻¹ * (↑f x * ↑f x) ≤ ∑ i, (2 * u x - 5 * ((x.ofLp i - z.ofLp i) * u x) ^ 2) * (↑f x * ↑f x)
  simp only [← sum_mul]
  --> ⊢ (‖x - z‖ ^ 2 + e)⁻¹ * (↑f x * ↑f x) ≤ (∑ i, (2 * u x - 5 * ((x.ofLp i - z.ofLp i) * u x) ^ 2)) * (↑f x * ↑f x)
  refine mul_le_mul_of_nonneg_right ?_ (mul_self_nonneg _)
  --> ⊢ (‖x - z‖ ^ 2 + e)⁻¹ ≤ ∑ i, (2 * u x - 5 * ((x.ofLp i - z.ofLp i) * u x) ^ 2)
  have h1 : (‖x - z‖^2 + e) * u x = 1 := mul_inv_cancel₀ (by positivity)
  rw [nsq] at h1; rw [Fin.sum_univ_three]
  --> h1 : ((x.ofLp 0 - z.ofLp 0) ^ 2 + (x.ofLp 1 - z.ofLp 1) ^ 2 + (x.ofLp 2 - z.ofLp 2) ^ 2 + e) * u x = 1
  --> ⊢ (‖x - z‖ ^ 2 + e)⁻¹ ≤ 2 * u x - 5 * ((x.ofLp 0 - z.ofLp 0) * u x) ^ 2 + (2 * u x - 5 * ((x.ofLp 1 - z.ofLp 1) * u x) ^ 2) + (2 * u x - 5 * ((x.ofLp 2 - z.ofLp 2) * u x) ^ 2)
  have h2 : 0 ≤ e * u x ^ 2 := by positivity
  linear_combination 5 * u x * h1 + 5 * h2
end

/-! ## The heat flow and Coulomb integrals -/
section
def nw (u r : ℝ) : ℝ := exp (-r / u) / (π * u * √(π * u))
lemma nw_pos {u : ℝ} (h : 0 < u) (r) : 0 < nw u r := by unfold nw; positivity
lemma nw_le {u v r : ℝ} (h : 0 < u) (k : u ≤ v) (hr : 0 ≤ r) : nw v r ≤ 1 / (π * u * √(π * u)) := by
  have : 0 < v := by linarith
  unfold nw; gcongr; simp [neg_div]; /-> ⊢ 0 ≤ r / v -/ positivity
lemma nw_deriv {u : ℝ} (h : 0 < u) (r) : HasDerivAt (fun u => nw u r) ((r / u^2 - 3 / (2 * u)) * nw u r) u := by
  have p := (hasDerivAt_id' u).const_mul π
  --> p : HasDerivAt (fun y => π * y) (π * 1) u
  refine (((hasDerivAt_const u (-r)).fun_div (hasDerivAt_id' u) h.ne').exp.fun_div
    (p.fun_mul (p.sqrt (by positivity))) (by positivity)).congr_deriv ?_
  --> ⊢ (rexp (-r / u) * ((0 * u - -r * 1) / u ^ 2) * (π * u * √(π * u)) - rexp (-r / u) * (π * 1 * √(π * u) + π * u * (π * 1 / (2 * √(π * u))))) / (π * u * √(π * u)) ^ 2 = (r / u ^ 2 - 3 / (2 * u)) * nw u r
  have s : 0 < √(π * u) := by positivity
  have e := Real.sq_sqrt (show 0 ≤ π * u by positivity)
  --> e : √(π * u) ^ 2 = π * u
  unfold nw; generalize √(π * u) = t at *; generalize exp (-r / u) = E
  --> t : ℝ;  s : 0 < t;  e : t ^ 2 = π * u;  E : ℝ
  --> ⊢ (E * ((0 * u - -r * 1) / u ^ 2) * (π * u * t) - E * (π * 1 * t + π * u * (π * 1 / (2 * t)))) / (π * u * t) ^ 2 = (r / u ^ 2 - 3 / (2 * u)) * (E / (π * u * t))
  field_simp; rw [e]; /-> ⊢ E * ((0 * u - -r) * (π * u) * 2 - u * (π * u * 2 + u * π)) = E * (π * u) * (r * 2 - u * 3) -/ ring
def Bf (u r : ℝ) : ℝ := 2 / (π * √π) * ∫ t in (0:ℝ)..(√u)⁻¹, exp (-r * t^2)
lemma Bf_deriv {u : ℝ} (h : 0 < u) (r) : HasDerivAt (fun u => Bf u r) (-nw u r) u := by
  have c : Continuous fun t : ℝ => exp (-r * t^2) := by fun_prop
  refine (((c.integral_hasStrictDerivAt 0 _).hasDerivAt.comp u
    (((hasDerivAt_id' u).sqrt h.ne').fun_inv (by positivity))).const_mul (2 / (π * √π))).congr_deriv ?_
  rw [nw, Real.sqrt_mul Real.pi_pos.le, inv_pow, Real.sq_sqrt h.le, ← div_eq_mul_inv]
  field_simp
lemma Bf_nn (u r) : 0 ≤ Bf u r :=
  mul_nonneg (by positivity) (intervalIntegral.integral_nonneg (by positivity) fun _ _ => by positivity)
lemma Bf_top (r) : Tendsto (fun u => Bf u r) atTop (𝓝 0) := by
  have c : Continuous fun t : ℝ => exp (-r * t^2) := by fun_prop
  have := ((c.integral_hasStrictDerivAt 0 0).hasDerivAt.continuousAt.tendsto.comp
    (tendsto_inv_atTop_zero.comp Real.tendsto_sqrt_atTop)).const_mul (2 / (π * √π))
  rwa [intervalIntegral.integral_same, mul_zero] at this
lemma Bf_int {u : ℝ} (h : 0 < u) (r) :
    IntegrableOn (fun s => nw (u + s) r) (Set.Ioi 0) ∧ ∫ s in Set.Ioi 0, nw (u + s) r = Bf u r := by
  have d : ∀ s ∈ Set.Ici (0:ℝ), HasDerivAt (fun s => -Bf (u + s) r) (nw (u + s) r) s := fun s (hs : 0 ≤ s) =>
    ((Bf_deriv (u := u + s) (by positivity) r).comp_const_add u s).fun_neg.congr_deriv (by simp)
  have p : ∀ s ∈ Set.Ioi (0:ℝ), 0 ≤ nw (u + s) r := fun s (hs : 0 < s) => (nw_pos (by positivity) r).le
  have t := ((Bf_top r).comp (tendsto_atTop_add_const_left _ u tendsto_id)).neg
  --> t : Tendsto (fun x => -((fun u => Bf u r) ∘ fun x => u + id x) x) atTop (𝓝 (-0))
  exact ⟨integrableOn_Ioi_deriv_of_nonneg' d p t, by simpa using integral_Ioi_of_hasDerivAt_of_nonneg' d p t⟩
lemma Bf_lim {r : ℝ} (h : 0 < r) :
    (∀ u, π * Bf u (r^2) ≤ 1 / r) ∧ Tendsto (fun n : ℕ => π * Bf (1 / (n + 1)) (r^2)) atTop (𝓝 (1 / r)) := by
  have I := (integrable_exp_neg_mul_sq (show 0 < r^2 by positivity)).integrableOn (s := Set.Ioi 0)
  --> I : IntegrableOn (fun x => rexp (-r ^ 2 * x ^ 2)) (Set.Ioi 0) volume
  have e : 1 / r = π * (2 / (π * √π) * ∫ t in Set.Ioi (0:ℝ), exp (-r^2 * t^2)) := by
    rw [integral_gaussian_Ioi, Real.sqrt_div Real.pi_pos.le, Real.sqrt_sq h.le]; /-> ⊢ 1 / r = π * (2 / (π * √π) * (√π / r / 2)) -/ field_simp
  rw [e]; constructor
  --> ⊢ ∀ (u : ℝ), π * Bf u (r ^ 2) ≤ π * (2 / (π * √π) * ∫ (t : ℝ) in Set.Ioi 0, rexp (-r ^ 2 * t ^ 2))
  · intro u; unfold Bf; gcongr
    --> u : ℝ
    --> ⊢ ∫ (t : ℝ) in 0..(√u)⁻¹, rexp (-r ^ 2 * t ^ 2) ≤ ∫ (t : ℝ) in Set.Ioi 0, rexp (-r ^ 2 * t ^ 2)
    rw [intervalIntegral.integral_of_le (by positivity)]
    --> ⊢ ∫ (x : ℝ) in Set.Ioc 0 (√u)⁻¹, rexp (-r ^ 2 * x ^ 2) ∂volume ≤ ∫ (t : ℝ) in Set.Ioi 0, rexp (-r ^ 2 * t ^ 2)
    exact setIntegral_mono_set I (.of_forall fun _ => (Real.exp_pos _).le) (.of_forall fun _ h => h.1)
  --> ⊢ Tendsto … atTop (𝓝 (π * (2 / (π * √π) * ∫ (t : ℝ) in Set.Ioi 0, rexp (-r ^ 2 * t ^ 2))))
  · refine ((intervalIntegral_tendsto_integral_Ioi 0 I ?_).const_mul _).const_mul _
    --> ⊢ Tendsto (fun n => (√(1 / (↑n + 1)))⁻¹) atTop atTop
    simp only [one_div, Real.sqrt_inv, inv_inv]
    --> ⊢ Tendsto (fun n => √(↑n + 1)) atTop atTop
    exact Real.tendsto_sqrt_atTop.comp (tendsto_atTop_add_const_right _ 1 tendsto_natCast_atTop_atTop)
lemma Bf_erf (u : ℝ) {r : ℝ} (h : 0 < r) : π * Bf u r = Numerics.erf (√r / √u) / √r := by
  have s : 0 < √r := by positivity
  have := intervalIntegral.integral_comp_mul_left (a := 0) (b := (√u)⁻¹) (fun t => exp (-t^2)) s.ne'
  --> this : ∫ (x : ℝ) in 0..(√u)⁻¹, rexp (-(√r * x) ^ 2) = (√r)⁻¹ • ∫ (x : ℝ) in √r * 0..√r * (√u)⁻¹, rexp (-x ^ 2)
  simp only [mul_pow, Real.sq_sqrt h.le, mul_zero, ← div_eq_mul_inv, smul_eq_mul] at this
  --> this : ∫ (x : ℝ) in 0..(√u)⁻¹, rexp (-(r * x ^ 2)) = (√r)⁻¹ * ∫ (x : ℝ) in 0..√r / √u, rexp (-x ^ 2)
  simp only [Bf, neg_mul, this, Numerics.erf]; field_simp
lemma Bf_boys {u : ℝ} (h : 0 < u) (r) : π * Bf u r = 2 / √(π * u) * Numerics.boys 0 (r / u) := by
  have s : 0 < (√u)⁻¹ := by positivity
  have := intervalIntegral.integral_comp_mul_left (a := 0) (b := 1) (fun t => exp (-r * t^2)) s.ne'
  --> this : ∫ (x : ℝ) in 0..1, rexp (-r * ((√u)⁻¹ * x) ^ 2) = (√u)⁻¹⁻¹ • ∫ (x : ℝ) in (√u)⁻¹ * 0..(√u)⁻¹ * 1, rexp (-r * x ^ 2)
  simp only [mul_pow, inv_pow, Real.sq_sqrt h.le, mul_zero, mul_one, ← mul_assoc, ← div_eq_mul_inv, smul_eq_mul, neg_div] at this
  --> this : ∫ (x : ℝ) in 0..1, rexp (-(r / u) * x ^ 2) = (√u)⁻¹⁻¹ * ∫ (x : ℝ) in 0..(√u)⁻¹, rexp (-r * x ^ 2)
  simp only [Bf, Numerics.boys, mul_zero, pow_zero, one_mul, this, Real.sqrt_mul Real.pi_pos.le]; /-> ⊢ π * (2 / (π * √π) * ∫ (t : ℝ) in 0..(√u)⁻¹, rexp (-r * t ^ 2)) = 2 / (√π * √u) * ((√u)⁻¹⁻¹ * ∫ (t : ℝ) in 0..(√u)⁻¹, rexp (-r * t ^ 2)) -/ field_simp

def ns (u : ℝ) (z : Space) : Sm := (pw u⁻¹)⁻¹ • gs u⁻¹ z
lemma ns_ap {u : ℝ} (h : 0 < u) (z x) : ns u z x = nw u (‖x - z‖^2) := by
  rw [ns, Sm.smul_ap, gs_fn (inv_pos.2 h), pw, div_inv_eq_mul, nw, ga, inv_mul_eq_div]; congr 2; /-> ⊢ -u⁻¹ * ‖x - z‖ ^ 2 = -‖x - z‖ ^ 2 / u -/ ring
lemma gs_ns {a : ℝ} (h : 0 < a) (z) : gs a z = pw a • ns a⁻¹ z := by
  simp [ns, (pw_pos h).ne']
lemma ip_gs {a b : ℝ} (h : 0 < a) (k : 0 < b) (z w) : ip (gs a z) (gs b w) = ga (a * b / (a + b)) w z * pw (a + b) := by
  rw [ip_def, gs_fn h, gs_fn k, int_ga2 (by positivity)]
lemma pw_mul {a b c d : ℝ} (ha : 0 < a) (hc : 0 < c) (h : a * b = c * d) : pw a * pw b = pw c * pw d := by
  unfold pw
  rw [mul_mul_mul_comm, mul_mul_mul_comm (π / c), ← Real.sqrt_mul (by positivity), ← Real.sqrt_mul (by positivity),
    div_mul_div_comm, div_mul_div_comm, h]
lemma ip_ns {u v : ℝ} (h : 0 < u) (k : 0 < v) (z w) : ip (ns u z) (ns v w) = nw (u + v) (‖z - w‖^2) := by
  rw [← ns_ap (by positivity)]
  --> ⊢ (ip (ns u z)) (ns v w) = ↑(ns (u + v) w) z
  have h' := inv_pos.2 h; have k' := inv_pos.2 k; have l : 0 < (u + v)⁻¹ := by positivity
  --> h' : 0 < u⁻¹;  k' : 0 < v⁻¹
  simp only [ns, map_smul, LinearMap.smul_apply, smul_eq_mul, Sm.smul_ap, ip_gs h' k', gs_fn l]
  --> ⊢ (pw v⁻¹)⁻¹ * ((pw u⁻¹)⁻¹ * (ga (u⁻¹ * v⁻¹ / (u⁻¹ + v⁻¹)) w z * pw (u⁻¹ + v⁻¹))) = (pw (u + v)⁻¹)⁻¹ * ga (u + v)⁻¹ w z
  have e := pw_mul (b := v⁻¹) (d := u⁻¹ + v⁻¹) h' l (by field_simp; /-> ⊢ u + v = v + u -/ ring)
  --> e : pw u⁻¹ * pw v⁻¹ = pw (u + v)⁻¹ * pw (u⁻¹ + v⁻¹)
  rw [show u⁻¹ * v⁻¹ / (u⁻¹ + v⁻¹) = (u + v)⁻¹ by field_simp; ring]
  --> ⊢ (pw v⁻¹)⁻¹ * ((pw u⁻¹)⁻¹ * (ga (u + v)⁻¹ w z * pw (u⁻¹ + v⁻¹))) = (pw (u + v)⁻¹)⁻¹ * ga (u + v)⁻¹ w z
  have := pw_pos h'; have := pw_pos k'; have := pw_pos l; have := ga_pos (u + v)⁻¹ w z
  --> this✝² : 0 < pw u⁻¹;  this✝¹ : 0 < pw v⁻¹;  this✝ : 0 < pw (u + v)⁻¹;  this : 0 < ga (u + v)⁻¹ w z
  generalize pw u⁻¹ = A, pw v⁻¹ = B, pw (u + v)⁻¹ = C, pw (u⁻¹ + v⁻¹) = D, ga (u + v)⁻¹ w z = G at *
  --> A B C D G : ℝ;  e : A * B = C * D;  this✝² : 0 < A;  this✝¹ : 0 < B;  this✝ : 0 < C;  this : 0 < G
  --> ⊢ B⁻¹ * (A⁻¹ * (G * D)) = C⁻¹ * G
  field_simp; /-> ⊢ D * C = B * A -/ linarith
lemma kin_gs {a : ℝ} (h : 0 < a) (z) (f : Sm) :
    kin (gs a z) f = ∫ x, (3 * a - 2 * a^2 * ‖x - z‖^2) * ga a z x * f x := by
  have c : ∀ k, Tame fun x => x k - z k := fun k => (Tame.coord k).sub (.const _)
  have t : ∀ k, Tame fun x => (4 * a^2 * (x k - z k)^2 - 2 * a) * ga a z x := fun k =>
    (((Tame.const _).mul (c k).sq).sub (.const _)).mul (ga_dec h z).tame
  have : ∀ k, ∫ x, pd k (ga a z) x * pd k f x = -∫ x, (4 * a^2 * (x k - z k)^2 - 2 * a) * ga a z x * f x := by
    intro k
    --> k : Fin 3
    obtain ⟨d, e⟩ := pd_ga k a z
    --> d : Differentiable ℝ (ga a z);  e : pd k (ga a z) = fun x => -2 * a * (x.ofLp k - z.ofLp k) * ga a z x
    have p : pd k (pd k (ga a z)) = fun x => (4 * a^2 * (x k - z k)^2 - 2 * a) * ga a z x := by
      rw [e, pd_mul k (by fun_prop) d, pd_mul k (by fun_prop) (by fun_prop), pd_coord, e]
      --> ⊢ (fun x => (fun x => pd k (fun x => -2 * a) x * (x.ofLp k - z.ofLp k) + -2 * a * (fun x => if k = k then 1 else 0) x) x * ga a z x + -2 * a * (x.ofLp k - z.ofLp k) * (fun x => -2 * a * (x.ofLp k - z.ofLp k) * ga a z x) x) = …
      ext x; simp [pd]; /-> x : Space  ⊢ -(2 * a * ga a z x) + 2 * a * (x.ofLp k - z.ofLp k) * (2 * a * (x.ofLp k - z.ofLp k) * ga a z x) = … -/ ring
    rw [ibp k (by rw [e]; exact ((Tame.const _).mul (c k)).mul (ga_dec h z).tame) (by rw [e]; fun_prop) (p ▸ t k), p]
  simp only [kin_def, gs_fn h, this, sum_neg_distrib]
  --> ⊢ (-∑ x, ∫ (x_1 : Space), (4 * a ^ 2 * (x_1.ofLp x - z.ofLp x) ^ 2 - 2 * a) * ga a z x_1 * ↑f x_1) / 2 = …
  rw [← integral_finsetSum _ fun k _ => ((t k).dec f.dec).int, ← integral_neg, ← integral_div]
  --> ⊢ ∫ (a_1 : Space), (-∑ i, (4 * a ^ 2 * (a_1.ofLp i - z.ofLp i) ^ 2 - 2 * a) * ga a z a_1 * ↑f a_1) / 2 = …
  congr 1; ext x; rw [nsq, Fin.sum_univ_three]; /-> x : Space  ⊢ -((4 * a ^ 2 * (x.ofLp 0 - z.ofLp 0) ^ 2 - 2 * a) * ga a z x * ↑f x + (4 * a ^ 2 * (x.ofLp 1 - z.ofLp 1) ^ 2 - 2 * a) * ga a z x * ↑f x + (4 * a ^ 2 * (x.ofLp 2 - z.ofLp 2) ^ 2 - 2 * a) * ga a z x * ↑f x) / 2 = (3 * a - 2 * a ^ 2 * ((x.ofLp 0 - z.ofLp 0) ^ 2 + (x.ofLp 1 - z.ofLp 1) ^ 2 + (x.ofLp 2 - z.ofLp 2) ^ 2)) * ga a z x * ↑f x -/ ring
lemma heat {u : ℝ} (h : 0 < u) (z) (f : Sm) : HasDerivAt (fun u => ip (ns u z) f) (-kin (ns u z) f / 2) u := by
  have c : ∀ u, Continuous fun x : Space => nw u (‖x - z‖^2) := fun u => by unfold nw; /-> h : 0 < u✝  ⊢ Continuous fun x => rexp (-‖x - z‖ ^ 2 / u) / (π * u * √(π * u)) -/ fun_prop
  have t : Tame fun x => ‖x - z‖^2 := by
    have c : ∀ k, Tame fun x => (x k - z k)^2 := fun k => ((Tame.coord k).sub (.const _)).sq
    simp only [nsq]; /-> ⊢ Tame fun x => (x.ofLp 0 - z.ofLp 0) ^ 2 + (x.ofLp 1 - z.ofLp 1) ^ 2 + (x.ofLp 2 - z.ofLp 2) ^ 2 -/ exact ((c 0).add (c 1)).add (c 2)
  have h2 : 0 < u / 2 := by positivity
  have := (hasDerivAt_integral_of_dominated_loc_of_deriv_le (μ := volume) (x₀ := u) (s := Set.Ioi (u/2))
    (F := fun u (x : Space) => nw u (‖x - z‖^2) * f x)
    (F' := fun u x => (‖x - z‖^2 / u^2 - 3 / (2 * u)) * nw u (‖x - z‖^2) * f x)
    (bound := fun x => ‖(‖x - z‖^2 / (u/2)^2 + 3 / (2 * (u/2))) * (1 / (π * (u/2) * √(π * (u/2)))) * f x‖)
    (Ioi_mem_nhds (by linarith)) (.of_forall fun u => ((c u).mul f.cont).aestronglyMeasurable)
    (by simpa only [ns_ap h] using ((ns u z).dec.mul f.dec).int)
    (((Continuous.fun_mul (by fun_prop) (c u)).fun_mul f.cont).aestronglyMeasurable)
    (.of_forall fun x v (hv : u / 2 < v) => by
      --> x : Space;  v : ℝ;  hv : u / 2 < v
      --> ⊢ ‖(‖x - z‖ ^ 2 / v ^ 2 - 3 / (2 * v)) * nw v (‖x - z‖ ^ 2) * ↑f x‖ ≤ ‖(‖x - z‖ ^ 2 / (u / 2) ^ 2 + 3 / (2 * (u / 2))) * (1 / (π * (u / 2) * √(π * (u / 2)))) * ↑f x‖
      have v0 : 0 < v := by linarith
      have := (nw_pos v0 (‖x - z‖^2)).le
      --> this : 0 ≤ nw v (‖x - z‖ ^ 2)
      rw [norm_mul, norm_mul _ (f x)]; gcongr
      --> ⊢ ‖(‖x - z‖ ^ 2 / v ^ 2 - 3 / (2 * v)) * nw v (‖x - z‖ ^ 2)‖ ≤ ‖(‖x - z‖ ^ 2 / (u / 2) ^ 2 + 3 / (2 * (u / 2))) * (1 / (π * (u / 2) * √(π * (u / 2))))‖
      rw [norm_mul, Real.norm_of_nonneg this]
      --> ⊢ ‖‖x - z‖ ^ 2 / v ^ 2 - 3 / (2 * v)‖ * nw v (‖x - z‖ ^ 2) ≤ …
      refine le_trans (mul_le_mul ?_ (nw_le h2 hv.le (sq_nonneg _)) this (by positivity)) (Real.le_norm_self _)
      --> ⊢ ‖‖x - z‖ ^ 2 / v ^ 2 - 3 / (2 * v)‖ ≤ ‖x - z‖ ^ 2 / (u / 2) ^ 2 + 3 / (2 * (u / 2))
      refine (norm_sub_le _ _).trans ?_
      --> ⊢ ‖‖x - z‖ ^ 2 / v ^ 2‖ + ‖3 / (2 * v)‖ ≤ ‖x - z‖ ^ 2 / (u / 2) ^ 2 + 3 / (2 * (u / 2))
      rw [Real.norm_of_nonneg (by positivity), Real.norm_of_nonneg (by positivity)]; /-> ⊢ ‖x - z‖ ^ 2 / v ^ 2 + 3 / (2 * v) ≤ ‖x - z‖ ^ 2 / (u / 2) ^ 2 + 3 / (2 * (u / 2)) -/ gcongr)
    ((((t.mul (.const _)).add (.const _)).mul (.const _)).dec f.dec).int.norm
    (.of_forall fun x v (hv : u / 2 < v) => (nw_deriv (by linarith) _).mul_const _)).2
  --> this : HasDerivAt (fun n => ∫ (a : Space), nw n (‖a - z‖ ^ 2) * ↑f a) (∫ (a : Space), (‖a - z‖ ^ 2 / u ^ 2 - 3 / (2 * u)) * nw u (‖a - z‖ ^ 2) * ↑f a) u
  refine (this.congr_of_eventuallyEq ?_).congr_deriv ?_
  --> ⊢ (fun u => (ip (ns u z)) f) =ᶠ[𝓝 u] fun n => ∫ (a : Space), nw n (‖a - z‖ ^ 2) * ↑f a
  · filter_upwards [Ioi_mem_nhds h] with v (hv : 0 < v); /-> v : ℝ;  hv : 0 < v  ⊢ (ip (ns v z)) f = ∫ (a : Space), nw v (‖a - z‖ ^ 2) * ↑f a -/ simp only [ip_def, ns_ap hv]
  --> ⊢ ∫ (a : Space), (‖a - z‖ ^ 2 / u ^ 2 - 3 / (2 * u)) * nw u (‖a - z‖ ^ 2) * ↑f a = -(kin (ns u z)) f / 2
  · simp only [← ns_ap h]
    --> ⊢ ∫ (a : Space), (‖a - z‖ ^ 2 / u ^ 2 - 3 / (2 * u)) * ↑(ns u z) a * ↑f a = -(kin (ns u z)) f / 2
    simp only [ns, map_smul, LinearMap.smul_apply, smul_eq_mul, Sm.smul_ap, kin_gs (inv_pos.2 h), gs_fn (inv_pos.2 h)]
    --> ⊢ ∫ (a : Space), (‖a - z‖ ^ 2 / u ^ 2 - 3 / (2 * u)) * ((pw u⁻¹)⁻¹ * ga u⁻¹ z a) * ↑f a = -((pw u⁻¹)⁻¹ * ∫ (x : Space), (3 * u⁻¹ - 2 * u⁻¹ ^ 2 * ‖x - z‖ ^ 2) * ga u⁻¹ z x * ↑f x) / 2
    rw [← integral_const_mul, ← integral_neg, ← integral_div]; congr 1; ext x; /-> x : Space  ⊢ (‖x - z‖ ^ 2 / u ^ 2 - 3 / (2 * u)) * ((pw u⁻¹)⁻¹ * ga u⁻¹ z x) * ↑f x = -((pw u⁻¹)⁻¹ * (… * ↑f x)) / 2 -/ ring
lemma kin_gs2 {a b : ℝ} (h : 0 < a) (k : 0 < b) (z w) :
    kin (gs a z) (gs b w) = a * b / (a + b) * (3 - 2 * (a * b / (a + b)) * ‖z - w‖^2) * ip (gs a z) (gs b w) := by
  have h' := inv_pos.2 h; have k' := inv_pos.2 k
  --> h' : 0 < a⁻¹;  k' : 0 < b⁻¹
  have := (heat h' z (ns b⁻¹ w)).unique
    (((nw_deriv (add_pos h' k') (‖z - w‖^2)).comp_add_const a⁻¹ b⁻¹).congr_of_eventuallyEq (by
      --> ⊢ (fun u => (ip (ns u z)) (ns b⁻¹ w)) =ᶠ[𝓝 a⁻¹] fun x => nw (x + b⁻¹) (‖z - w‖ ^ 2)
      filter_upwards [Ioi_mem_nhds h'] with v (hv : 0 < v); /-> v : ℝ;  hv : 0 < v  ⊢ (ip (ns v z)) (ns b⁻¹ w) = nw (v + b⁻¹) (‖z - w‖ ^ 2) -/ exact ip_ns hv k' z w))
  --> this : -(kin (ns a⁻¹ z)) (ns b⁻¹ w) / 2 = (‖z - w‖ ^ 2 / (a⁻¹ + b⁻¹) ^ 2 - 3 / (2 * (a⁻¹ + b⁻¹))) * nw (a⁻¹ + b⁻¹) (‖z - w‖ ^ 2)
  simp only [gs_ns h, gs_ns k, map_smul, LinearMap.smul_apply, smul_eq_mul, ip_ns h' k']
  --> ⊢ pw b * (pw a * (kin (ns a⁻¹ z)) (ns b⁻¹ w)) = … * (pw b * (pw a * nw (a⁻¹ + b⁻¹) (‖z - w‖ ^ 2)))
  rw [show kin (ns a⁻¹ z) (ns b⁻¹ w) = -2 * (-kin (ns a⁻¹ z) (ns b⁻¹ w) / 2) by ring, this]
  --> ⊢ pw b * (pw a * (-2 * ((‖z - w‖ ^ 2 / (a⁻¹ + b⁻¹) ^ 2 - 3 / (2 * (a⁻¹ + b⁻¹))) * nw (a⁻¹ + b⁻¹) (‖z - w‖ ^ 2)))) = …
  generalize nw _ _ = N; field_simp; /-> N : ℝ  ⊢ -(pw b * pw a * (2 * ‖z - w‖ ^ 2 * a * b - (b + a) * 3) * N * (a + b) ^ 2) = pw b * pw a * (b + a) ^ 2 * N * (3 * (a + b) - 2 * ‖z - w‖ ^ 2 * a * b) -/ ring

lemma curve_aux {E : Type} [SeminormedAddCommGroup E] [InnerProductSpace ℝ E] (q : ℝ → E)
    (c : Continuous fun p : ℝ × ℝ => inner ℝ (q p.1) (q p.2)) (f : E) (L : ℝ) :
    2 * (∫ t in 0..L, inner ℝ (q t) f) ≤ inner ℝ f f + ∫ s in 0..L, ∫ t in 0..L, inner ℝ (q t) (q s) := by
  have cq : Continuous q := continuous_iff_continuousAt.2 fun s => by
    --> s : ℝ  ⊢ ContinuousAt q s
    rw [ContinuousAt, tendsto_iff_norm_sub_tendsto_zero]
    --> ⊢ Tendsto (fun e => ‖q e - q s‖) (𝓝 s) (𝓝 0)
    have : Continuous fun t => ‖q t - q s‖ := by
      simp only [norm_eq_sqrt_real_inner, real_inner_sub_sub_self]
      --> ⊢ Continuous fun t => √(inner ℝ (q t) (q t) - 2 * inner ℝ (q t) (q s) + inner ℝ (q s) (q s))
      exact (((c.comp (continuous_id.prodMk continuous_id)).sub
        ((c.comp (continuous_id.prodMk (continuous_const (y := s)))).const_mul 2)).add continuous_const).sqrt
    simpa using this.tendsto s
  have cp := (UniformSpace.Completion.continuous_coe E).comp cq
  --> cp : Continuous (UniformSpace.Completion.coe' ∘ q)
  set v := ∫ t in 0..L, (q t : UniformSpace.Completion E)
  have k : ∀ w, inner ℝ v w = ∫ t in 0..L, inner ℝ (q t : UniformSpace.Completion E) w := fun w => by
    --> w : UniformSpace.Completion E  ⊢ inner ℝ v w = ∫ (t : ℝ) in 0..L, inner ℝ (↑(q t)) w
    simp only [real_inner_comm w]; /-> ⊢ inner ℝ w v = ∫ (t : ℝ) in 0..L, inner ℝ w ↑(q t) -/ exact ((innerSL ℝ w).intervalIntegral_comp_comm (cp.intervalIntegrable 0 L)).symm
  have := real_inner_self_nonneg (x := v - f)
  --> this : 0 ≤ inner ℝ (v - ↑f) (v - ↑f)
  rw [real_inner_sub_sub_self, k v] at this
  --> this : 0 ≤ (∫ (t : ℝ) in 0..L, inner ℝ (↑(q t)) v) - 2 * inner ℝ v ↑f + inner ℝ ↑f ↑f
  simp only [real_inner_comm v, k, UniformSpace.Completion.inner_coe] at this
  --> this : 0 ≤ ((∫ (t : ℝ) (t_1 : ℝ) in 0..L, inner ℝ (q t_1) (q t)) - 2 * ∫ (t : ℝ) in 0..L, inner ℝ (q t) f) + inner ℝ f f
  linarith
lemma conv_Bf {u v : ℝ} (h : 0 < u) (k : 0 < v) (z w : Space) :
    ∫ x, ns u z x * Bf v (‖x - w‖^2) = Bf (u + v) (‖z - w‖^2) := by
  have e : ∀ s ∈ Set.Ioi (0:ℝ), ∫ x, ns u z x * nw (v + s) (‖x - w‖^2) = nw (u + v + s) (‖z - w‖^2) := fun s hs => by
    --> s : ℝ;  hs : s ∈ Set.Ioi 0
    --> ⊢ ∫ (x : Space), ↑(ns u z) x * nw (v + s) (‖x - w‖ ^ 2) = nw (u + v + s) (‖z - w‖ ^ 2)
    rw [add_assoc, ← ip_ns h (add_pos k hs)]; /-> ⊢ ∫ (x : Space), ↑(ns u z) x * nw (v + s) (‖x - w‖ ^ 2) = (ip (ns u z)) (ns (v + s) w) -/ simp only [ip_def, ns_ap (add_pos k hs)]
  simp only [← (Bf_int k _).2, ← (Bf_int (add_pos h k) _).2, ← integral_const_mul]
  --> ⊢ ∫ (x : Space), ∫ (a : ℝ) in Set.Ioi 0, ↑(ns u z) x * nw (v + a) (‖x - w‖ ^ 2) = ∫ (s : ℝ) in Set.Ioi 0, nw (u + v + s) (‖z - w‖ ^ 2)
  rw [← setIntegral_congr_fun measurableSet_Ioi e]
  --> ⊢ … = ∫ (x : ℝ) in Set.Ioi 0, ∫ (x_1 : Space), ↑(ns u z) x_1 * nw (v + x) (‖x_1 - w‖ ^ 2) ∂volume
  refine (integral_integral_swap ((integrable_prod_iff ?_).2 ⟨?_, ?_⟩)).symm
  --> ⊢ AEStronglyMeasurable (Function.uncurry fun a x => …) ((volume.restrict (Set.Ioi 0)).prod volume)
  · simp only [ns_ap h, nw, Function.uncurry_def]; /-> ⊢ AEStronglyMeasurable (fun p => rexp (-‖p.2 - z‖ ^ 2 / u) / (π * u * √(π * u)) * (rexp (-‖p.2 - w‖ ^ 2 / (v + p.1)) / (π * (v + p.1) * √(π * (v + p.1))))) … -/ exact Measurable.aestronglyMeasurable (by fun_prop)
  --> ⊢ ∀ᵐ (x : ℝ) ∂volume.restrict (Set.Ioi 0), Integrable (fun y => Function.uncurry (fun a x => …) (x, y)) volume
  · filter_upwards [ae_restrict_mem measurableSet_Ioi] with s hs
    --> s : ℝ;  hs : s ∈ Set.Ioi 0
    --> ⊢ Integrable (fun y => Function.uncurry (fun a x => ↑(ns u z) x * nw (v + a) (‖x - w‖ ^ 2)) (s, y)) volume
    simpa only [Function.uncurry, ns_ap (add_pos k hs)] using ((ns u z).dec.mul (ns (v + s) w).dec).int
  --> ⊢ Integrable (fun x => ∫ (y : Space), ‖Function.uncurry (fun a x => …) (x, y)‖) (volume.restrict (Set.Ioi 0))
  · refine (Bf_int (add_pos h k) (‖z - w‖^2)).1.congr_fun (fun s hs => ?_) measurableSet_Ioi
    --> s : ℝ;  hs : s ∈ Set.Ioi 0
    --> ⊢ (fun s => nw (u + v + s) (‖z - w‖ ^ 2)) s = ∫ (y : Space), ‖Function.uncurry … (s, y)‖
    simp only [← e s hs, Function.uncurry]; congr 1; ext x
    --> x : Space  ⊢ ↑(ns u z) x * nw (v + s) (‖x - w‖ ^ 2) = ‖↑(ns u z) x * nw (v + s) (‖x - w‖ ^ 2)‖
    rw [ns_ap h, Real.norm_of_nonneg (mul_pos (nw_pos h _) (nw_pos (add_pos k hs) _)).le]
end

/-! ## The dual (Yukawa) norm of the kinetic energy -/
section
def fa (l : ℝ) : Sm →ₗ[ℝ] Sm →ₗ[ℝ] ℝ := kin + (l^2 / 2) • ip
lemma fa_def (l f g) : fa l f g = kin f g + l^2 / 2 * ip f g := rfl
lemma fa_comm (l f g) : fa l f g = fa l g f := by rw [fa_def, fa_def, kin_comm, ip_comm]
lemma fa_nn (l f) : 0 ≤ fa l f f := by have := kin_nn f; have := ip_nn f; rw [fa_def]; /-> this✝ : 0 ≤ (kin f) f;  this : 0 ≤ (ip f) f  ⊢ 0 ≤ (kin f) f + l ^ 2 / 2 * (ip f) f -/ positivity
def dk (l t : ℝ) : ℝ := exp (-(l^2 / 4) * t)
lemma dk_add (l t s) : dk l (t + s) = dk l t * dk l s := by simp only [dk, mul_add, Real.exp_add]
lemma dk_le (l) {t : ℝ} (h : 0 ≤ t) : ‖dk l t‖ ≤ 1 := by simp [dk]; /-> ⊢ 0 ≤ l ^ 2 / 4 * t -/ positivity
lemma dk_deriv (l t) : HasDerivAt (dk l) (-(l^2 / 4) * dk l t) t :=
  ((hasDerivAt_id' t).const_mul _).exp.congr_deriv (by unfold dk; /-> ⊢ rexp (-(l ^ 2 / 4) * t) * (-(l ^ 2 / 4) * 1) = -(l ^ 2 / 4) * rexp (-(l ^ 2 / 4) * t) -/ ring)
def Yf (l u r : ℝ) : ℝ := ∫ s in Set.Ioi 0, dk l s * nw (u + s) r
lemma Yf_int (l) {u : ℝ} (h : 0 < u) (r) :
    IntegrableOn (fun s => dk l s * nw (u + s) r) (Set.Ioi 0) ∧ ∫ s in Set.Ioi 0, dk l s * nw (u + s) r = Yf l u r :=
  ⟨Integrable.bdd_mul (Bf_int h r).1 (by unfold dk; fun_prop) ((ae_restrict_mem measurableSet_Ioi).mono fun _ h => dk_le l h.le), rfl⟩
lemma erf_deriv (x) : HasDerivAt Numerics.erf (2 / √π * exp (-x^2)) x := …  -- left out, as it's much like another proof
lemma erf_top : Tendsto Numerics.erf atTop (𝓝 1) := …  -- left out, as it's much like another proof
lemma Yf_anti {l u r : ℝ} (h : 0 < u) {F : ℝ → ℝ} (d : ∀ s > 0, HasDerivAt F (-(2 * dk l (s^2) * exp (-r / s^2) / (π * √π * s^2))) s)
    (t : Tendsto F atTop (𝓝 0)) : Yf l u r = F √u / dk l u := by
  rw [eq_div_iff (show dk l u ≠ 0 from Real.exp_ne_zero _), Yf, ← integral_mul_const, integral_Ioi_of_hasDerivAt_of_tendsto' (f := fun s => -F √(u + s)) _
    ((Yf_int l h r).1.mul_const _) (t.comp (Real.tendsto_sqrt_atTop.comp (tendsto_atTop_add_const_left _ u tendsto_id))).neg]
  --> ⊢ -0 - -F √(u + 0) = F √u
  · simp
  --> ⊢ ∀ x ∈ Set.Ici 0, HasDerivAt (fun s => -F √(u + s)) (dk l x * nw (u + x) r * dk l u) x
  intro s (hs : 0 ≤ s); have p : 0 < u + s := by positivity
  --> s : ℝ;  hs : 0 ≤ s  ⊢ HasDerivAt (fun s => -F √(u + s)) (dk l s * nw (u + s) r * dk l u) s
  refine ((d _ (Real.sqrt_pos.2 p)).comp s (((hasDerivAt_id' s).const_add u).sqrt p.ne')).fun_neg.congr_deriv ?_
  --> ⊢ -(-(2 * dk l (√(u + s) ^ 2) * rexp (-r / √(u + s) ^ 2) / (π * √π * √(u + s) ^ 2)) * (1 / (2 * √(u + s)))) = dk l s * nw (u + s) r * dk l u
  rw [nw, Real.sq_sqrt p.le, dk_add, Real.sqrt_mul Real.pi_pos.le]; unfold dk; /-> ⊢ -(-(2 * (rexp (-(l ^ 2 / 4) * u) * rexp (-(l ^ 2 / 4) * s)) * rexp (-r / (u + s)) / (π * √π * (u + s))) * (1 / (2 * √(u + s)))) = rexp (-(l ^ 2 / 4) * s) * (rexp (-r / (u + s)) / (π * (u + s) * (√π * √(u + s)))) * rexp (-(l ^ 2 / 4) * u) -/ field_simp
def ec (l r s : ℝ) : ℝ := 1 - Numerics.erf (l / 2 * s + r / s)
lemma ec_top {l : ℝ} (h : 0 < l) (r) : Tendsto (ec l r) atTop (𝓝 0) := by
  have := (erf_top.comp ((tendsto_id.const_mul_atTop (half_pos h)).atTop_add ((tendsto_const_nhds (x := r)).div_atTop tendsto_id))).const_sub 1
  --> this : Tendsto (fun x => 1 - (Numerics.erf ∘ fun x => l / 2 * id x + r / id x) x) atTop (𝓝 (1 - 1))
  rwa [sub_self] at this
lemma ec_deriv (l r) {s : ℝ} (h : 0 < s) :
    HasDerivAt (ec l r) (-(2 / √π * (dk l (s^2) * exp (-r^2 / s^2) / exp (l * r)) * (l / 2 - r / s^2))) s := by
  refine (((erf_deriv _).comp s (((hasDerivAt_id' s).const_mul (l / 2)).fun_add ((hasDerivAt_const s r).fun_div (hasDerivAt_id' s) h.ne'))).const_sub 1).congr_deriv ?_
  --> ⊢ -(2 / √π * rexp (-(l / 2 * s + r / s) ^ 2) * (l / 2 * 1 + (0 * s - r * 1) / s ^ 2)) = -…
  rw [dk, ← Real.exp_add, ← Real.exp_sub]; congr 2
  --> ⊢ 2 / √π * rexp (-(l / 2 * s + r / s) ^ 2) = 2 / √π * rexp (-(l ^ 2 / 4) * s ^ 2 + -r ^ 2 / s ^ 2 - l * r)
  · congr 2; field_simp; /-> ⊢ -((l * s ^ 2 + 2 * r) ^ 2 * 4) = 2 ^ 2 * (-(l ^ 2 * s ^ 4) + -(r ^ 2 * 4) - l * s ^ 2 * r * 4) -/ ring
  --> ⊢ l / 2 * 1 + (0 * s - r * 1) / s ^ 2 = l / 2 - r / s ^ 2
  · ring
lemma Yf_pos {l u r : ℝ} (hl : 0 < l) (h : 0 < u) (hr : 0 < r) :
    Yf l u (r^2) = (ec l (-r) √u / exp (l * r) - ec l r √u * exp (l * r)) / (2 * π * r) / dk l u := by
  refine Yf_anti h (F := fun s => (ec l (-r) s / exp (l * r) - ec l r s * exp (l * r)) / (2 * π * r)) (fun s hs => ?_) ?_
  --> s : ℝ;  hs : s > 0
  --> ⊢ HasDerivAt (fun s => (ec l (-r) s / rexp (l * r) - ec l r s * rexp (l * r)) / (2 * π * r)) (-(2 * dk l (s ^ 2) * rexp (-r ^ 2 / s ^ 2) / (π * √π * s ^ 2))) s
  · refine ((((ec_deriv l (-r) hs).div_const _).fun_sub ((ec_deriv l r hs).mul_const _)).div_const _).congr_deriv ?_
    --> ⊢ (-(2 / √π * (dk l (s ^ 2) * rexp (-(-r) ^ 2 / s ^ 2) / rexp (l * -r)) * (l / 2 - -r / s ^ 2)) / rexp (l * r) - -(2 / √π * (dk l (s ^ 2) * rexp (-r ^ 2 / s ^ 2) / rexp (l * r)) * (l / 2 - r / s ^ 2)) * rexp (l * r)) / (2 * π * r) = -…
    rw [neg_sq, mul_neg l, Real.exp_neg (l * r)]; field_simp; /-> ⊢ dk l (s ^ 2) * (-(s ^ 2 * l - -(2 * r)) - -(s ^ 2 * l - 2 * r)) = -(2 ^ 2 * dk l (s ^ 2) * r) -/ ring
  --> ⊢ Tendsto (fun s => (ec l (-r) s / rexp (l * r) - ec l r s * rexp (l * r)) / (2 * π * r)) atTop (𝓝 0)
  · simpa using (((ec_top hl (-r)).div_const (exp (l * r))).sub ((ec_top hl r).mul_const (exp (l * r)))).div_const (2 * π * r)
lemma Yf_zero {l u : ℝ} (hl : 0 < l) (h : 0 < u) : Yf l u 0 = (2 / √π * (dk l (√u ^ 2) / √u) - l * ec l 0 √u) / π / dk l u := by
  refine Yf_anti h (F := fun s => (2 / √π * (dk l (s^2) / s) - l * ec l 0 s) / π) (fun s hs => ?_) ?_
  --> s : ℝ;  hs : s > 0
  --> ⊢ HasDerivAt (fun s => (2 / √π * (dk l (s ^ 2) / s) - l * ec l 0 s) / π) (-(2 * dk l (s ^ 2) * rexp (-0 / s ^ 2) / (π * √π * s ^ 2))) s
  · refine ((((((dk_deriv l _).comp s (hasDerivAt_pow 2 s)).fun_div (hasDerivAt_id' s) hs.ne').const_mul _).fun_sub ((ec_deriv l 0 hs).const_mul _)).div_const _).congr_deriv ?_
    --> ⊢ (2 / √π * ((-(l ^ 2 / 4) * dk l (s ^ 2) * (↑2 * s ^ (2 - 1)) * s - (dk l ∘ fun x => x ^ 2) s * 1) / s ^ 2) - l * -(2 / √π * (dk l (s ^ 2) * rexp (-0 ^ 2 / s ^ 2) / rexp (l * 0)) * (l / 2 - 0 / s ^ 2))) / π = -…
    simp; field_simp; /-> ⊢ dk l (s ^ 2) * (2 * (-(2 * l ^ 2 * s ^ 2) - 4) + l ^ 2 * 4 * s ^ 2) = -(2 * 4 * dk l (s ^ 2)) -/ ring
  --> ⊢ Tendsto (fun s => (2 / √π * (dk l (s ^ 2) / s) - l * ec l 0 s) / π) atTop (𝓝 0)
  · have := isBoundedUnder_le_mul_tendsto_zero (f := fun s : ℝ => dk l (s^2)) ⟨1, Eventually.of_forall (f := atTop) fun t : ℝ => dk_le l (sq_nonneg t)⟩ tendsto_inv_atTop_zero
    --> this : Tendsto (fun x => dk l (x ^ 2) * x⁻¹) atTop (𝓝 0)
    simpa [div_eq_mul_inv] using ((this.const_mul (2 / √π)).sub ((ec_top hl 0).const_mul l)).div_const π
@[reducible] def kinCore (l : ℝ) : PreInnerProductSpace.Core ℝ Sm where
  inner f g := fa l f g
  conj_inner_symm f g := fa_comm l g f
  re_inner_nonneg := fa_nn l
  add_left f g h := by simp
  smul_left f g c := by simp
lemma curve (l : ℝ) (q : ℝ → Sm) (c : Continuous fun p : ℝ × ℝ => fa l (q p.1) (q p.2)) (f : Sm) (L : ℝ) :
    2 * (∫ t in 0..L, fa l (q t) f) ≤ fa l f f + ∫ s in 0..L, ∫ t in 0..L, fa l (q t) (q s) :=
  letI := InnerProductSpace.Core.toSeminormedAddCommGroup (𝕜 := ℝ) (F := Sm) (c := kinCore l)
  letI := InnerProductSpace.ofCore (kinCore l)
  curve_aux q c f L

lemma dual_ns (l : ℝ) {ι} (S : Finset ι) (c u : ι → ℝ) (z : ι → Space) (hu : ∀ i, 0 < u i) (f : Sm) :
    2 * ip (∑ i ∈ S, c i • ns (u i) (z i)) f ≤
      fa l f f + (∑ i ∈ S, ∑ j ∈ S, c i * c j * Yf l (u i + u j) (‖z i - z j‖^2)) / 2 := by
  set p : ℝ → Sm := fun t => ∑ i ∈ S, (c i * dk l t) • ns (u i + t) (z i) with hp
  have ex : ∀ (B : Sm →ₗ[ℝ] Sm →ₗ[ℝ] ℝ) t g, B (p t) g = ∑ i ∈ S, c i * dk l t * B (ns (u i + t) (z i)) g := by simp [p]
  have ex2 : ∀ (B : Sm →ₗ[ℝ] Sm →ₗ[ℝ] ℝ) t s, B (p t) (p s) =
      ∑ i ∈ S, ∑ j ∈ S, c i * c j * (dk l t * dk l s) * B (ns (u i + t) (z i)) (ns (u j + s) (z j)) := fun B t s => by
    --> B : Sm →ₗ[ℝ] Sm →ₗ[ℝ] ℝ;  t s : ℝ
    --> ⊢ (B (p t)) (p s) = ∑ i ∈ S, ∑ j ∈ S, c i * c j * (dk l t * dk l s) * (B (ns (u i + t) (z i))) (ns (u j + s) (z j))
    rw [ex]; simp only [p, map_sum, map_smul, smul_eq_mul, mul_sum]; /-> ⊢ ∑ x ∈ S, ∑ i ∈ S, c x * dk l t * (c i * dk l s * (B (ns (u x + t) (z x))) (ns (u i + s) (z i))) = … -/ exact sum_congr rfl fun _ _ => sum_congr rfl fun _ _ => by ring
  have pos : ∀ i {t : ℝ}, 0 ≤ t → 0 < u i + t := fun i t h => by linarith [hu i]
  have D : ∀ g t, 0 ≤ t → HasDerivAt (fun t => -2 * ip (p t) g) (fa l (p t) g) t := fun g t ht => by
    --> g : Sm;  t : ℝ;  ht : 0 ≤ t  ⊢ HasDerivAt (fun t => -2 * (ip (p t)) g) (((fa l) (p t)) g) t
    simp only [ex, mul_sum]
    --> ⊢ HasDerivAt (fun t => ∑ i ∈ S, -2 * (c i * dk l t * (ip (ns (u i + t) (z i))) g)) (∑ i ∈ S, c i * dk l t * ((fa l) (ns (u i + t) (z i))) g) t
    exact .fun_sum fun i _ => ((((dk_deriv l t).const_mul (c i)).fun_mul ((heat (pos i ht) (z i) g).comp_const_add (u i) t)).const_mul (-2)).congr_deriv (by rw [fa_def]; /-> i : ι;  x✝ : i ∈ S  ⊢ -2 * (c i * (-(l ^ 2 / 4) * dk l t) * (ip (ns (u i + t) (z i))) g + c i * dk l t * (-(kin (ns (u i + t) (z i))) g / 2)) = c i * dk l t * ((kin (ns (u i + t) (z i))) g + l ^ 2 / 2 * (ip (ns (u i + t) (z i))) g) -/ ring)
  set O : ℝ → ℝ := fun t => ∑ i ∈ S, ∑ j ∈ S, c i * c j * (dk l t * nw (u i + u j + t) (‖z i - z j‖^2))
  have hO : ∀ t s, 0 ≤ t → 0 ≤ s → ip (p t) (p s) = O (t + s) := fun t s ht hs => by
    --> t s : ℝ;  ht : 0 ≤ t;  hs : 0 ≤ s  ⊢ (ip (p t)) (p s) = O (t + s)
    simp only [ex2, ip_ns (pos _ ht) (pos _ hs), O, add_add_add_comm (u _) t, dk_add, mul_assoc]
  have nc : ∀ {u} r, 0 < u → ContinuousAt (fun u => nw u r) u := fun r h => (nw_deriv h r).continuousAt
  have cK : Continuous fun x : ℝ × ℝ => fa l (p |x.1|) (p |x.2|) := by
    simp only [ex2]
    --> ⊢ Continuous fun x => ∑ i ∈ S, ∑ j ∈ S, c i * c j * (dk l |x.1| * dk l |x.2|) * ((fa l) (ns (u i + |x.1|) (z i))) (ns (u j + |x.2|) (z j))
    refine continuous_finsetSum _ fun i _ => continuous_finsetSum _ fun j _ => Continuous.fun_mul (by unfold dk; fun_prop) ?_
    --> i : ι;  x✝¹ : i ∈ S;  j : ι;  x✝ : j ∈ S
    --> ⊢ Continuous fun x => ((fa l) (ns (u i + |x.1|) (z i))) (ns (u j + |x.2|) (z j))
    have : ∀ {a b : ℝ}, 0 < a → 0 < b → kin (ns a (z i)) (ns b (z j)) =
        -2 * ((‖z i - z j‖^2 / (a + b)^2 - 3 / (2 * (a + b))) * nw (a + b) (‖z i - z j‖^2)) := fun {a b} h k => by
      --> a b : ℝ;  h : 0 < a;  k : 0 < b
      --> ⊢ (kin (ns a (z i))) (ns b (z j)) = -2 * ((‖z i - z j‖ ^ 2 / (a + b) ^ 2 - 3 / (2 * (a + b))) * nw (a + b) (‖z i - z j‖ ^ 2))
      have := (heat h (z i) (ns b (z j))).unique
        (((nw_deriv (add_pos h k) (‖z i - z j‖^2)).comp_add_const a b).congr_of_eventuallyEq (by
          --> ⊢ (fun u => (ip (ns u (z i))) (ns b (z j))) =ᶠ[𝓝 a] fun x => nw (x + b) (‖z i - z j‖ ^ 2)
          filter_upwards [Ioi_mem_nhds h] with v (hv : 0 < v); /-> v : ℝ;  hv : 0 < v  ⊢ (ip (ns v (z i))) (ns b (z j)) = nw (v + b) (‖z i - z j‖ ^ 2) -/ exact ip_ns hv k _ _))
      --> this : -(kin (ns a (z i))) (ns b (z j)) / 2 = (‖z i - z j‖ ^ 2 / (a + b) ^ 2 - 3 / (2 * (a + b))) * nw (a + b) (‖z i - z j‖ ^ 2)
      linarith
    simp only [fa_def, this (pos i (abs_nonneg _)) (pos j (abs_nonneg _)), ip_ns (pos i (abs_nonneg _)) (pos j (abs_nonneg _)), nw]
    --> ⊢ Continuous fun x => -2 * ((‖z i - z j‖ ^ 2 / (u i + |x.1| + (u j + |x.2|)) ^ 2 - 3 / (2 * (u i + |x.1| + (u j + |x.2|)))) * (rexp (-‖z i - z j‖ ^ 2 / (u i + |x.1| + (u j + |x.2|))) / (π * (u i + |x.1| + (u j + |x.2|)) * √(π * (u i + |x.1| + (u j + |x.2|)))))) + l ^ 2 / 2 * (rexp (-‖z i - z j‖ ^ 2 / (u i + |x.1| + (u j + |x.2|))) / (π * (u i + |x.1| + (u j + |x.2|)) * √(π * (u i + |x.1| + (u j + |x.2|)))))
    have := hu i; have := hu j
    --> this✝ : 0 < u i;  this : 0 < u j
    fun_prop (disch := intro x; positivity)
  have FT : ∀ g L, 0 ≤ L → ∫ t in 0..L, fa l (p |t|) g = 2 * (ip (p 0) g - ip (p L) g) := fun g L hL => by
    --> g : Sm;  L : ℝ;  hL : 0 ≤ L
    --> ⊢ ∫ (t : ℝ) in 0..L, ((fa l) (p |t|)) g = 2 * ((ip (p 0)) g - (ip (p L)) g)
    have ct : Continuous fun t => fa l (p |t|) (p |t|) := Continuous.comp (g := fun x : ℝ × ℝ => fa l (p |x.1|) (p |x.2|)) (f := fun t : ℝ => (t, t)) cK (by fun_prop)
    rw [intervalIntegral.integral_eq_sub_of_hasDerivAt (f := fun t => -2 * ip (p t) g)]
    --> ⊢ -2 * (ip (p L)) g - -2 * (ip (p 0)) g = 2 * ((ip (p 0)) g - (ip (p L)) g)
    · ring
    --> ⊢ ∀ x ∈ Set.uIcc 0 L, HasDerivAt (fun t => -2 * (ip (p t)) g) (((fa l) (p |x|)) g) x
    · intro t ht; rw [Set.uIcc_of_le hL] at ht; rw [abs_of_nonneg ht.1]; /-> t : ℝ;  ht : t ∈ Set.Icc 0 L  ⊢ HasDerivAt (fun t => -2 * (ip (p t)) g) (((fa l) (p t)) g) t -/ exact D g t ht.1
    --> ⊢ IntervalIntegrable (fun t => ((fa l) (p |t|)) g) volume 0 L
    · refine ((ct.add (continuous_const (y := fa l g g))).intervalIntegrable 0 L).mono_fun' ?_ (.of_forall fun t => ?_)
      --> ⊢ AEStronglyMeasurable (fun t => ((fa l) (p |t|)) g) (volume.restrict (Set.uIoc 0 L))
      · refine (aestronglyMeasurable_deriv (fun t => -2 * ip (p t) g) _).congr ?_
        --> ⊢ (deriv fun t => -2 * (ip (p t)) g) =ᵐ[volume.restrict (Set.uIoc 0 L)] fun t => ((fa l) (p |t|)) g
        filter_upwards [ae_restrict_mem measurableSet_uIoc] with t ht
        --> t : ℝ;  ht : t ∈ Set.uIoc 0 L  ⊢ deriv (fun t => -2 * (ip (p t)) g) t = ((fa l) (p |t|)) g
        rw [Set.uIoc_of_le hL] at ht; rw [abs_of_pos ht.1]; /-> ht : t ∈ Set.Ioc 0 L  ⊢ deriv (fun t => -2 * (ip (p t)) g) t = ((fa l) (p t)) g -/ exact (D g t ht.1.le).deriv
      --> t : ℝ
      --> ⊢ (fun x => ‖((fa l) (p |x|)) g‖) t ≤ ((fun t => ((fa l) (p |t|)) (p |t|)) + fun x => ((fa l) g) g) t
      · have h1 := fa_nn l (p |t| + g); have h2 := fa_nn l (p |t| - g)
        --> h1 : 0 ≤ ((fa l) (p |t| + g)) (p |t| + g);  h2 : 0 ≤ ((fa l) (p |t| - g)) (p |t| - g)
        simp only [map_add, map_sub, LinearMap.add_apply, LinearMap.sub_apply, fa_comm l g (p _)] at h1 h2
        --> h1 : 0 ≤ ((fa l) (p |t|)) (p |t|) + ((fa l) (p |t|)) g + (((fa l) (p |t|)) g + ((fa l) g) g)
        --> h2 : 0 ≤ ((fa l) (p |t|)) (p |t|) - ((fa l) (p |t|)) g - (((fa l) (p |t|)) g - ((fa l) g) g)
        simp only [Real.norm_eq_abs, abs_le, Pi.add_apply]
        --> ⊢ -(((fa l) (p |t|)) (p |t|) + ((fa l) g) g) ≤ ((fa l) (p |t|)) g ∧ ((fa l) (p |t|)) g ≤ ((fa l) (p |t|)) (p |t|) + ((fa l) g) g
        constructor <;> linarith [fa_nn l g, fa_nn l (p |t|)]
  have I := fun i j => Yf_int l (add_pos (hu i) (hu j)) (‖z i - z j‖^2)
  --> I : ∀ (i j : ι), IntegrableOn (fun s => dk l s * nw (u i + u j + s) (‖z i - z j‖ ^ 2)) (Set.Ioi 0) volume ∧ ∫ (s : ℝ) in Set.Ioi 0, dk l s * nw (u i + u j + s) (‖z i - z j‖ ^ 2) = Yf l (u i + u j) (‖z i - z j‖ ^ 2)
  have I1 := fun i => integrable_finsetSum S fun j _ => (I i j).1.const_mul (c i * c j)
  --> I1 : ∀ (i : ι), Integrable (fun a => ∑ i_1 ∈ S, c i * c i_1 * (dk l a * nw (u i + u i_1 + a) (‖z i - z i_1‖ ^ 2))) (volume.restrict (Set.Ioi 0))
  have IO : IntegrableOn O (Set.Ioi 0) := integrable_finsetSum S fun i _ => I1 i
  have EO : ∫ s in Set.Ioi 0, O s = ∑ i ∈ S, ∑ j ∈ S, c i * c j * Yf l (u i + u j) (‖z i - z j‖^2) := by
    rw [integral_finsetSum S fun i _ => I1 i]; refine sum_congr rfl fun i _ => ?_
    --> i : ι;  x✝ : i ∈ S
    --> ⊢ ∫ (a : ℝ) in Set.Ioi 0, ∑ i_1 ∈ S, c i * c i_1 * (dk l a * nw (u i + u i_1 + a) (‖z i - z i_1‖ ^ 2)) = …
    rw [integral_finsetSum S fun j _ => (I i j).1.const_mul (c i * c j)]; /-> ⊢ ∑ i_1 ∈ S, ∫ (a : ℝ) in Set.Ioi 0, … = … -/ simp only [integral_const_mul, (I _ _).2]
  have cO : ContinuousOn O (Set.Ici 0) := continuousOn_finsetSum _ fun i _ => continuousOn_finsetSum _ fun j _ t (ht : 0 ≤ t) =>
    (((dk_deriv l t).fun_mul ((nw_deriv (by linarith [hu i, hu j]) _).comp_const_add _ t)).const_mul _).continuousAt.continuousWithinAt
  have key : ∀ L, 0 ≤ L → 2 * ip (p 0) f ≤ fa l f f + (∫ s in 0..L, O s) / 2 + 2 * ip (p L) f := fun L hL => by
    --> L : ℝ;  hL : 0 ≤ L
    --> ⊢ 2 * (ip (p 0)) f ≤ ((fa l) f) f + (∫ (s : ℝ) in 0..L, O s) / 2 + 2 * (ip (p L)) f
    have := curve l (fun t => p |t|) cK ((2:ℝ) • f) L
    --> this : 2 * ∫ (t : ℝ) in 0..L, ((fa l) (p |t|)) (2 • f) ≤ ((fa l) (2 • f)) (2 • f) + ∫ (s : ℝ) (t : ℝ) in 0..L, ((fa l) (p |t|)) (p |s|)
    simp only [FT _ L hL] at this
    --> this : 2 * (2 * ((ip (p 0)) (2 • f) - (ip (p L)) (2 • f))) ≤ ((fa l) (2 • f)) (2 • f) + ∫ (s : ℝ) in 0..L, 2 * ((ip (p 0)) (p |s|) - (ip (p L)) (p |s|))
    simp only [map_smul, LinearMap.smul_apply, smul_eq_mul, hO _ _ le_rfl (abs_nonneg _), hO _ _ hL (abs_nonneg _)] at this
    --> this : 2 * (2 * (2 * (ip (p 0)) f - 2 * (ip (p L)) f)) ≤ 2 * (2 * ((fa l) f) f) + ∫ (s : ℝ) in 0..L, 2 * (O (0 + |s|) - O (L + |s|))
    have cc : ∀ {a : ℝ}, 0 ≤ a → Continuous fun s => O (a + |s|) := fun h =>
      cO.comp_continuous (by fun_prop) fun s => add_nonneg h (abs_nonneg s)
    have h : ∫ s in 0..L, 2 * (O (0 + |s|) - O (L + |s|)) ≤ ∫ s in 0..L, 2 * O s := by
      refine intervalIntegral.integral_mono_on hL ((((cc le_rfl).sub (cc hL)).const_mul 2).intervalIntegrable _ _)
        (((cO.mono Set.Icc_subset_Ici_self).intervalIntegrable_of_Icc hL).const_mul 2) fun s hs => ?_
      --> s : ℝ;  hs : s ∈ Set.Icc 0 L  ⊢ 2 * (O (0 + |s|) - O (L + |s|)) ≤ 2 * O s
      have h0 : 0 ≤ (L + s) / 2 := by linarith [hs.1]
      have := ip_nn (p ((L + s) / 2)); rw [hO _ _ h0 h0, add_halves] at this
      --> this : 0 ≤ O (L + s)
      rw [abs_of_nonneg hs.1, zero_add]; /-> ⊢ 2 * (O s - O (L + s)) ≤ 2 * O s -/ linarith
    rw [intervalIntegral.integral_const_mul 2 O] at h
    --> h : ∫ (s : ℝ) in 0..L, 2 * (O (0 + |s|) - O (L + |s|)) ≤ 2 * ∫ (x : ℝ) in 0..L, O x
    linarith
  have T1 := intervalIntegral_tendsto_integral_Ioi 0 IO tendsto_id
  --> T1 : Tendsto (fun i => ∫ (x : ℝ) in 0..id i, O x) atTop (𝓝 (∫ (x : ℝ) in Set.Ioi 0, O x ∂volume))
  have T2 : Tendsto (fun L => ip (p L) f) atTop (𝓝 (∑ i ∈ S, c i * 0)) := by
    simp only [ex, mul_assoc]
    --> ⊢ Tendsto (fun L => ∑ x ∈ S, c x * (dk l L * (ip (ns (u x + L) (z x))) f)) atTop (𝓝 (∑ i ∈ S, c i * 0))
    refine tendsto_finsetSum _ fun i _ => Tendsto.const_mul _ (isBoundedUnder_le_mul_tendsto_zero ⟨1, (eventually_ge_atTop 0).mono fun t => dk_le l⟩ ?_)
    --> i : ι;  x✝ : i ∈ S  ⊢ Tendsto (fun L => (ip (ns (u i + L) (z i))) f) atTop (𝓝 0)
    refine Tendsto.comp (g := fun v => ip (ns v (z i)) f) ?_ (tendsto_atTop_add_const_left _ (u i) tendsto_id)
    --> ⊢ Tendsto (fun v => (ip (ns v (z i))) f) atTop (𝓝 0)
    have t := tendsto_id.const_mul_atTop Real.pi_pos
    --> t : Tendsto (fun x => π * id x) atTop atTop
    refine squeeze_zero_norm' ?_ ((tendsto_const_nhds (x := ∫ x, ‖f x‖)).div_atTop (t.atTop_mul_atTop₀ (Real.tendsto_sqrt_atTop.comp t)))
    --> ⊢ ∀ᶠ (n : ℝ) in atTop, ‖(ip (ns n (z i))) f‖ ≤ (∫ (x : Space), ‖↑f x‖) / (π * id n * ((fun x => √x) ∘ fun x => π * id x) n)
    filter_upwards [eventually_gt_atTop 0] with v hv
    --> v : ℝ;  hv : 0 < v
    --> ⊢ ‖(ip (ns v (z i))) f‖ ≤ (∫ (x : Space), ‖↑f x‖) / (π * id v * ((fun x => √x) ∘ fun x => π * id x) v)
    rw [← integral_div, ip_def]
    --> ⊢ ‖∫ (x : Space), ↑(ns v (z i)) x * ↑f x‖ ≤ ∫ (a : Space), ‖↑f a‖ / …
    refine norm_integral_le_of_norm_le (f.dec.int.norm.div_const _) (.of_forall fun x => ?_)
    --> x : Space  ⊢ ‖↑(ns v (z i)) x * ↑f x‖ ≤ ‖↑f x‖ / (π * id v * ((fun x => √x) ∘ fun x => π * id x) v)
    rw [ns_ap hv, norm_mul, Real.norm_of_nonneg (nw_pos hv _).le, ← one_div_mul_eq_div]
    --> ⊢ nw v (‖x - z i‖ ^ 2) * ‖↑f x‖ ≤ 1 / (π * id v * ((fun x => √x) ∘ fun x => π * id x) v) * ‖↑f x‖
    exact mul_le_mul_of_nonneg_right (nw_le hv le_rfl (sq_nonneg _)) (norm_nonneg _)
  have := ge_of_tendsto (((T1.div_const 2).const_add (fa l f f)).add (T2.const_mul 2)) ((eventually_ge_atTop 0).mono key)
  --> this : 2 * (ip (p 0)) f ≤ ((fa l) f) f + (∫ (x : ℝ) in Set.Ioi 0, O x ∂volume) / 2 + 2 * ∑ i ∈ S, c i * 0
  rw [EO] at this
  --> this : 2 * (ip (p 0)) f ≤ ((fa l) f) f + (∑ i ∈ S, ∑ j ∈ S, c i * c j * Yf l (u i + u j) (‖z i - z j‖ ^ 2)) / 2 + 2 * ∑ i ∈ S, c i * 0
  simpa only [p, add_zero, mul_zero, sum_const_zero, dk, Real.exp_zero, mul_one] using this

def Gam (l a b r : ℝ) : ℝ := pw a * pw b * Yf l (a⁻¹ + b⁻¹) r / 2
lemma dual_gs (l : ℝ) {ι} (S : Finset ι) (c a : ι → ℝ) (z : ι → Space) (ha : ∀ i, 0 < a i) (f : Sm) :
    2 * ip (∑ i ∈ S, c i • gs (a i) (z i)) f ≤
      fa l f f + ∑ i ∈ S, ∑ j ∈ S, c i * Gam l (a i) (a j) (‖z i - z j‖^2) * c j := by
  have := dual_ns l S (fun i => c i * pw (a i)) (fun i => (a i)⁻¹) z (fun i => inv_pos.2 (ha i)) f
  --> this : 2 * (ip (∑ i ∈ S, (c i * pw (a i)) • ns (a i)⁻¹ (z i))) f ≤ ((fa l) f) f + (∑ i ∈ S, ∑ j ∈ S, c i * pw (a i) * (c j * pw (a j)) * Yf l ((a i)⁻¹ + (a j)⁻¹) (‖z i - z j‖ ^ 2)) / 2
  simp only [mul_smul, ← gs_ns (ha _), sum_div] at this
  --> this : 2 * (ip (∑ x ∈ S, c x • gs (a x) (z x))) f ≤ ((fa l) f) f + ∑ x ∈ S, ∑ i ∈ S, c x * pw (a x) * (c i * pw (a i)) * Yf l ((a x)⁻¹ + (a i)⁻¹) (‖z x - z i‖ ^ 2) / 2
  convert this using 4; unfold Gam; /-> x✝¹ : ι;  a✝¹ : x✝¹ ∈ S;  x✝ : ι;  a✝ : x✝ ∈ S  ⊢ c x✝¹ * (pw (a x✝¹) * pw (a x✝) * Yf l ((a x✝¹)⁻¹ + (a x✝)⁻¹) (‖z x✝¹ - z x✝‖ ^ 2) / 2) * c x✝ = c x✝¹ * pw (a x✝¹) * (c x✝ * pw (a x✝)) * Yf l ((a x✝¹)⁻¹ + (a x✝)⁻¹) (‖z x✝¹ - z x✝‖ ^ 2) / 2 -/ ring

end

/-! ## Averaging over one particle, and the Pauli principle -/
section
open BoundedContinuousFunction in
abbrev BC (X : Type) [TopologicalSpace X] := X →ᵇ ℝ
section
variable {X : Type} [MetricSpace X] [SecondCountableTopology X] [MeasurableSpace X] [BorelSpace X]
  (μ : Measure X) [IsProbabilityMeasure μ] {n : ℕ}
def Ex : BC X →ₗ[ℝ] ℝ where
  toFun F := ∫ x, F x ∂μ
  map_add' F G := integral_add (F.integrable μ) (G.integrable μ)
  map_smul' c F := integral_const_mul c F
lemma Ex_def (F : BC X) : Ex μ F = ∫ x, F x ∂μ := rfl
abbrev EE : BC (Fin n → X) →ₗ[ℝ] ℝ := Ex (Measure.pi fun _ => μ)
lemma EE_sq (F : BC (Fin n → X)) : 0 ≤ EE μ (F * F) := integral_nonneg fun x => mul_self_nonneg (F x)
lemma EE_mono {F G : BC (Fin n → X)} (h : ∀ x, F x ≤ G x) : EE μ F ≤ EE μ G :=
  integral_mono (F.integrable _) (G.integrable _) h
def slc (i : Fin n) (F : BC (Fin n → X)) (x : Fin n → X) : BC X :=
  F.compContinuous ⟨Function.update x i, by fun_prop⟩
def av (i : Fin n) (F : BC (Fin n → X)) : BC (Fin n → X) :=
  .ofNormedAddCommGroup (fun x => ∫ y, F (Function.update x i y) ∂μ)
    (continuous_of_dominated (bound := fun _ => ‖F‖) (fun x => (slc i F x).continuous.aestronglyMeasurable)
      (fun x => .of_forall fun y => F.norm_coe_le_norm _) (integrable_const _) (.of_forall fun y => by fun_prop))
    ‖F‖ fun x => by
      --> ⊢ ‖∫ (y : X), F (Function.update x i y) ∂μ‖ ≤ ‖F‖
      simpa using norm_integral_le_of_norm_le_const (μ := μ) (.of_forall fun y => F.norm_coe_le_norm (Function.update x i y))
lemma av_ap (i : Fin n) (F : BC (Fin n → X)) (x) : av μ i F x = ∫ y, F (Function.update x i y) ∂μ := rfl
def Ind (i : Fin n) (F : BC (Fin n → X)) : Prop := ∀ x y, F (Function.update x i y) = F x
lemma ind_av (i : Fin n) (F) : Ind i (av μ i F) := fun x y => by simp [av_ap]
lemma Ind.mul {i : Fin n} {F G : BC (Fin n → X)} (h : Ind i F) (k : Ind i G) : Ind i (F * G) := fun x y => by simp [h x y, k x y]
lemma av_mul {i : Fin n} {G} (h : Ind i G) (F) : av μ i (F * G) = av μ i F * G := by
  ext x; /-> x : Fin n → X  ⊢ (av μ i (F * G)) x = (av μ i F * G) x -/ simp [av_ap, h x, integral_mul_const]
lemma EE_av (i : Fin n) (F) : EE μ (av μ i F) = EE μ F := by
  have m : Measurable fun p : (Fin n → X) × X => Function.update p.1 i p.2 := by fun_prop
  have : Measure.pi (fun _ : Fin n => μ) = ((Measure.pi fun _ => μ).prod μ).map fun p => Function.update p.1 i p.2 := by
    refine Measure.pi_eq fun s hs => ?_
    --> s : Fin n → Set X;  hs : ∀ (i : Fin n), MeasurableSet (s i)
    --> ⊢ (Measure.map … ((Measure.pi fun x => μ).prod μ)) (Set.univ.pi s) = ∏ i, μ (s i)
    rw [Measure.map_apply m (.univ_pi hs)]
    --> ⊢ ((Measure.pi fun x => μ).prod μ) ((fun p => Function.update p.1 i p.2) ⁻¹' Set.univ.pi s) = ∏ i, μ (s i)
    have : (fun p : (Fin n → X) × X => Function.update p.1 i p.2) ⁻¹' Set.univ.pi s = Set.univ.pi (Function.update s i Set.univ) ×ˢ s i := by
      ext p; simp [Function.update_apply]; /-> p : (Fin n → X) × X  ⊢ (∀ (i_1 : Fin n), (if i_1 = i then p.2 else p.1 i_1) ∈ s i_1) ↔ (∀ (i_1 : Fin n), ¬i_1 = i → p.1 i_1 ∈ s i_1) ∧ p.2 ∈ s i -/ grind
    rw [this, Measure.prod_prod, Measure.pi_pi, ← prod_erase_mul _ _ (mem_univ i), ← prod_erase_mul univ _ (mem_univ i)]
    --> ⊢ (∏ x ∈ univ.erase i, μ (Function.update s i Set.univ x)) * μ (Function.update s i Set.univ i) * μ (s i) = (∏ x ∈ univ.erase i, μ (s x)) * μ (s i)
    simp only [Function.update_self, measure_univ, mul_one]
    --> ⊢ (∏ x ∈ univ.erase i, μ (Function.update s i Set.univ x)) * μ (s i) = (∏ x ∈ univ.erase i, μ (s x)) * μ (s i)
    congr 1; /-> ⊢ ∏ x ∈ univ.erase i, μ (Function.update s i Set.univ x) = ∏ x ∈ univ.erase i, μ (s x) -/ exact prod_congr rfl fun j h => by simp [ne_of_mem_erase h]
  --> this : (Measure.pi fun x => μ) = Measure.map (fun p => Function.update p.1 i p.2) ((Measure.pi fun x => μ).prod μ)
  rw [Ex_def, Ex_def]; conv_rhs => rw [this]
  --> ⊢ (∫ (x : Fin n → X), (av μ i F) x ∂Measure.pi fun x => μ) = ∫ (x : Fin n → X), F x ∂Measure.map (fun p => Function.update p.1 i p.2) ((Measure.pi fun x => μ).prod μ)
  rw [integral_map m.aemeasurable F.continuous.aestronglyMeasurable, integral_prod]
  --> ⊢ … = ∫ (x : Fin n → X), ∫ (y : X), F (Function.update (x, y).1 i (x, y).2) ∂μ ∂Measure.pi fun x => μ
  · rfl
  --> ⊢ Integrable (fun x => F (Function.update x.1 i x.2)) ((Measure.pi fun x => μ).prod μ)
  · exact (F.compContinuous ⟨fun p : (Fin n → X) × X => Function.update p.1 i p.2, by fun_prop⟩).integrable _
lemma av_comm (i j : Fin n) (F) : av μ i (av μ j F) = av μ j (av μ i F) := by
  rcases eq_or_ne i j with rfl | h; /-> ⊢ av μ i (av μ i F) = av μ i (av μ i F) -/ rfl
  --> h : i ≠ j
  ext x; simp only [av_ap, Function.update_comm h]
  --> x : Fin n → X
  --> ⊢ ∫ (y : X), ∫ (y_1 : X), F (Function.update (Function.update x j y_1) i y) ∂μ ∂μ = ∫ (y : X), ∫ (y_1 : X), F (Function.update (Function.update x j y) i y_1) ∂μ ∂μ
  exact integral_integral_swap ((F.compContinuous ⟨fun p : X × X => Function.update (Function.update x j p.2) i p.1, by fun_prop⟩).integrable _)
lemma EE_ind {i : Fin n} {G} (h : Ind i G) (F) : EE μ (F * G) = EE μ (av μ i F * G) := by rw [← av_mul μ h, EE_av]
def on (i : Fin n) (b : BC X) : BC (Fin n → X) := b.compContinuous ⟨fun x => x i, by fun_prop⟩
@[simp] lemma on_ap (i : Fin n) (b : BC X) (x) : on i b x = b (x i) := rfl
lemma ind_on {i j : Fin n} (h : i ≠ j) (b : BC X) : Ind i (on j b) := fun x y => by simp [h.symm]
lemma av_var (i : Fin n) (F) : EE μ ((F - av μ i F) * (F - av μ i F)) = EE μ (F * F) - EE μ (av μ i F * av μ i F) := by
  simp only [sub_mul, mul_sub, map_sub, mul_comm _ F, EE_ind μ (ind_av μ i F) F]; /-> ⊢ … - ((EE μ) (av μ i F * av μ i F) - (EE μ) (av μ i F * av μ i F)) = (EE μ) (F * F) - (EE μ) (av μ i F * av μ i F) -/ ring
lemma av_sub (i : Fin n) (F G) : av μ i (F - G) = av μ i F - av μ i G := by
  ext x; /-> x : Fin n → X  ⊢ (av μ i (F - G)) x = (av μ i F - av μ i G) x -/ exact integral_sub ((slc i F x).integrable _) ((slc i G x).integrable _)
lemma efron (F : BC (Fin 3 → X)) :
    EE μ (F * F) ≤ EE μ F ^ 2 + ∑ i, (EE μ (F * F) - EE μ (av μ i F * av μ i F)) := by
  have c : ∀ (i j : Fin 3) F, EE μ (av μ j F * av μ j F) - EE μ (av μ i (av μ j F) * av μ i (av μ j F)) ≤
      EE μ (F * F) - EE μ (av μ i F * av μ i F) := fun i j F => by
    --> i j : Fin 3
    --> ⊢ (EE μ) (av μ j F * av μ j F) - (EE μ) (av μ i (av μ j F) * av μ i (av μ j F)) ≤ (EE μ) (F * F) - (EE μ) (av μ i F * av μ i F)
    rw [← av_var, ← av_var, av_comm, ← av_sub, ← sub_nonneg, ← av_var]; /-> ⊢ 0 ≤ (EE μ) ((F - av μ i F - av μ j (F - av μ i F)) * (F - av μ i F - av μ j (F - av μ i F))) -/ exact EE_sq μ _
  set G := av μ 2 (av μ 1 (av μ 0 F))
  have k : ∀ x y, G x = G y := fun x y => by
    --> x y : Fin 3 → X  ⊢ G x = G y
    simp only [G, av_ap]; congr! 7; ext k; /-> x✝² x✝¹ x✝ : X;  k : Fin 3  ⊢ Function.update (Function.update (Function.update x 2 x✝²) 1 x✝¹) 0 x✝ k = Function.update (Function.update (Function.update y 2 x✝²) 1 x✝¹) 0 x✝ k -/ fin_cases k <;> simp
  have e : ∀ x, G x = EE μ F := fun x => by
    --> x : Fin 3 → X  ⊢ G x = (EE μ) F
    rw [← EE_av μ 0, ← EE_av μ 1, ← EE_av μ 2]; change _ = ∫ y, G y ∂_; /-> ⊢ G x = ∫ (y : Fin 3 → X), G y ∂Measure.pi fun x => μ -/ simp [k _ x]
  have : EE μ (G * G) = EE μ F ^ 2 := by rw [Ex_def]; /-> ⊢ (∫ (x : Fin 3 → X), (G * G) x ∂Measure.pi fun x => μ) = (EE μ) F ^ 2 -/ simp [e, sq]
  rw [Fin.sum_univ_three]; /-> ⊢ (EE μ) (F * F) ≤ (EE μ) F ^ 2 + ((EE μ) (F * F) - (EE μ) (av μ 0 F * av μ 0 F) + ((EE μ) (F * F) - (EE μ) (av μ 1 F * av μ 1 F)) + ((EE μ) (F * F) - (EE μ) (av μ 2 F * av μ 2 F))) -/ linarith [c 1 0 F, c 2 0 F, c 2 1 (av μ 0 F)]

def an (i : Fin n) (b : BC X) (F : BC (Fin n → X)) := av μ i (on i b * F)
lemma ind_an (i : Fin n) (b F) : Ind i (an μ i b F) := ind_av μ _ _
lemma an_an {i j : Fin n} (h : i ≠ j) (b d F) : an μ i b (an μ j d F) = av μ i (av μ j (on j d * F * on i b)) := by
  rw [av_mul μ (ind_on h.symm b), mul_comm]; /-> ⊢ an μ i b (an μ j d F) = av μ i (on i b * av μ j (on j d * F)) -/ rfl
lemma an_comm {i j : Fin n} (h : i ≠ j) (b d F) : an μ i b (an μ j d F) = an μ j d (an μ i b F) := by
  rw [an_an μ h, an_an μ h.symm, av_comm]; congr 2; /-> ⊢ on j d * F * on i b = on i b * F * on j d -/ ring
lemma an_anti {i j : Fin n} (h : i ≠ j) {F : BC (Fin n → X)} (A : ∀ x, F (x ∘ Equiv.swap i j) = -F x) (b d) :
    an μ i b (an μ j d F) = -an μ i d (an μ j b F) := by
  rw [an_comm μ h d, an_an μ h, an_an μ h.symm]; ext x
  --> x : Fin n → X
  --> ⊢ (av μ i (av μ j (on j d * F * on i b))) x = (-av μ j (av μ i (on i d * F * on j b))) x
  simp only [BoundedContinuousFunction.neg_apply, av_ap, ← integral_neg]; congr! 4 with y z
  --> y z : X
  --> ⊢ (on j d * F * on i b) (Function.update (Function.update x i y) j z) = -(on i d * F * on j b) (Function.update (Function.update x j y) i z)
  have : Function.update (Function.update x i y) j z = Function.update (Function.update x j y) i z ∘ Equiv.swap i j := by
    ext k; simp [Function.update_apply, Equiv.swap_apply_def]; /-> k : Fin n  ⊢ (if k = j then z else if k = i then y else x k) = if (if k = i then j else if k = j then i else k) = i then z else if ¬k = i → (if k = j then i else k) = j then y else x (if k = i then j else if k = j then i else k) -/ grind
  have := (congrArg F this).trans (A _)
  --> this : F (Function.update (Function.update x i y) j z) = -F (Function.update (Function.update x j y) i z)
  simp [this, h, h.symm]
lemma an_van {i j : Fin n} (h : i ≠ j) {F : BC (Fin n → X)} (A : ∀ x, F (x ∘ Equiv.swap i j) = -F x) (b) :
    an μ i b (an μ j b F) = 0 := by
  ext x; have := congrArg (· x) (an_anti μ h A b b); simp at this ⊢; /-> x : Fin n → X;  this : (an μ i b (an μ j b F)) x = -(an μ i b (an μ j b F)) x  ⊢ (an μ i b (an μ j b F)) x = 0 -/ linarith
def tr (F : BC (Fin n → X)) (i : Fin n) (c b : BC X) := on i c * an μ i b F
lemma tr_adj (F G : BC (Fin n → X)) (i c b) : EE μ (tr μ F i c b * G) = EE μ (an μ i c G * an μ i b F) := by
  rw [an, ← EE_ind μ (ind_an μ i b F), tr]; congr 1; /-> ⊢ on i c * an μ i b F * G = on i c * G * an μ i b F -/ ring
lemma tr_same (F : BC (Fin n → X)) (i c b e d) :
    EE μ (tr μ F i c b * tr μ F i e d) = Ex μ (c * e) * EE μ (an μ i b F * an μ i d F) := by
  rw [tr_adj, tr, an, ← mul_assoc, av_mul μ (ind_an μ i d F), ← smul_eq_mul (Ex μ _), ← map_smul]
  --> ⊢ (EE μ) (av μ i (on i c * on i e) * an μ i d F * an μ i b F) = (EE μ) ((Ex μ) (c * e) • (an μ i b F * an μ i d F))
  congr 1; ext x; simp [av_ap, Ex_def]; /-> x : Fin n → X  ⊢ (∫ (y : X), c y * e y ∂μ) * (an μ i d F) x * (an μ i b F) x = (∫ (x : X), c x * e x ∂μ) * ((an μ i b F) x * (an μ i d F) x) -/ ring
lemma an_on {i j : Fin n} (h : i ≠ j) (c e F) : an μ i c (on j e * F) = on j e * an μ i c F := by
  rw [an, mul_comm _ F, ← mul_assoc, av_mul μ (ind_on h e), mul_comm]; /-> ⊢ on j e * av μ i (on i c * F) = on j e * an μ i c F -/ rfl
lemma tr_two (F : BC (Fin n → X)) {i j} (h : i ≠ j) (c b e d) :
    EE μ (tr μ F i c b * tr μ F j e d) = EE μ (an μ i b (an μ j e F) * an μ i c (an μ j d F)) := by
  rw [tr_adj, tr, an_on μ h, an_comm μ h, an_comm μ h, ← tr, tr_adj]

variable {F : BC (Fin n → X)} {m : ℕ}
  (hP : ∀ i j : Fin n, i ≠ j → (i.val < m ↔ j.val < m) → ∀ x, F (x ∘ Equiv.swap i j) = -F x)
include hP
omit hP in
lemma spin_sos (g M : Fin n → BC (Fin n → X))
    (h1 : ∀ i j : Fin n, i ≠ j → (i.val < m ↔ j.val < m) → EE μ (g i * g j) + EE μ (M i * M j) ≤ 0)
    (h2 : ∀ i j, i ≠ j → EE μ (g i * g j) ≤ EE μ (M i * M j)) :
    EE μ ((∑ i, g i) * ∑ i, g i) ≤ ∑ i, (EE μ (g i * g i) + EE μ (M i * M i)) := by
  set s : Fin n → ℝ := fun i => if i.val < m then 1 else -1
  refine (le_add_of_nonneg_right (EE_sq μ (∑ i, s i • M i))).trans ?_
  --> ⊢ (EE μ) ((∑ i, g i) * ∑ i, g i) + (EE μ) ((∑ i, s i • M i) * ∑ i, s i • M i) ≤ …
  simp only [sum_mul_sum, map_sum, ← sum_add_distrib, smul_mul_smul_comm, map_smul, smul_eq_mul]
  --> ⊢ ∑ x, ∑ x_1, ((EE μ) (g x * g x_1) + s x * s x_1 * (EE μ) (M x * M x_1)) ≤ …
  refine sum_le_sum fun i _ => le_trans (sum_le_sum fun j _ => ?_)
    (Fintype.sum_ite_eq i fun _ => EE μ (g i * g i) + EE μ (M i * M i)).le
  --> i : Fin n;  x✝¹ : i ∈ univ;  j : Fin n;  x✝ : j ∈ univ
  --> ⊢ (EE μ) (g i * g j) + s i * s j * (EE μ) (M i * M j) ≤ if i = j then (EE μ) (g i * g i) + (EE μ) (M i * M i) else 0
  rcases eq_or_ne i j with rfl | h
  --> ⊢ (EE μ) (g i * g i) + s i * s i * (EE μ) (M i * M i) ≤ if i = i then … else 0
  · simp only [s]; /-> ⊢ (EE μ) (g i * g i) + ((if ↑i < m then 1 else -1) * if ↑i < m then 1 else -1) * (EE μ) (M i * M i) ≤ if True then … else 0 -/ split_ifs <;> simp
  --> h : i ≠ j
  · have := h1 i j h; have := h2 i j h; simp only [s, h, if_false]; /-> this✝ : (↑i < m ↔ ↑j < m) → (EE μ) (g i * g j) + (EE μ) (M i * M j) ≤ 0;  this : (EE μ) (g i * g j) ≤ (EE μ) (M i * M j)  ⊢ (EE μ) (g i * g j) + ((if ↑i < m then 1 else -1) * if ↑j < m then 1 else -1) * (EE μ) (M i * M j) ≤ 0 -/ split_ifs <;> grind
lemma pauli_bd (b : BC X) : ∑ i, EE μ (an μ i b F * an μ i b F) ≤ 2 * Ex μ (b * b) * EE μ (F * F) := by
  have := spin_sos μ (m := m) (fun i => tr μ F i b b) (fun i => tr μ F i b b) (fun i j h s => by
    --> i j : Fin n;  h : i ≠ j;  s : ↑i < m ↔ ↑j < m
    --> ⊢ (EE μ) (tr μ F i b b * tr μ F j b b) + (EE μ) (tr μ F i b b * tr μ F j b b) ≤ 0
    rw [tr_two μ F h, an_van μ h (hP i j h s)]; simp) fun _ _ _ => le_rfl
  --> this : (EE μ) ((∑ i, tr μ F i b b) * ∑ i, tr μ F i b b) ≤ ∑ i, ((EE μ) (tr μ F i b b * tr μ F i b b) + (EE μ) (tr μ F i b b * tr μ F i b b))
  simp only [tr_same, ← two_mul, ← mul_assoc, ← mul_sum _ _ (2 * Ex μ (b * b))] at this
  --> this : (EE μ) ((∑ i, tr μ F i b b) * ∑ i, tr μ F i b b) ≤ 2 * (Ex μ) (b * b) * ∑ i, (EE μ) (an μ i b F * an μ i b F)
  have e : EE μ ((∑ i, tr μ F i b b) * F) = ∑ i, EE μ (an μ i b F * an μ i b F) := by simp only [sum_mul, map_sum, tr_adj]
  have b0 : 0 ≤ Ex μ (b * b) := integral_nonneg fun x => mul_self_nonneg (b x)
  generalize ∑ i, tr μ F i b b = G at *
  --> G : BC (Fin n → X)
  --> this : (EE μ) (G * G) ≤ 2 * (Ex μ) (b * b) * ∑ i, (EE μ) (an μ i b F * an μ i b F)
  --> e : (EE μ) (G * F) = ∑ i, (EE μ) (an μ i b F * an μ i b F)
  generalize ∑ i, EE μ (an μ i b F * an μ i b F) = N at *
  --> N : ℝ;  this : (EE μ) (G * G) ≤ 2 * (Ex μ) (b * b) * N;  e : (EE μ) (G * F) = N
  --> ⊢ N ≤ 2 * (Ex μ) (b * b) * (EE μ) (F * F)
  have d := discrim_le_zero (a := EE μ (F * F)) (b := 2 * N) (c := 2 * Ex μ (b * b) * N) fun t => by
    --> t : ℝ  ⊢ 0 ≤ (EE μ) (F * F) * (t * t) + 2 * N * t + 2 * (Ex μ) (b * b) * N
    have := EE_sq μ (G + t • F)
    --> this : 0 ≤ (EE μ) ((G + t • F) * (G + t • F))
    simp only [add_mul, mul_add, smul_mul_assoc, mul_smul_comm, map_add, map_smul, smul_eq_mul, mul_comm F G, e] at this
    --> this : 0 ≤ (EE μ) (G * G) + t * N + (t * N + t * (t * (EE μ) (F * F)))
    linarith
  --> d : discrim ((EE μ) (F * F)) (2 * N) (2 * (Ex μ) (b * b) * N) ≤ 0
  unfold discrim at d
  --> d : (2 * N) ^ 2 - 4 * (EE μ) (F * F) * (2 * (Ex μ) (b * b) * N) ≤ 0
  have := mul_nonneg b0 (EE_sq μ F)
  --> this : 0 ≤ (Ex μ) (b * b) * (EE μ) (F * F)
  nlinarith
lemma triple (f o c : BC X) (a : ℝ) :
    2 * ∑ i, EE μ (an μ i (f * c) F * an μ i o F) - 2 * ∑ i, EE μ (an μ i (f * o) F * an μ i c F) -
      (Ex μ (o * o) + Ex μ (c * c)) * (∑ i, EE μ (an μ i o F * an μ i o F) + ∑ i, EE μ (an μ i c F * an μ i c F)) ≤
    EE μ ((∑ j, on j f * F - a • F) * (∑ j, on j f * F - a • F)) := by
  have h := spin_sos μ (m := m) (fun i => tr μ F i o c - tr μ F i c o) (fun i => tr μ F i o o + tr μ F i c c) (fun i j h s => by
    --> i j : Fin n;  h : i ≠ j;  s : ↑i < m ↔ ↑j < m
    --> ⊢ (EE μ) ((tr μ F i o c - tr μ F i c o) * (tr μ F j o c - tr μ F j c o)) + (EE μ) ((tr μ F i o o + tr μ F i c c) * (tr μ F j o o + tr μ F j c c)) ≤ 0
    have A := an_anti μ h (hP i j h s)
    --> A : ∀ (b d : BC X), an μ i b (an μ j d F) = -an μ i d (an μ j b F)
    have z := an_van μ h (hP i j h s)
    --> z : ∀ (b : BC X), an μ i b (an μ j b F) = 0
    simp only [add_mul, mul_add, sub_mul, mul_sub, map_add, map_sub, tr_two μ F h, z, A c o]
    --> ⊢ (EE μ) (-an μ i o (an μ j c F) * an μ i o (an μ j c F)) - (EE μ) (0 * 0) - ((EE μ) (0 * 0) - (EE μ) (an μ i o (an μ j c F) * -an μ i o (an μ j c F))) + ((EE μ) (0 * 0) + (EE μ) (-an μ i o (an μ j c F) * -an μ i o (an μ j c F)) + ((EE μ) (an μ i o (an μ j c F) * an μ i o (an μ j c F)) + (EE μ) (0 * 0))) ≤ 0
    simp only [← map_add, ← map_sub]; rw [← map_zero (EE μ (n := n))]; apply le_of_eq; congr 1; ring) fun i j h => by
    --> i j : Fin n;  h : i ≠ j
    --> ⊢ (EE μ) ((tr μ F i o c - tr μ F i c o) * (tr μ F j o c - tr μ F j c o)) ≤ (EE μ) ((tr μ F i o o + tr μ F i c c) * (tr μ F j o o + tr μ F j c c))
    have := EE_sq μ (an μ i o (an μ j o F) + an μ i c (an μ j c F))
    --> this : 0 ≤ (EE μ) ((an μ i o (an μ j o F) + an μ i c (an μ j c F)) * (an μ i o (an μ j o F) + an μ i c (an μ j c F)))
    have := EE_sq μ (an μ i o (an μ j c F) - an μ i c (an μ j o F))
    --> this : 0 ≤ (EE μ) ((an μ i o (an μ j c F) - an μ i c (an μ j o F)) * (an μ i o (an μ j c F) - an μ i c (an μ j o F)))
    simp only [add_mul, mul_add, sub_mul, mul_sub, map_add, map_sub, tr_two μ F h] at *
    --> this✝ : 0 ≤ (EE μ) (an μ i o (an μ j o F) * an μ i o (an μ j o F)) + (EE μ) (an μ i c (an μ j c F) * an μ i o (an μ j o F)) + ((EE μ) (an μ i o (an μ j o F) * an μ i c (an μ j c F)) + (EE μ) (an μ i c (an μ j c F) * an μ i c (an μ j c F)))
    --> this : 0 ≤ (EE μ) (an μ i o (an μ j c F) * an μ i o (an μ j c F)) - (EE μ) (an μ i c (an μ j o F) * an μ i o (an μ j c F)) - ((EE μ) (an μ i o (an μ j c F) * an μ i c (an μ j o F)) - (EE μ) (an μ i c (an μ j o F) * an μ i c (an μ j o F)))
    --> ⊢ (long)
    linarith
  --> h : (EE μ) ((∑ i, (tr μ F i o c - tr μ F i c o)) * ∑ i, (tr μ F i o c - tr μ F i c o)) ≤ ∑ i, ((EE μ) ((tr μ F i o c - tr μ F i c o) * (tr μ F i o c - tr μ F i c o)) + (EE μ) ((tr μ F i o o + tr μ F i c c) * (tr μ F i o o + tr μ F i c c)))
  replace h := h.trans_eq (c := (Ex μ (o * o) + Ex μ (c * c)) * (∑ i, EE μ (an μ i o F * an μ i o F) + ∑ i, EE μ (an μ i c F * an μ i c F))) (by
    --> ⊢ ∑ i, ((EE μ) ((tr μ F i o c - tr μ F i c o) * (tr μ F i o c - tr μ F i c o)) + (EE μ) ((tr μ F i o o + tr μ F i c c) * (tr μ F i o o + tr μ F i c c))) = …
    rw [← sum_add_distrib, mul_sum]; refine sum_congr rfl fun i _ => ?_
    --> i : Fin n;  x✝ : i ∈ univ
    --> ⊢ … + … = ((Ex μ) (o * o) + (Ex μ) (c * c)) * ((EE μ) (an μ i o F * an μ i o F) + (EE μ) (an μ i c F * an μ i c F))
    simp only [add_mul, mul_add, sub_mul, mul_sub, map_add, map_sub, tr_same, mul_comm c o]; ring)
  --> h : … ≤ ((Ex μ) (o * o) + (Ex μ) (c * c)) * (∑ i, (EE μ) (an μ i o F * an μ i o F) + ∑ i, (EE μ) (an μ i c F * an μ i c F))
  have e : EE μ ((∑ i, (tr μ F i o c - tr μ F i c o)) * (∑ j, on j f * F - a • F)) =
      ∑ i, EE μ (an μ i (f * o) F * an μ i c F) - ∑ i, EE μ (an μ i (f * c) F * an μ i o F) := by
    rw [← sum_sub_distrib, sum_mul, map_sum]; refine sum_congr rfl fun i _ => ?_
    --> i : Fin n;  x✝ : i ∈ univ
    --> ⊢ (EE μ) ((tr μ F i o c - tr μ F i c o) * (∑ j, on j f * F - a • F)) = … - …
    have k : ∀ b, an μ i b (on i f * F) = an μ i (f * b) F := fun b => by unfold an; congr 1; ext x; simp; /-> b : BC X;  x : Fin n → X  ⊢ b (x i) * (f (x i) * F x) = f (x i) * b (x i) * F x -/ ring
    rw [mul_sub, map_sub, mul_sum, map_sum, sum_eq_single_of_mem i (mem_univ i), mul_smul_comm, map_smul]
    --> ⊢ (EE μ) ((tr μ F i o c - tr μ F i c o) * (on i f * F)) - a • (EE μ) ((tr μ F i o c - tr μ F i c o) * F) = …
    · simp only [sub_mul, map_sub, tr_adj, k, mul_comm (an μ i c F) (an μ i o F)]; /-> ⊢ … - a • ((EE μ) (an μ i o F * an μ i c F) - (EE μ) (an μ i o F * an μ i c F)) = (EE μ) (an μ i (f * o) F * an μ i c F) - (EE μ) (an μ i (f * c) F * an μ i o F) -/ simp
    --> ⊢ ∀ b ∈ univ, b ≠ i → (EE μ) ((tr μ F i o c - tr μ F i c o) * (on b f * F)) = 0
    · intro j _ hj; simp only [sub_mul, map_sub, tr_adj, an_on μ hj.symm]; /-> j : Fin n;  a✝ : j ∈ univ;  hj : j ≠ i  ⊢ (EE μ) (on j f * an μ i o F * an μ i c F) - (EE μ) (on j f * an μ i c F * an μ i o F) = 0 -/ rw [mul_right_comm, sub_self]
  generalize ∑ i, (tr μ F i o c - tr μ F i c o) = G at *
  --> G : BC (Fin n → X);  h : (EE μ) (G * G) ≤ …;  e : (EE μ) (G * (∑ j, on j f * F - a • F)) = …
  generalize ∑ j, on j f * F - a • F = H at *
  --> H : BC (Fin n → X)
  --> e : (EE μ) (G * H) = ∑ i, (EE μ) (an μ i (f * o) F * an μ i c F) - ∑ i, (EE μ) (an μ i (f * c) F * an μ i o F)
  --> ⊢ … ≤ (EE μ) (H * H)
  have := EE_sq μ (G + H)
  --> this : 0 ≤ (EE μ) ((G + H) * (G + H))
  simp only [add_mul, mul_add, map_add, mul_comm H G] at this
  --> this : 0 ≤ (EE μ) (G * G) + (EE μ) (G * H) + ((EE μ) (G * H) + (EE μ) (H * H))
  linarith
end

section
variable {X : Type} [MeasureSpace X] [SigmaFinite (volume : Measure X)]
def dm (p : X → ℝ) : Measure X := volume.withDensity fun x => ENNReal.ofReal (p x)
variable {p : X → ℝ} (hm : Measurable p) (h0 : ∀ x, 0 ≤ p x) (h1 : ∫ x, p x = 1)
include h0 h1 in
lemma dm_prob : IsProbabilityMeasure (dm p) := ⟨by
  rw [dm, withDensity_apply _ .univ, Measure.restrict_univ, ← ofReal_integral_eq_lintegral_ofReal
    (integrable_of_integral_eq_one h1) (.of_forall h0), h1, ENNReal.ofReal_one]⟩
include hm h0
lemma dm_int (f : X → ℝ) : ∫ x, f x ∂dm p = ∫ x, p x * f x := by
  rw [dm, integral_withDensity_eq_integral_toReal_smul hm.ennreal_ofReal (by simp)]; simp [h0]
lemma dm_intg (f : X → ℝ) : Integrable f (dm p) ↔ Integrable fun x => p x * f x := by
  rw [dm, integrable_withDensity_iff hm.ennreal_ofReal (by simp)]; simp [h0, mul_comm]
include h1 in
lemma dm_pi (n : ℕ) : Measure.pi (fun _ : Fin n => dm p) = dm fun x => ∏ i, p (x i) := by
  have := dm_prob h0 h1
  --> this : IsProbabilityMeasure (dm p)
  have I := integrable_of_integral_eq_one h1
  --> I : Integrable p volume
  refine Measure.pi_eq fun s hs => ?_
  --> s : Fin n → Set X;  hs : ∀ (i : Fin n), MeasurableSet (s i)
  --> ⊢ (dm fun x => ∏ i, p (x i)) (Set.univ.pi s) = ∏ i, (dm p) (s i)
  rw [dm, withDensity_apply _ (.univ_pi hs), volume_pi, Measure.restrict_pi_pi,
    ← ofReal_integral_eq_lintegral_ofReal (Integrable.fintype_prod fun i => I.restrict) (.of_forall fun x => prod_nonneg fun i _ => h0 _),
    integral_fintype_prod_eq_prod, ENNReal.ofReal_prod_of_nonneg fun i _ => integral_nonneg h0]
  --> ⊢ ∏ i, ENNReal.ofReal (∫ (x : X) in s i, p x) = ∏ i, (dm p) (s i)
  refine prod_congr rfl fun i _ => ?_
  --> i : Fin n;  x✝ : i ∈ univ  ⊢ ENNReal.ofReal (∫ (x : X) in s i, p x) = (dm p) (s i)
  rw [dm, withDensity_apply _ (hs i), ofReal_integral_eq_lintegral_ofReal I.restrict (.of_forall h0)]
end
end

/-! ## Pair positivity, and the reduction to one body -/
section
section
variable {X : Type} [MetricSpace X] [SecondCountableTopology X] [MeasurableSpace X] [BorelSpace X]
  (μ : Measure X) [IsProbabilityMeasure μ] {n : ℕ}
lemma an_ap (i : Fin n) (b F x) : an μ i b F x = Ex μ (b * slc i F x) := by simp [an, av_ap, Ex_def, slc]
def anL (i : Fin n) : BC X →ₗ[ℝ] BC (Fin n → X) →ₗ[ℝ] BC (Fin n → X) := LinearMap.mk₂ ℝ (an μ i)
  (fun a b F => by ext x; simp [an_ap, add_mul]) (fun a b F => by ext x; /-> x : Fin n → X  ⊢ (an μ i (a • b) F) x = (a • an μ i b F) x -/ simp [an_ap, smul_mul_assoc])
  (fun b F G => by ext x; /-> x : Fin n → X  ⊢ (an μ i b (F + G)) x = (an μ i b F + an μ i b G) x -/ simp [an_ap, show slc i (F + G) x = slc i F x + slc i G x from rfl, mul_add])
  (fun c b F => by ext x; /-> x : Fin n → X  ⊢ (an μ i b (c • F)) x = (c • an μ i b F) x -/ simp [an_ap, show slc i (c • F) x = c • slc i F x from rfl, mul_smul_comm])
lemma anL_eq (i : Fin n) (b F) : an μ i b F = anL μ i b F := rfl
def n2 (F : BC (Fin n → X)) : ℝ := EE μ (F * F)
def Van (S : Finset (Fin n)) (b : BC X) (G) := ∀ i ∈ S, ∀ j ∈ S, i ≠ j → an μ i b (an μ j b G) = 0
def hole (S : Finset (Fin n)) (b : BC X) (G : BC (Fin n → X)) := Ex μ (b * b) • G - ∑ j ∈ S, tr μ G j b b
lemma hole_n2 {S : Finset (Fin n)} {b G} (h : Van μ S b G) :
    n2 μ (hole μ S b G) = Ex μ (b * b) * (Ex μ (b * b) * n2 μ G - ∑ j ∈ S, n2 μ (an μ j b G)) := by
  have e : EE μ ((∑ i ∈ S, tr μ G i b b) * G) = ∑ i ∈ S, n2 μ (an μ i b G) := by simp only [sum_mul, map_sum, tr_adj, n2]
  have k : EE μ ((∑ i ∈ S, tr μ G i b b) * ∑ i ∈ S, tr μ G i b b) = Ex μ (b * b) * ∑ i ∈ S, n2 μ (an μ i b G) := by
    rw [sum_mul_sum, map_sum, mul_sum]; refine sum_congr rfl fun i hi => ?_
    --> i : Fin n;  hi : i ∈ S
    --> ⊢ (EE μ) (∑ j ∈ S, tr μ G i b b * tr μ G j b b) = (Ex μ) (b * b) * n2 μ (an μ i b G)
    rw [map_sum, sum_eq_single_of_mem i hi, tr_same, n2]
    --> ⊢ ∀ b_1 ∈ S, b_1 ≠ i → (EE μ) (tr μ G i b b * tr μ G b_1 b b) = 0
    intro j hj k; rw [tr_two μ G k.symm, h i hi j hj k.symm]; /-> j : Fin n;  hj : j ∈ S;  k : j ≠ i  ⊢ (EE μ) (0 * 0) = 0 -/ simp
  rw [n2, hole]; generalize ∑ i ∈ S, tr μ G i b b = H at *
  --> H : BC (Fin n → X);  e : (EE μ) (H * G) = ∑ i ∈ S, n2 μ (an μ i b G)
  --> k : (EE μ) (H * H) = (Ex μ) (b * b) * ∑ i ∈ S, n2 μ (an μ i b G)
  --> ⊢ (EE μ) (((Ex μ) (b * b) • G - H) * ((Ex μ) (b * b) • G - H)) = …
  simp only [sub_mul, mul_sub, smul_mul_assoc, mul_smul_comm, map_sub, map_smul, smul_eq_mul, mul_comm G H, e, k, n2]; /-> ⊢ (Ex μ) (b * b) * ((Ex μ) (b * b) * (EE μ) (G * G)) - (Ex μ) (b * b) * ∑ i ∈ S, (EE μ) (an μ i b G * an μ i b G) - ((Ex μ) (b * b) * ∑ i ∈ S, (EE μ) (an μ i b G * an μ i b G) - (Ex μ) (b * b) * ∑ i ∈ S, (EE μ) (an μ i b G * an μ i b G)) = (Ex μ) (b * b) * ((Ex μ) (b * b) * (EE μ) (G * G)) - (Ex μ) (b * b) * ∑ i ∈ S, (EE μ) (an μ i b G * an μ i b G) -/ ring
lemma van_bd {S : Finset (Fin n)} {b G} (h : Van μ S b G) (p : 0 < Ex μ (b * b)) :
    ∑ j ∈ S, n2 μ (an μ j b G) ≤ Ex μ (b * b) * n2 μ G :=
  sub_nonneg.1 (nonneg_of_mul_nonneg_right ((EE_sq μ _).trans_eq (hole_n2 μ h)) p)
lemma van_an {S : Finset (Fin n)} {b G k} (h : Van μ S b G) (hk : k ∉ S) (c) : Van μ S b (an μ k c G) := fun i hi j hj ne => by
  --> ⊢ an μ i b (an μ j b (an μ k c G)) = 0
  rw [an_comm μ (ne_of_mem_of_not_mem hj hk), an_comm μ (ne_of_mem_of_not_mem hi hk), h i hi j hj ne, anL_eq, map_zero]
lemma an_hole {S : Finset (Fin n)} {k} (hk : k ∉ S) (c b G) : an μ k c (hole μ S b G) = hole μ S b (an μ k c G) := by
  rw [hole, anL_eq, map_sub, map_smul, map_sum, hole]; congr 1
  --> ⊢ ∑ x ∈ S, ((anL μ k) c) (tr μ G x b b) = ∑ j ∈ S, tr μ (an μ k c G) j b b
  refine sum_congr rfl fun j hj => ?_
  --> j : Fin n;  hj : j ∈ S  ⊢ ((anL μ k) c) (tr μ G j b b) = tr μ (an μ k c G) j b b
  have := (ne_of_mem_of_not_mem hj hk).symm
  --> this : k ≠ j
  rw [← anL_eq, tr, an_on μ this, an_comm μ this, tr]
lemma an_cs {f a : BC X} (hf : ∀ x, 0 ≤ f x) (ha : Ex μ (f * a * a) = 1) {i : Fin n} {H} (hi : Ind i H) (h0 : ∀ x, 0 ≤ H x) (G) :
    EE μ (an μ i (f * a) G * an μ i (f * a) G * H) ≤ EE μ (G * G * on i f * H) := by
  rw [EE_ind μ hi (G * G * _)]; refine EE_mono μ fun x => mul_le_mul_of_nonneg_right ?_ (h0 x)
  --> x : Fin n → X  ⊢ (an μ i (f * a) G * an μ i (f * a) G) x ≤ (av μ i (G * G * on i f)) x
  change an μ i (f * a) G x * an μ i (f * a) G x ≤ av μ i (G * G * on i f) x
  rw [mul_comm _ (on i f), ← an, an_ap, an_ap, show slc i (G * G) x = slc i G x * slc i G x from rfl]
  --> ⊢ (Ex μ) (f * a * slc i G x) * (Ex μ) (f * a * slc i G x) ≤ (Ex μ) (f * (slc i G x * slc i G x))
  generalize slc i G x = g
  --> g : BC X  ⊢ (Ex μ) (f * a * g) * (Ex μ) (f * a * g) ≤ (Ex μ) (f * (g * g))
  set t := Ex μ (f * a * g) with ht
  --> ⊢ t * t ≤ (Ex μ) (f * (g * g))
  have : 0 ≤ Ex μ (f * (g * g) - (2 * t) • (f * a * g) + (t * t) • (f * a * a)) := integral_nonneg fun y => by
    --> y : X  ⊢ 0 y ≤ (f * (g * g) - (2 * t) • (f * a * g) + (t * t) • (f * a * a)) y
    simp; /-> ⊢ 0 ≤ f y * (g y * g y) - 2 * t * (f y * a y * g y) + t * t * (f y * a y * a y) -/ nlinarith [mul_nonneg (hf y) (sq_nonneg (g y - t * a y))]
  simp only [map_add, map_sub, map_smul, ha, smul_eq_mul, ← ht] at this; /-> this : 0 ≤ (Ex μ) (f * (g * g)) - 2 * t * t + t * t * 1 -/ linarith
lemma proute {F : BC (Fin n → X)} {m : ℕ}
    (hP : ∀ i j : Fin n, i ≠ j → (i.val < m ↔ j.val < m) → ∀ x, F (x ∘ Equiv.swap i j) = -F x)
    {f a : BC X} (hf : ∀ x, 0 ≤ f x) (ha : Ex μ (f * a * a) = 1) (o : BC X) {t k p v : ℝ} (ht : 0 < t) (hk : 0 < k)
    (hp : 0 < p) (hv : 0 < v) (ep : Ex μ (o * o) = p) (ev : Ex μ ((f * a + o) * (f * a + o)) = 2 * v) :
    t * k / (k + t * v) * (p * ∑ i, n2 μ (an μ i o F) - p^2 * n2 μ F) - k * ∑ i, n2 μ (an μ i (f * a - o) F) ≤
      t / 2 * EE μ (((∑ i, on i f) * (∑ i, on i f) - ∑ i, on i f * on i f) * (F * F)) := by
  set U : Finset (Fin n) := {i | i.val < m}
  have vU : ∀ b, Van μ U b F := fun b i hi j hj h => an_van μ h (hP i j h (by simp [U] at hi hj; omega)) b
  have vD : ∀ b, Van μ Uᶜ b F := fun b i hi j hj h => an_van μ h (hP i j h (by simp [U] at hi hj; omega)) b
  clear_value U
  have ne : ∀ {i j}, i ∈ U → j ∈ Uᶜ → i ≠ j := fun hi hj => ne_of_mem_of_not_mem hi (mem_compl.1 hj)
  set N : BC X → BC X → ℝ := fun b c => ∑ i ∈ U, ∑ j ∈ Uᶜ, n2 μ (an μ j c (an μ i b F)) with hN
  have h1 : 2 * N (f * a) (f * a) ≤ EE μ (((∑ i, on i f) * (∑ i, on i f) - ∑ i, on i f * on i f) * (F * F)) := by
    refine le_trans (b := EE μ ((2:ℝ) • ∑ i ∈ U, ∑ j ∈ Uᶜ, F * F * on i f * on j f)) ?_ (EE_mono μ fun x => ?_)
    --> ⊢ 2 * N (f * a) (f * a) ≤ (EE μ) (2 • ∑ i ∈ U, ∑ j ∈ Uᶜ, F * F * on i f * on j f)
    · simp only [map_smul, map_sum, smul_eq_mul, N]
      --> ⊢ 2 * ∑ i ∈ U, ∑ j ∈ Uᶜ, n2 μ (an μ j (f * a) (an μ i (f * a) F)) ≤ 2 * ∑ x ∈ U, ∑ x_1 ∈ Uᶜ, (EE μ) (F * F * on x f * on x_1 f)
      refine mul_le_mul_of_nonneg_left (sum_le_sum fun i hi => sum_le_sum fun j hj => ?_) zero_le_two
      --> i : Fin n;  hi : i ∈ U;  j : Fin n;  hj : j ∈ Uᶜ
      --> ⊢ n2 μ (an μ j (f * a) (an μ i (f * a) F)) ≤ (EE μ) (F * F * on i f * on j f)
      have := an_cs μ hf ha (i := j) (H := 1) (fun _ _ => rfl) (fun _ => zero_le_one) (an μ i (f * a) F)
      --> this : (EE μ) (an μ j (f * a) (an μ i (f * a) F) * an μ j (f * a) (an μ i (f * a) F) * 1) ≤ (EE μ) (an μ i (f * a) F * an μ i (f * a) F * on j f * 1)
      rw [mul_one, mul_one] at this
      --> this : (EE μ) (an μ j (f * a) (an μ i (f * a) F) * an μ j (f * a) (an μ i (f * a) F)) ≤ (EE μ) (an μ i (f * a) F * an μ i (f * a) F * on j f)
      exact this.trans (an_cs μ hf ha (ind_on (ne hi hj) f) (fun x => hf _) F)
    --> x : Fin n → X  ⊢ (2 • ∑ i ∈ U, ∑ j ∈ Uᶜ, F * F * on i f * on j f) x ≤ … x
    · simp only [BoundedContinuousFunction.coe_smul, BoundedContinuousFunction.coe_sum, Finset.sum_apply, BoundedContinuousFunction.mul_apply,
        BoundedContinuousFunction.sub_apply, on_ap, ← mul_sum, ← sum_mul, smul_eq_mul]
      --> ⊢ 2 * ((F x * F x * ∑ c ∈ U, f (x c)) * ∑ c ∈ Uᶜ, f (x c)) ≤ ((∑ c, f (x c)) * ∑ c, f (x c) - ∑ c, f (x c) * f (x c)) * (F x * F x)
      simp only [← sum_add_sum_compl U, ← sq]
      --> ⊢ 2 * ((F x ^ 2 * ∑ c ∈ U, f (x c)) * ∑ c ∈ Uᶜ, f (x c)) ≤ ((∑ c ∈ U, f (x c) + ∑ c ∈ Uᶜ, f (x c)) ^ 2 - (∑ i ∈ U, f (x i) ^ 2 + ∑ i ∈ Uᶜ, f (x i) ^ 2)) * F x ^ 2
      have := fun S : Finset (Fin n) => mul_le_mul_of_nonneg_right (sum_sq_le_sq_sum_of_nonneg (s := S) fun i _ => hf (x i)) (sq_nonneg (F x))
      --> this : ∀ (S : Finset (Fin n)), (∑ i ∈ S, f (x i) ^ 2) * F x ^ 2 ≤ (∑ i ∈ S, f (x i)) ^ 2 * F x ^ 2
      linarith [this U, this Uᶜ]
  generalize f * a = u at *
  --> u : BC X;  ha : (Ex μ) (u * a) = 1;  ev : (Ex μ) ((u + o) * (u + o)) = 2 * v
  --> h1 : 2 * N u u ≤ (EE μ) (((∑ i, on i f) * ∑ i, on i f - ∑ i, on i f * on i f) * (F * F))
  --> ⊢ … - k * ∑ i, n2 μ (an μ i (u - o) F) ≤ …
  have h2 : N (u - o) (u + o) ≤ 2 * v * ∑ i ∈ U, n2 μ (an μ i (u - o) F) := by
    rw [mul_sum, ← ev]; /-> ⊢ N (u - o) (u + o) ≤ ∑ i ∈ U, (Ex μ) ((u + o) * (u + o)) * n2 μ (an μ i (u - o) F) -/ exact sum_le_sum fun i hi => van_bd μ (van_an μ (vD _) (by simpa) _) (by linarith)
  have h3 : N (u + o) (u - o) ≤ 2 * v * ∑ i ∈ Uᶜ, n2 μ (an μ i (u - o) F) := by
    simp only [N]; rw [mul_sum, ← ev, sum_comm]; refine sum_le_sum fun j hj => ?_
    --> j : Fin n;  hj : j ∈ Uᶜ
    --> ⊢ ∑ x ∈ U, n2 μ (an μ j (u - o) (an μ x (u + o) F)) ≤ (Ex μ) ((u + o) * (u + o)) * n2 μ (an μ j (u - o) F)
    rw [sum_congr rfl fun i hi => by rw [← an_comm μ (ne hi hj)]]
    --> ⊢ ∑ i ∈ U, n2 μ (an μ i (u + o) (an μ j (u - o) F)) ≤ (Ex μ) ((u + o) * (u + o)) * n2 μ (an μ j (u - o) F)
    exact van_bd μ (van_an μ (vU _) (mem_compl.1 hj) _) (by linarith)
  have h4 : p * ∑ i, n2 μ (an μ i o F) - p^2 * n2 μ F ≤ N o o := by
    have := van_bd μ (S := U) (b := o) (G := hole μ Uᶜ o F) (fun i hi j hj h => by
      --> i : Fin n;  hi : i ∈ U;  j : Fin n;  hj : j ∈ U;  h : i ≠ j
      --> ⊢ an μ i o (an μ j o (hole μ Uᶜ o F)) = 0
      rw [an_hole μ (by simpa), an_hole μ (by simpa), vU o i hi j hj h]; simp [hole, tr, anL_eq]) (by linarith)
    --> this : ∑ j ∈ U, n2 μ (an μ j o (hole μ Uᶜ o F)) ≤ (Ex μ) (o * o) * n2 μ (hole μ Uᶜ o F)
    rw [sum_congr rfl fun i hi => by rw [an_hole μ (by simpa), hole_n2 μ (van_an μ (vD _) (by simpa) _)], hole_n2 μ (vD _), ep,
      ← mul_sum, sum_sub_distrib, ← mul_sum] at this
    --> this : p * (p * ∑ i ∈ U, n2 μ (an μ i o F) - ∑ x ∈ U, ∑ j ∈ Uᶜ, n2 μ (an μ j o (an μ x o F))) ≤ p * (p * (p * n2 μ F - ∑ j ∈ Uᶜ, n2 μ (an μ j o F)))
    have := le_of_mul_le_mul_left this hp
    --> this : p * ∑ i ∈ U, n2 μ (an μ i o F) - … ≤ p * …
    rw [← sum_add_sum_compl U]; simp only [N]; /-> ⊢ p * (∑ i ∈ U, n2 μ (an μ i o F) + ∑ i ∈ Uᶜ, n2 μ (an μ i o F)) - p ^ 2 * n2 μ F ≤ ∑ i ∈ U, ∑ j ∈ Uᶜ, n2 μ (an μ j o (an μ i o F)) -/ linarith
  have h5 : t * k / (k + t * v) * N o o ≤ t * N u u + k / (2 * v) * (N (u - o) (u + o) + N (u + o) (u - o)) := by
    simp only [N, mul_sum, ← sum_add_distrib]
    --> ⊢ ∑ x ∈ U, ∑ i ∈ Uᶜ, t * k / (k + t * v) * n2 μ (an μ i o (an μ x o F)) ≤ ∑ x ∈ U, ∑ x_1 ∈ Uᶜ, (t * n2 μ (an μ x_1 u (an μ x u F)) + k / (2 * v) * (n2 μ (an μ x_1 (u + o) (an μ x (u - o) F)) + n2 μ (an μ x_1 (u - o) (an μ x (u + o) F))))
    refine sum_le_sum fun i _ => sum_le_sum fun j _ => ?_
    --> i : Fin n;  x✝¹ : i ∈ U;  j : Fin n;  x✝ : j ∈ Uᶜ
    --> ⊢ t * k / (k + t * v) * n2 μ (an μ j o (an μ i o F)) ≤ t * n2 μ (an μ j u (an μ i u F)) + k / (2 * v) * (n2 μ (an μ j (u + o) (an μ i (u - o) F)) + n2 μ (an μ j (u - o) (an μ i (u + o) F)))
    have key : ∀ A B C D : BC (Fin n → X), C + D = (B - A) + (B - A) → t * k / (k + t * v) * n2 μ A ≤ t * n2 μ B + k / (2 * v) * (n2 μ C + n2 μ D) := by
      intro A B C D h
      --> A B C D : BC (Fin n → X);  h : C + D = B - A + (B - A)
      have := EE_mono μ (F := (t * k / (k + t * v)) • (A * A)) (G := t • (B * B) + (k / (2 * v)) • (C * C + D * D)) fun x => by
        --> x : Fin n → X
        --> ⊢ ((t * k / (k + t * v)) • (A * A)) x ≤ (t • (B * B) + (k / (2 * v)) • (C * C + D * D)) x
        have : C x + D x = (B x - A x) + (B x - A x) := congrArg (· x) h
        change _ * (A x * A x) ≤ t * (B x * B x) + _ * (C x * C x + D x * D x)
        --> ⊢ t * k / (k + t * v) * (A x * A x) ≤ t * (B x * B x) + k / (2 * v) * (C x * C x + D x * D x)
        rw [show A x = B x - (C x + D x) / 2 by linarith, ← sub_nonneg]
        --> ⊢ 0 ≤ … - t * k / (k + t * v) * ((B x - (C x + D x) / 2) * (B x - (C x + D x) / 2))
        have : 0 ≤ (t * v * B x + k * (C x + D x) / 2)^2 / (v * (k + t * v)) + k / (4 * v) * (C x - D x)^2 := by positivity
        refine this.trans_eq ?_; field_simp; /-> ⊢ (t * v * B x * 2 + k * (C x + D x)) ^ 2 * 4 + k * 2 ^ 2 * (k + t * v) * (C x - D x) ^ 2 = 4 * (2 * (k + t * v) * (t * v * B x ^ 2 * 2 + k * (C x ^ 2 + D x ^ 2)) - t * v * k * (B x * 2 - (C x + D x)) ^ 2) -/ ring
      --> this : (EE μ) ((t * k / (k + t * v)) • (A * A)) ≤ (EE μ) (t • (B * B) + (k / (2 * v)) • (C * C + D * D))
      simpa only [map_add, map_smul, smul_eq_mul, n2] using this
    apply key; simp only [anL_eq, map_add, map_sub, LinearMap.add_apply, LinearMap.sub_apply]; /-> ⊢ ((anL μ j) u) (((anL μ i) u) F) + ((anL μ j) o) (((anL μ i) u) F) - (((anL μ j) u) (((anL μ i) o) F) + ((anL μ j) o) (((anL μ i) o) F)) + (((anL μ j) u) (((anL μ i) u) F) - ((anL μ j) o) (((anL μ i) u) F) + (((anL μ j) u) (((anL μ i) o) F) - ((anL μ j) o) (((anL μ i) o) F))) = ((anL μ j) u) (((anL μ i) u) F) - ((anL μ j) o) (((anL μ i) o) F) + (((anL μ j) u) (((anL μ i) u) F) - ((anL μ j) o) (((anL μ i) o) F)) -/ abel
  have h6 := mul_le_mul_of_nonneg_left (add_le_add h2 h3) (show 0 ≤ k / (2 * v) by positivity)
  --> h6 : k / (2 * v) * (N (u - o) (u + o) + N (u + o) (u - o)) ≤ k / (2 * v) * (2 * v * ∑ i ∈ U, n2 μ (an μ i (u - o) F) + 2 * v * ∑ i ∈ Uᶜ, n2 μ (an μ i (u - o) F))
  rw [← mul_add, sum_add_sum_compl, ← mul_assoc, div_mul_cancel₀ _ (by positivity)] at h6
  --> h6 : k / (2 * v) * (N (u - o) (u + o) + N (u + o) (u - o)) ≤ k * ∑ i, n2 μ (an μ i (u - o) F)
  linarith [mul_le_mul_of_nonneg_left h4 (show 0 ≤ t * k / (k + t * v) by positivity), mul_le_mul_of_nonneg_left h1 ht.le]
end

def wt (x : Space) : ℝ := √((1 + ‖x‖) ^ (-4 : ℝ) / ∫ y : Space, (1 + ‖y‖) ^ (-4 : ℝ))
lemma wt_aux : 0 < ∫ y : Space, (1 + ‖y‖) ^ (-4 : ℝ) :=
  integral_pos_of_integrable_nonneg_nonzero (x := 0) (Continuous.rpow_const (by fun_prop) fun x => .inl (by positivity))
    (integrable_one_add_norm (by norm_num)) (fun x => by positivity) (by simp)
lemma wt_pos (x) : 0 < wt x := by have := wt_aux; unfold wt; /-> this : 0 < ∫ (y : Space), (1 + ‖y‖) ^ (-4)  ⊢ 0 < √((1 + ‖x‖) ^ (-4) / ∫ (y : Space), (1 + ‖y‖) ^ (-4)) -/ exact Real.sqrt_pos.2 (div_pos (by positivity) this)
@[fun_prop] lemma wt_cont : Continuous wt :=
  ((Continuous.rpow_const (by fun_prop) fun x => .inl (by positivity)).div_const _).sqrt
lemma wt_sq (x) : wt x ^ 2 = (1 + ‖x‖) ^ (-4 : ℝ) / ∫ y : Space, (1 + ‖y‖) ^ (-4 : ℝ) := Real.sq_sqrt (by positivity)
lemma wt_int : ∫ x, wt x ^ 2 = 1 := by simp only [wt_sq]; /-> ⊢ ∫ (x : Space), (1 + ‖x‖) ^ (-4) / ∫ (y : Space), (1 + ‖y‖) ^ (-4) = 1 -/ rw [integral_div, div_self wt_aux.ne']
lemma wt_tame : Tame fun x => (wt x)⁻¹ := by
  have t : Tame fun x : Space => ‖x‖ := by
    obtain ⟨-, h⟩ := (Tame.const 1).add (((Tame.coord 0).sq.add (Tame.coord 1).sq).add (Tame.coord 2).sq)
    --> h : ∀ a > 0, ∃ C, ∀ (x : Space), |(fun x => 1 + (x.ofLp 0 ^ 2 + x.ofLp 1 ^ 2 + x.ofLp 2 ^ 2)) x| ≤ C * rexp (a * ‖x‖ ^ 2)
    refine ⟨continuous_norm, fun a ha => (h a ha).imp fun C h x => le_trans ?_ ((le_abs_self _).trans (h x))⟩
    --> a : ℝ;  ha : a > 0;  C : ℝ
    --> h : ∀ (x : Space), |(fun x => 1 + (x.ofLp 0 ^ 2 + x.ofLp 1 ^ 2 + x.ofLp 2 ^ 2)) x| ≤ C * rexp (a * ‖x‖ ^ 2)
    --> x : Space  ⊢ |(fun x => ‖x‖) x| ≤ 1 + (x.ofLp 0 ^ 2 + x.ofLp 1 ^ 2 + x.ofLp 2 ^ 2)
    have := nsq x 0; simp at this ⊢; /-> this : ‖x‖ ^ 2 = x.ofLp 0 ^ 2 + x.ofLp 1 ^ 2 + x.ofLp 2 ^ 2  ⊢ ‖x‖ ≤ 1 + (x.ofLp 0 ^ 2 + x.ofLp 1 ^ 2 + x.ofLp 2 ^ 2) -/ nlinarith [sq_nonneg (‖x‖ - 1), norm_nonneg x]
  convert (Tame.const √(∫ y : Space, (1 + ‖y‖) ^ (-4 : ℝ))).mul ((Tame.const 1).add t).sq using 2 with x
  --> x : Space  ⊢ (wt x)⁻¹ = √(∫ (y : Space), (1 + ‖y‖) ^ (-4)) * (1 + ‖x‖) ^ 2
  rw [wt, Real.sqrt_div (by positivity), inv_div, div_eq_mul_inv, ← Real.sqrt_inv, Real.rpow_neg (by positivity), inv_inv]
  --> ⊢ √(∫ (y : Space), (1 + ‖y‖) ^ (-4)) * √((1 + ‖x‖) ^ 4) = √(∫ (y : Space), (1 + ‖y‖) ^ (-4)) * (1 + ‖x‖) ^ 2
  congr 1; rw [Real.sqrt_eq_iff_eq_sq (by positivity) (by positivity), ← pow_mul]; /-> ⊢ (1 + ‖x‖) ^ 4 = (1 + ‖x‖) ^ (2 * 2) -/ norm_cast
def mw : Measure Space := dm fun x => wt x ^ 2
instance : IsProbabilityMeasure mw := dm_prob (fun _ => sq_nonneg _) wt_int
def Dec.bc {f} (h : Dec f) : BC Space := .ofNormedAddCommGroup f h.1 _ h.bdd.choose_spec
@[simp] lemma Dec.bc_ap {f} (h : Dec f) (x) : h.bc x = f x := rfl
def tl (f : Sm) : BC Space := (wt_tame.dec f.dec).bc
lemma tl_ap (f x) : tl f x = (wt x)⁻¹ * f x := rfl
lemma mw_int (f : Space → ℝ) : ∫ x, f x ∂mw = ∫ x, wt x ^ 2 * f x := dm_int (by fun_prop) (fun _ => sq_nonneg _) f
lemma tl_ip (f g) : Ex mw (tl f * tl g) = ip f g := by
  rw [Ex_def, mw_int, ip_def]; congr 1; ext x; have := wt_pos x; simp [tl_ap]; /-> x : Space;  this : 0 < wt x  ⊢ wt x ^ 2 * ((wt x)⁻¹ * ↑f x * ((wt x)⁻¹ * ↑g x)) = ↑f x * ↑g x -/ field_simp
lemma tl_mul (f g : Sm) : f.dec.bc * tl g = tl (f.mul g) := by ext x; simp [tl_ap]; /-> x : Space  ⊢ ↑f x * ((wt x)⁻¹ * ↑g x) = (wt x)⁻¹ * (↑f x * ↑g x) -/ ring
section
variable {n : ℕ}
def WW (x : Fin n → Space) : ℝ := ∏ i, wt (x i)
lemma WW_pos (x : Fin n → Space) : 0 < WW x := prod_pos fun _ _ => wt_pos _
@[fun_prop] lemma WW_cont : Continuous (WW (n := n)) := by unfold WW; /-> ⊢ Continuous fun x => ∏ i, wt (x i) -/ fun_prop
lemma WW_up (x : Fin n → Space) (i y) : WW (Function.update x i y) = WW x / wt (x i) * wt y := by
  rw [WW, WW, ← prod_erase_mul _ _ (mem_univ i), ← prod_erase_mul univ _ (mem_univ i), mul_div_cancel_right₀ _ (wt_pos _).ne', Function.update_self]
  --> ⊢ (∏ x_1 ∈ univ.erase i, wt (Function.update x i y x_1)) * wt y = (∏ x_1 ∈ univ.erase i, wt (x x_1)) * wt y
  congr 1; /-> ⊢ ∏ x_1 ∈ univ.erase i, wt (Function.update x i y x_1) = ∏ x_1 ∈ univ.erase i, wt (x x_1) -/ exact prod_congr rfl fun j h => by simp [ne_of_mem_erase h]
def HI {Y} [MeasureSpace Y] (f : Y → ℝ) (r : ℝ) : Prop := Integrable f ∧ ∫ x, f x = r
lemma EE_mw (F : BC (Fin n → Space)) {G} (h : ∀ x, WW x ^ 2 * F x = G x) : HI G (EE mw F) := by
  have I := F.integrable (Measure.pi fun _ => mw)
  --> I : Integrable (⇑F) (Measure.pi fun x => mw)
  have e := dm_pi (p := fun x => wt x ^ 2) (by fun_prop) (fun _ => sq_nonneg _) wt_int n
  --> e : (Measure.pi fun x => dm fun x => wt x ^ 2) = dm fun x => ∏ i, wt (x i) ^ 2
  rw [mw, e, dm_intg (by fun_prop) fun _ => by positivity] at I
  --> I : Integrable (fun x => (∏ i, wt (x i) ^ 2) * F x) volume
  rw [Ex_def, mw, e, dm_int (by fun_prop) fun _ => by positivity]
  --> ⊢ HI G (∫ (x : Fin n → Space), (∏ i, wt (x i) ^ 2) * F x)
  simp only [prod_pow, ← WW.eq_1, h] at I ⊢; /-> I : Integrable (fun x => G x) volume  ⊢ HI G (∫ (x : Fin n → Space), G x) -/ exact ⟨I, rfl⟩
structure St (n m : ℕ) where
  f : (Fin n → Space) → ℝ
  sm : ContDiff ℝ (⊤ : ℕ∞) f
  cs : HasCompactSupport f
  pa : Pauli m f
  nm : ∫ x, f x ^ 2 = 1
variable {m : ℕ} (P : St n m)
def bcs {G : (Fin n → Space) → ℝ} (h : Continuous G) (c : HasCompactSupport G) (k : ℕ) : BC (Fin n → Space) :=
  ofCompactSupport (fun x => (WW x ^ k)⁻¹ * G x) (((WW_cont.pow k).inv₀ fun x => (pow_pos (WW_pos x) k).ne').mul h) c.mul_left
lemma bcs_ap {G : (Fin n → Space) → ℝ} (h c k x) : bcs (G := G) h c k x = (WW x ^ k)⁻¹ * G x := rfl
lemma slice_int {G : (Fin n → Space) → ℝ} (h : Continuous G) (c : HasCompactSupport G) (i) :
    HI (fun x : Fin n → Space => wt (x i) ^ 2 * ∫ y, G (Function.update x i y)) (∫ x, G x) := by
  rw [(EE_mw (bcs h c 2) (G := G) fun x => by have := WW_pos x; rw [bcs_ap]; field_simp).2, ← EE_av mw i]
  --> ⊢ HI (fun x => wt (x i) ^ 2 * ∫ (y : Space), G (Function.update x i y)) ((EE mw) (av mw i (bcs h c 2)))
  refine EE_mw _ fun x => ?_
  --> x : Fin n → Space
  --> ⊢ WW x ^ 2 * (av mw i (bcs h c 2)) x = wt (x i) ^ 2 * ∫ (y : Space), G (Function.update x i y)
  rw [av_ap, mw_int, ← integral_const_mul, ← integral_const_mul]; congr 1; ext y
  --> y : Space
  --> ⊢ WW x ^ 2 * (wt y ^ 2 * (bcs h c 2) (Function.update x i y)) = wt (x i) ^ 2 * G (Function.update x i y)
  have := WW_pos x; have := wt_pos y; have := wt_pos (x i); rw [bcs_ap, WW_up]; /-> this✝¹ : 0 < WW x;  this✝ : 0 < wt y;  this : 0 < wt (x i)  ⊢ WW x ^ 2 * (wt y ^ 2 * (((WW x / wt (x i) * wt y) ^ 2)⁻¹ * G (Function.update x i y))) = … -/ field_simp
def St.F := bcs P.sm.continuous P.cs 1
lemma St.F_ap (x) : P.F x = (WW x)⁻¹ * P.f x := by rw [St.F, bcs_ap, pow_one]
lemma St.hP (i j : Fin n) (h : i ≠ j) (s : i.val < m ↔ j.val < m) (x) : P.F (x ∘ Equiv.swap i j) = -P.F x := by
  rw [P.F_ap, P.F_ap, P.pa i j h s, show WW (x ∘ Equiv.swap i j) = WW x from Equiv.prod_comp _ fun i => wt (x i), mul_neg]
def St.sl (i : Fin n) (x : Fin n → Space) : Sm := .ofCS (fun y => P.f (Function.update x i y))
  (P.sm.comp (contDiff_update _ x i)) (P.cs.comp_isClosedEmbedding (isClosedEmbedding_update x i))
lemma St.sl_fn (i x) : (P.sl i x).fn = fun y => P.f (Function.update x i y) := rfl
def Av (q : Sm → ℝ) (r : ℝ) : Prop := HI (fun x : Fin n → Space => ∑ i, wt (x i) ^ 2 * q (P.sl i x)) r
section
variable {Y : Type} [MeasureSpace Y] {f g : Y → ℝ} {r s : ℝ}
lemma HI.add (h : HI f r) (k : HI g s) : HI (fun x => f x + g x) (r + s) := ⟨h.1.add k.1, by rw [integral_add h.1 k.1, h.2, k.2]⟩
lemma HI.smul (h : HI f r) (c : ℝ) : HI (fun x => c * f x) (c * r) := ⟨h.1.const_mul c, by rw [integral_const_mul, h.2]⟩
lemma HI.congr (h : HI f r) (e : ∀ x, f x = g x) (k : r = s) : HI g s := by rwa [← funext e, ← k]
lemma HI.sum {ι} (S : Finset ι) {f : ι → Y → ℝ} {r : ι → ℝ} (h : ∀ i ∈ S, HI (f i) (r i)) :
    HI (fun x => ∑ i ∈ S, f i x) (∑ i ∈ S, r i) :=
  ⟨integrable_finsetSum _ fun i hi => (h i hi).1, by rw [integral_finsetSum _ fun i hi => (h i hi).1]; exact sum_congr rfl fun i hi => (h i hi).2⟩
end
variable {P} in
lemma Av.add {q q' r r'} (h : Av P q r) (k : Av P q' r') : Av P (fun f => q f + q' f) (r + r') :=
  (HI.add h k).congr (fun x => by simp only [mul_add, sum_add_distrib]) rfl
variable {P} in
lemma Av.smul {q r} (h : Av P q r) (c : ℝ) : Av P (fun f => c * q f) (c * r) :=
  (HI.smul h c).congr (fun x => by simp only [mul_sum, mul_left_comm c]) rfl
variable {P} in
lemma Av.sub {q q' r r'} (h : Av P q r) (k : Av P q' r') : Av P (fun f => q f - q' f) (r - r') := by
  simpa [sub_eq_add_neg] using h.add (k.smul (-1))
lemma St.av_ip (b c : Sm) : Av P (fun f => ip b f * ip c f) (∑ i, EE mw (an mw i (tl b) P.F * an mw i (tl c) P.F)) := by
  refine HI.sum _ fun i _ => EE_mw _ fun x => ?_
  --> i : Fin n;  x✝ : i ∈ univ;  x : Fin n → Space
  --> ⊢ WW x ^ 2 * … x = wt (x i) ^ 2 * (fun f => (ip b) f * (ip c) f) (P.sl i x)
  have : ∀ b, WW x * an mw i (tl b) P.F x = wt (x i) * ip b (P.sl i x) := fun b => by
    --> ⊢ WW x * (an mw i (tl b) P.F) x = wt (x i) * (ip b) (P.sl i x)
    rw [an, av_ap, mw_int, ip_def, ← integral_const_mul, ← integral_const_mul]; congr 1; ext y
    --> y : Space
    --> ⊢ WW x * (wt y ^ 2 * (on i (tl b) * P.F) (Function.update x i y)) = wt (x i) * (↑b y * ↑(P.sl i x) y)
    have := WW_pos x; have := wt_pos y; have := wt_pos (x i); simp [P.F_ap, WW_up, tl_ap, P.sl_fn]; /-> this✝¹ : 0 < WW x;  this✝ : 0 < wt y;  this : 0 < wt (x i)  ⊢ WW x * (wt y ^ 2 * ((wt y)⁻¹ * ↑b y * ((wt y)⁻¹ * (wt (x i) / WW x) * P.f (Function.update x i y)))) = wt (x i) * (↑b y * P.f (Function.update x i y)) -/ field_simp
  rw [BoundedContinuousFunction.mul_apply]; /-> ⊢ WW x ^ 2 * ((an mw i (tl b) P.F) x * (an mw i (tl c) P.F) x) = … -/ linear_combination congrArg₂ (· * ·) (this b) (this c)
lemma St.ee (G : BC (Fin n → Space)) {W : (Fin n → Space) → ℝ} (h : ∀ x, G x = W x * P.F x ^ 2) : HI (fun x => W x * P.f x ^ 2) (EE mw G) :=
  EE_mw G fun x => by have := WW_pos x; rw [h, P.F_ap]; /-> this : 0 < WW x  ⊢ WW x ^ 2 * (W x * ((WW x)⁻¹ * P.f x) ^ 2) = W x * P.f x ^ 2 -/ field_simp
lemma St.one : HI (fun x => P.f x ^ 2) 1 ∧ EE mw (P.F * P.F) = 1 := by
  have := P.ee (P.F * P.F) (W := fun _ => 1) fun x => by simp [sq]
  --> this : HI (fun x => 1 * P.f x ^ 2) ((EE mw) (P.F * P.F))
  simp only [one_mul] at this; /-> this : HI (fun x => P.f x ^ 2) ((EE mw) (P.F * P.F)) -/ exact ⟨⟨this.1, P.nm⟩, this.2.symm.trans P.nm⟩
def LB (m : ℕ) (W : (Fin n → Space) → ℝ) (q : Sm → ℝ) : Prop :=
  ∀ P : St n m, ∃ r s, Av P q r ∧ HI (fun x => W x * P.f x ^ 2) s ∧ r ≤ s
variable {W W' : (Fin n → Space) → ℝ} {q q' : Sm → ℝ}
lemma LB.add (h : LB m W q) (k : LB m W' q') : LB m (fun x => W x + W' x) fun f => q f + q' f := fun P => by
  --> ⊢ ∃ r s, Av P (fun f => q f + q' f) r ∧ HI (fun x => (fun x => W x + W' x) x * P.f x ^ 2) s ∧ r ≤ s
  obtain ⟨r, s, a, b, c⟩ := h P; obtain ⟨r', s', a', b', c'⟩ := k P
  --> r s : ℝ;  a : Av P q r;  b : HI (fun x => W x * P.f x ^ 2) s;  c : r ≤ s;  r' s' : ℝ;  a' : Av P q' r'
  --> b' : HI (fun x => W' x * P.f x ^ 2) s';  c' : r' ≤ s'
  exact ⟨_, _, a.add a', (b.add b').congr (fun x => by ring) rfl, add_le_add c c'⟩
lemma LB.smul (h : LB m W q) {t : ℝ} (ht : 0 ≤ t) : LB m (fun x => t * W x) fun f => t * q f := fun P => by
  --> ⊢ ∃ r s, Av P (fun f => t * q f) r ∧ HI (fun x => (fun x => t * W x) x * P.f x ^ 2) s ∧ r ≤ s
  obtain ⟨r, s, a, b, c⟩ := h P
  --> r s : ℝ;  a : Av P q r;  b : HI (fun x => W x * P.f x ^ 2) s;  c : r ≤ s
  exact ⟨_, _, a.smul t, (b.smul t).congr (fun x => by ring) rfl, mul_le_mul_of_nonneg_left c ht⟩
lemma LB.sum {ι} (S : Finset ι) {W : ι → (Fin n → Space) → ℝ} {q : ι → Sm → ℝ} (h : ∀ i ∈ S, LB m (W i) (q i)) :
    LB m (fun x => ∑ i ∈ S, W i x) fun f => ∑ i ∈ S, q i f := by
  classical
  induction S using Finset.induction with
  --> h : ∀ i ∈ ∅, LB m (W i) (q i)  ⊢ LB m (fun x => ∑ i ∈ ∅, W i x) fun f => ∑ i ∈ ∅, q i f
  | empty => exact fun P => ⟨0, 0, by simp [Av, HI]⟩
  --> a : ι;  s : Finset ι;  ha : a ∉ s
  --> ih : (∀ i ∈ s, LB m (W i) (q i)) → LB m (fun x => ∑ i ∈ s, W i x) fun f => ∑ i ∈ s, q i f
  --> h : ∀ i ∈ insert a s, LB m (W i) (q i)
  --> ⊢ LB m (fun x => ∑ i ∈ insert a s, W i x) fun f => ∑ i ∈ insert a s, q i f
  | insert a s ha ih => simpa only [sum_insert ha] using (h a (by simp)).add (ih fun i hi => h i (by simp [hi]))
lemma LB.loc {U : Space → ℝ} (h : Continuous U) : LB m (fun x : Fin n → Space => ∑ i, U (x i)) fun f => ∫ y, U y * (f y * f y) := fun P => by
  --> ⊢ ∃ r s, Av P (fun f => ∫ (y : Space), U y * (↑f y * ↑f y)) r ∧ HI (fun x => (fun x => ∑ i, U (x i)) x * P.f x ^ 2) s ∧ r ≤ s
  have c : ∀ i, Continuous fun x : Fin n → Space => U (x i) * (P.f x * P.f x) := fun i => by have := P.sm.continuous; /-> i : Fin n;  this : Continuous P.f  ⊢ Continuous fun x => U (x i) * (P.f x * P.f x) -/ fun_prop
  have s : ∀ i, HasCompactSupport fun x : Fin n → Space => U (x i) * (P.f x * P.f x) := fun i => P.cs.mul_left.mul_left
  exact ⟨_, _, HI.sum _ fun i _ => (slice_int (c i) (s i) i).congr (fun x => by simp [P.sl_fn]) rfl,
    (HI.sum univ fun i _ => ⟨(c i).integrable_of_hasCompactSupport (s i), rfl⟩).congr (fun x => by simp only [sum_mul, sq]) rfl, le_rfl⟩
lemma LB.pauli (b : Sm) : LB m (fun _ : Fin n → Space => 2 * ip b b) fun f => ip b f * ip b f := fun P =>
  ⟨_, _, P.av_ip b b, P.one.1.smul _, by simpa only [tl_ip, P.one.2] using pauli_bd mw P.hP (tl b)⟩
lemma LB.triple (u o c : Sm) (a : ℝ) : LB m (fun x : Fin n → Space => (∑ i, u (x i) - a)^2) fun f =>
    2 * (ip (u.mul c) f * ip o f) - 2 * (ip (u.mul o) f * ip c f) - (ip o o + ip c c) * (ip o f * ip o f + ip c f * ip c f) := fun P => by
  --> ⊢ ∃ r s, Av P (fun f => 2 * ((ip (u.mul c)) f * (ip o) f) - 2 * ((ip (u.mul o)) f * (ip c) f) - ((ip o) o + (ip c) c) * ((ip o) f * (ip o) f + (ip c) f * (ip c) f)) r ∧ HI (fun x => (fun x => (∑ i, ↑u (x i) - a) ^ 2) x * P.f x ^ 2) s ∧ r ≤ s
  have := Q.triple mw P.hP u.dec.bc (tl o) (tl c) a
  --> this : 2 * ∑ i, (EE mw) (an mw i (⋯.bc * tl c) P.F * an mw i (tl o) P.F) - 2 * ∑ i, (EE mw) (an mw i (⋯.bc * tl o) P.F * an mw i (tl c) P.F) - ((Ex mw) (tl o * tl o) + (Ex mw) (tl c * tl c)) * (∑ i, (EE mw) (an mw i (tl o) P.F * an mw i (tl o) P.F) + ∑ i, (EE mw) (an mw i (tl c) P.F * an mw i (tl c) P.F)) ≤ (EE mw) ((∑ j, on j ⋯.bc * P.F - a • P.F) * (∑ j, on j ⋯.bc * P.F - a • P.F))
  simp only [tl_mul, tl_ip] at this
  --> this : 2 * ∑ x, (EE mw) (an mw x (tl (u.mul c)) P.F * an mw x (tl o) P.F) - 2 * ∑ x, (EE mw) (an mw x (tl (u.mul o)) P.F * an mw x (tl c) P.F) - ((ip o) o + (ip c) c) * (∑ x, (EE mw) (an mw x (tl o) P.F * an mw x (tl o) P.F) + ∑ x, (EE mw) (an mw x (tl c) P.F * an mw x (tl c) P.F)) ≤ …
  exact ⟨_, _, (((P.av_ip _ _).smul 2).sub ((P.av_ip _ _).smul 2)).sub (((P.av_ip _ _).add (P.av_ip _ _)).smul _),
    P.ee _ fun x => by simp [← sum_mul]; ring, this⟩
lemma LB.proute {u a : Sm} (hu : ∀ x, 0 ≤ u x) (ha : ip (u.mul a) a = 1) (o : Sm) {t k p v : ℝ} (ht : 0 < t) (hk : 0 < k)
    (hp : 0 < p) (hv : 0 < v) (ep : ip o o = p) (ev : ip (u.mul a + o) (u.mul a + o) = 2 * v) :
    LB m (fun x : Fin n → Space => t / 2 * ((∑ i, u (x i))^2 - ∑ i, u (x i)^2) + t * k / (k + t * v) * p^2) fun f =>
      t * k / (k + t * v) * p * (ip o f * ip o f) - k * (ip (u.mul a - o) f * ip (u.mul a - o) f) := fun P => by
  --> ⊢ ∃ r s, Av P (fun f => t * k / (k + t * v) * p * ((ip o) f * (ip o) f) - k * ((ip (u.mul a - o)) f * (ip (u.mul a - o)) f)) r ∧ HI (fun x => (fun x => t / 2 * ((∑ i, ↑u (x i)) ^ 2 - ∑ i, ↑u (x i) ^ 2) + t * k / (k + t * v) * p ^ 2) x * P.f x ^ 2) s ∧ r ≤ s
  have e1 : ∀ a b, tl a + tl b = tl (a + b) := fun a b => by ext x; /-> ha : (ip (u.mul a✝)) a✝ = 1;  ev : (ip (u.mul a✝ + o)) (u.mul a✝ + o) = 2 * v;  b : Sm;  x : Space  ⊢ (tl a + tl b) x = (tl (a + b)) x -/ simp [tl_ap, mul_add]
  have e2 : ∀ a b, tl a - tl b = tl (a - b) := fun a b => by ext x; /-> ha : (ip (u.mul a✝)) a✝ = 1;  ev : (ip (u.mul a✝ + o)) (u.mul a✝ + o) = 2 * v;  b : Sm;  x : Space  ⊢ (tl a - tl b) x = (tl (a - b)) x -/ simp [tl_ap, mul_sub]
  have := Q.proute mw P.hP (f := u.dec.bc) (a := tl a) hu (by rwa [tl_mul, tl_ip]) (tl o) ht hk hp hv (by rwa [tl_ip]) (by rwa [tl_mul, e1, tl_ip])
  --> this : t * k / (k + t * v) * (p * ∑ i, n2 mw (an mw i (tl o) P.F) - p ^ 2 * n2 mw P.F) - k * ∑ i, n2 mw (an mw i (⋯.bc * tl a - tl o) P.F) ≤ t / 2 * (EE mw) (((∑ i, on i ⋯.bc) * ∑ i, on i ⋯.bc - ∑ i, on i ⋯.bc * on i ⋯.bc) * (P.F * P.F))
  simp only [tl_mul, e2, n2, P.one.2] at this
  --> this : t * k / (k + t * v) * (p * ∑ i, (EE mw) (an mw i (tl o) P.F * an mw i (tl o) P.F) - p ^ 2 * 1) - k * ∑ i, (EE mw) (an mw i (tl (u.mul a - o)) P.F * an mw i (tl (u.mul a - o)) P.F) ≤ …
  refine ⟨_, _, ((P.av_ip _ _).smul _).sub ((P.av_ip _ _).smul k), (((P.ee
    (((∑ i, on i u.dec.bc) * (∑ i, on i u.dec.bc) - ∑ i, on i u.dec.bc * on i u.dec.bc) * (P.F * P.F))
    (W := fun x => (∑ i, u (x i))^2 - ∑ i, u (x i)^2) fun x => by simp [sq]).smul (t / 2)).add
    (P.one.1.smul (t * k / (k + t * v) * p^2))).congr (fun x => by ring) rfl, by linarith⟩
lemma St.av_kin : ∃ r, Av P (fun f => kin f f) r ∧ HI (kinetic (fun _ => 1) P.f) r := by
  set G := fun (i : Fin n) (k : Fin 3) x => fderiv ℝ P.f x (Pi.single i (EuclideanSpace.single k 1))
  have c : ∀ i k, Continuous fun x => G i k x * G i k x := fun i k =>
    have : Continuous (G i k) := (P.sm.continuous_fderiv (by simp)).clm_apply continuous_const
    this.mul this
  have s : ∀ i k, HasCompactSupport fun x => G i k x * G i k x := fun i k => (P.cs.fderiv_apply ℝ _).mul_left
  have e : ∀ i k x y, pd k (P.sl i x) y = G i k (Function.update x i y) := fun i k x y => by
    --> i : Fin n;  k : Fin 3;  x : Fin n → Space;  y : Space
    --> ⊢ pd k (↑(P.sl i x)) y = G i k (Function.update x i y)
    have := (((P.sm.differentiable (by simp)) _).hasFDerivAt.comp y (hasFDerivAt_update (𝕜 := ℝ) x (i := i) y)).fderiv
    --> this : fderiv ℝ (P.f ∘ Function.update x i) y = fderiv ℝ P.f (Function.update x i y) ∘SL ContinuousLinearMap.pi (Pi.single i (ContinuousLinearMap.id ℝ Space))
    rw [pd, P.sl_fn]; erw [this]; simp only [G, ContinuousLinearMap.comp_apply]; congr 1
    --> ⊢ (ContinuousLinearMap.pi (Pi.single i (ContinuousLinearMap.id ℝ Space))) (EuclideanSpace.single k 1) = Pi.single i (EuclideanSpace.single k 1)
    ext1 j; /-> j : Fin n  ⊢ … (EuclideanSpace.single k 1) j = Pi.single i (EuclideanSpace.single k 1) j -/ rcases eq_or_ne j i with rfl | h <;> simp [*]
  refine ⟨_, HI.sum _ fun i _ => ((HI.sum univ fun k _ => slice_int (c i k) (s i k) i).smul (1/2)).congr (fun x => ?_) rfl,
    HI.sum _ fun i _ => ((HI.sum univ fun k _ => ⟨(c i k).integrable_of_hasCompactSupport (s i k), rfl⟩).smul (1/2)).congr (fun x => ?_) rfl⟩
  --> i : Fin n;  x✝ : i ∈ univ;  x : Fin n → Space
  --> ⊢ 1 / 2 * ∑ i_1, wt (x i) ^ 2 * ∫ (y : Space), G i i_1 (Function.update x i y) * G i i_1 (Function.update x i y) = wt (x i) ^ 2 * (fun f => (kin f) f) (P.sl i x)
  · simp only [kin_def, e, Fin.sum_univ_three]; ring
  --> i : Fin n;  x✝ : i ∈ univ;  x : Fin n → Space
  --> ⊢ 1 / 2 * ∑ i_1, G i i_1 x * G i i_1 x = ∑ k, (fderiv ℝ P.f x) (Pi.single i (EuclideanSpace.single k 1)) ^ 2 / (2 * (fun x => 1) i)
  · simp only [G, Fin.sum_univ_three]; ring
lemma St.lower {V : (Fin n → Space) → ℝ} {E : ℝ} (hE : E ≤ 0) (W : ℕ → (Fin n → Space) → ℝ)
    (h : ∀ j, ∃ q, LB m (W j) q ∧ ∀ f, 0 ≤ kin f f + q f) (mo : ∀ j x, W j x ≤ W 0 x)
    (lim : ∀ᵐ x, ∃ w, Tendsto (W · x) atTop (𝓝 w) ∧ w + E ≤ V x) :
    E ≤ ∫ x, (kinetic (fun _ => 1) P.f x + V x * P.f x ^ 2) := by
  by_cases I : Integrable fun x => kinetic (fun _ => 1) P.f x + V x * P.f x ^ 2
  swap; /-> I : ¬Integrable (fun x => kinetic (fun x => 1) P.f x + V x * P.f x ^ 2) volume -/ rwa [integral_undef I]
  --> I : Integrable (fun x => kinetic (fun x => 1) P.f x + V x * P.f x ^ 2) volume
  obtain ⟨t, a, b⟩ := P.av_kin
  --> t : ℝ;  a : Av P (fun f => (kin f) f) t;  b : HI (kinetic (fun x => 1) P.f) t
  set K := kinetic (fun _ => 1) P.f
  --> ⊢ E ≤ ∫ (x : Fin n → Space), K x + V x * P.f x ^ 2
  have J : ∀ j, ∃ s, HI (fun x => K x + (W j x + E) * P.f x ^ 2) s ∧ E ≤ s := fun j => by
    --> j : ℕ  ⊢ ∃ s, HI (fun x => K x + (W j x + E) * P.f x ^ 2) s ∧ E ≤ s
    obtain ⟨q, l, p⟩ := h j; obtain ⟨r, s, c, d, e⟩ := l P
    --> q : Sm → ℝ;  l : LB m (W j) q;  p : ∀ (f : Sm), 0 ≤ (kin f) f + q f;  r s : ℝ;  c : Av P q r
    --> d : HI (fun x => W j x * P.f x ^ 2) s;  e : r ≤ s
    refine ⟨_, (b.add (d.add (P.one.1.smul E))).congr (fun x => by ring) rfl, ?_⟩
    --> ⊢ E ≤ t + (s + E * 1)
    have : 0 ≤ t + r := (a.add c).2 ▸ integral_nonneg fun x => sum_nonneg fun i _ => mul_nonneg (sq_nonneg _) (p _)
    linarith
  choose s J hs using J
  --> s : ℕ → ℝ;  J : ∀ (j : ℕ), HI (fun x => K x + (W j x + E) * P.f x ^ 2) (s j);  hs : ∀ (j : ℕ), E ≤ s j
  refine ge_of_tendsto' (tendsto_integral_of_dominated_convergence (F := fun j x => max (K x + V x * P.f x ^ 2) (K x + (W j x + E) * P.f x ^ 2))
    _ (fun j => (I.sup (J j).1).1) (I.abs.add (J 0).1.abs) (fun j => .of_forall fun x => ?_) (lim.mono fun x ⟨w, t, l⟩ => ?_))
    fun j => ((hs j).trans (J j).2.ge).trans (integral_mono (J j).1 (I.sup (J j).1) fun x => le_max_right _ _)
  --> j : ℕ;  x : Fin n → Space
  --> ⊢ ‖max (K x + V x * P.f x ^ 2) (K x + (W j x + E) * P.f x ^ 2)‖ ≤ ((fun a => |K a + V a * P.f a ^ 2|) + fun a => |K a + (W 0 a + E) * P.f a ^ 2|) x
  · have : K x + (W j x + E) * P.f x ^ 2 ≤ K x + (W 0 x + E) * P.f x ^ 2 := by gcongr; /-> ⊢ W j x ≤ W 0 x -/ exact mo j x
    have k : ∀ a b c : ℝ, b ≤ c → |max a b| ≤ |a| + |c| := by grind
    exact k _ _ _ this
  --> a : Av P (fun f => (kin f) f) t✝;  b : HI K t✝;  x : Fin n → Space
  --> x✝ : ∃ w, Tendsto (fun x_1 => W x_1 x) atTop (𝓝 w) ∧ w + E ≤ V x;  w : ℝ
  --> t : Tendsto (fun x_1 => W x_1 x) atTop (𝓝 w);  l : w + E ≤ V x
  --> ⊢ Tendsto (fun n_1 => max (K x + V x * P.f x ^ 2) (K x + (W n_1 x + E) * P.f x ^ 2)) atTop (𝓝 (K x + V x * P.f x ^ 2))
  · have := (tendsto_const_nhds (x := K x + V x * P.f x ^ 2)).max (((t.add_const E).mul_const (P.f x ^ 2)).const_add (K x))
    --> this : Tendsto (fun b => max (K x + V x * P.f x ^ 2) (K x + (W b x + E) * P.f x ^ 2)) atTop (𝓝 (max (K x + V x * P.f x ^ 2) (K x + (w + E) * P.f x ^ 2)))
    rwa [max_eq_left (by gcongr)] at this
end
end

/-! ## The uncertainty inequality -/
section
section
variable {X : Type} [MetricSpace X] [SecondCountableTopology X] [MeasurableSpace X] [BorelSpace X]
  (μ : Measure X) [IsProbabilityMeasure μ] {n : ℕ}
def gg (F : BC (Fin n → X)) (o c : ℕ → BC X) (r : ℕ) (i : Fin n) := ∑ l ∈ range r, (tr μ F i (o l) (c l) - tr μ F i (c l) (o l))
def TT (g : Fin n → BC (Fin n → X)) : ℝ := n2 μ (∑ i, g i) - ∑ i, n2 μ (g i)
def IP : BC (Fin n → X) →ₗ[ℝ] BC (Fin n → X) →ₗ[ℝ] ℝ := (LinearMap.mul ℝ _).compr₂ (EE μ)
lemma IP_eq (F G : BC (Fin n → X)) : EE μ (F * G) = IP μ F G := rfl
lemma TT_eq (g : Fin n → BC (Fin n → X)) : TT μ g = ∑ i, ∑ j ∈ univ.erase i, IP μ (g i) (g j) := by
  simp only [TT, n2, sum_mul_sum, map_sum, sum_erase_eq_sub (mem_univ _), sum_sub_distrib, IP_eq]
variable {F : BC (Fin n → X)} {m : ℕ}
  (hP : ∀ i j : Fin n, i ≠ j → (i.val < m ↔ j.val < m) → ∀ x, F (x ∘ Equiv.swap i j) = -F x)
include hP
lemma level (o c : ℕ → BC X) (l) {x y w : ℝ} (h0 : 0 ≤ w) (h1 : w * x * y = 1) (h2 : w * y = 2 + 2 * w * x) :
    TT μ (gg μ F o c (l + 1)) ≤ (1 + 2 * w) * TT μ (gg μ F o c l) + w * (∑ i, n2 μ (y • tr μ F i (o l) (c l) - gg μ F o c l i) +
      ∑ i, n2 μ (x • (tr μ F i (c l) (o l) - tr μ F i (o l) (c l)) - gg μ F o c l i)) := by
  obtain ⟨A, hA⟩ : ∃ A : Fin n → _, ∀ i, y • tr μ F i (o l) (c l) - gg μ F o c l i = A i := ⟨_, fun _ => rfl⟩
  --> A : Fin n → BC (Fin n → X);  hA : ∀ (i : Fin n), y • tr μ F i (o l) (c l) - gg μ F o c l i = A i
  obtain ⟨B, hB⟩ : ∃ B : Fin n → _, ∀ i, x • (tr μ F i (c l) (o l) - tr μ F i (o l) (c l)) - gg μ F o c l i = B i := ⟨_, fun _ => rfl⟩
  --> B : Fin n → BC (Fin n → X)
  --> hB : ∀ (i : Fin n), x • (tr μ F i (c l) (o l) - tr μ F i (o l) (c l)) - gg μ F o c l i = B i
  simp only [hA, hB]
  --> ⊢ TT μ (gg μ F o c (l + 1)) ≤ (1 + 2 * w) * TT μ (gg μ F o c l) + w * (∑ x, n2 μ (A x) + ∑ x, n2 μ (B x))
  have key : TT μ (gg μ F o c (l + 1)) + w * (TT μ (fun i => if i.val < m then A i else B i) + TT μ fun i => if i.val < m then B i else A i) ≤
      (1 + 2 * w) * TT μ (gg μ F o c l) := by
    simp only [TT_eq, mul_sum, ← sum_add_distrib]; refine sum_le_sum fun i _ => sum_le_sum fun j h => ?_
    --> i : Fin n;  x✝ : i ∈ univ;  j : Fin n;  h : j ∈ univ.erase i
    --> ⊢ ((IP μ) (gg μ F o c (l + 1) i)) (gg μ F o c (l + 1) j) + w * (((IP μ) (if ↑i < m then A i else B i)) (if ↑j < m then A j else B j) + ((IP μ) (if ↑i < m then B i else A i)) (if ↑j < m then B j else A j)) ≤ (1 + 2 * w) * ((IP μ) (gg μ F o c l i)) (gg μ F o c l j)
    replace h := (ne_of_mem_erase h).symm
    --> h : i ≠ j
    have cm : ∀ a b : BC (Fin n → X), IP μ a b = IP μ b a := fun a b => congrArg (EE μ) (mul_comm a b)
    have t2 := fun {i j : Fin n} (h : i ≠ j) => tr_two μ F h; simp only [IP_eq] at t2
    --> t2 : ∀ {i j : Fin n}, i ≠ j → ∀ (c b e d : BC X), ((IP μ) (tr μ F i c b)) (tr μ F j e d) = ((IP μ) (an μ i b (an μ j e F))) (an μ i c (an μ j d F))
    have sk : ∀ {i j : Fin n}, i ≠ j → IP μ (tr μ F i (c l) (o l)) (gg μ F o c l j) = -IP μ (tr μ F i (o l) (c l)) (gg μ F o c l j) := fun {i j} h => by
      --> x✝ : i✝ ∈ univ;  h✝ : i✝ ≠ j✝
      --> ⊢ ((IP μ) (tr μ F i (c l) (o l))) (gg μ F o c l j) = -((IP μ) (tr μ F i (o l) (c l))) (gg μ F o c l j)
      simp only [gg, map_sum, ← sum_neg_distrib]; refine sum_congr rfl fun k _ => ?_
      --> k : ℕ;  x✝ : k ∈ range l
      --> ⊢ ((IP μ) (tr μ F i (c l) (o l))) (tr μ F j (o k) (c k) - tr μ F j (c k) (o k)) = -((IP μ) (tr μ F i (o l) (c l))) (tr μ F j (o k) (c k) - tr μ F j (c k) (o k))
      simp only [map_sub, t2 h, neg_sub, cm (an μ i (c l) _) (an μ i (o l) _)]
    have s2 := sk h.symm; simp only [cm _ (gg μ F o c l i)] at s2
    --> s2 : ((IP μ) (gg μ F o c l i)) (tr μ F j (c l) (o l)) = -((IP μ) (gg μ F o c l i)) (tr μ F j (o l) (c l))
    have e : ∀ i, gg μ F o c (l + 1) i = gg μ F o c l i + _ := fun i => sum_range_succ _ _
    --> e : ∀ (i : Fin n), gg μ F o c (l + 1) i = gg μ F o c l i + (tr μ F i (o l) (c l) - tr μ F i (c l) (o l))
    by_cases s : i.val < m ↔ j.val < m
    --> s : ↑i < m ↔ ↑j < m
    · have : IP μ (gg μ F o c (l + 1) i) (gg μ F o c (l + 1) j) + w * (IP μ (A i) (A j) + IP μ (B i) (B j)) ≤ (1 + 2 * w) * IP μ (gg μ F o c l i) (gg μ F o c l j) := by
        simp only [e, ← hA, ← hB, map_add, map_sub, map_smul, LinearMap.add_apply, LinearMap.sub_apply, LinearMap.smul_apply, smul_eq_mul, sk h, s2, t2 h,
          an_van μ h (hP i j h s), an_anti μ h (hP i j h s) (c l) (o l), map_neg, map_zero, LinearMap.neg_apply]
        have := mul_nonneg (show 0 ≤ 2 + w * y^2 + 2 * w * x^2 by positivity) (EE_sq μ (an μ i (o l) (an μ j (c l) F))); rw [IP_eq] at this
        --> this : 0 ≤ (2 + w * y ^ 2 + 2 * w * x ^ 2) * ((IP μ) (an μ i (o l) (an μ j (c l) F))) (an μ i (o l) (an μ j (c l) F))
        --> ⊢ (long)
        linear_combination this - (IP μ (tr μ F i (o l) (c l)) (gg μ F o c l j) + IP μ (gg μ F o c l i) (tr μ F j (o l) (c l))) * h2
      simp only [s]; /-> ⊢ … + w * (((IP μ) (if ↑j < m then A i else B i)) (if ↑j < m then A j else B j) + ((IP μ) (if ↑j < m then B i else A i)) (if ↑j < m then B j else A j)) ≤ … -/ split_ifs <;> linarith
    --> s : ¬(↑i < m ↔ ↑j < m)
    · have : IP μ (gg μ F o c (l + 1) i) (gg μ F o c (l + 1) j) + w * (IP μ (A i) (B j) + IP μ (B i) (A j)) = (1 + 2 * w) * IP μ (gg μ F o c l i) (gg μ F o c l j) := by
        have k1 : IP μ (tr μ F i (c l) (o l)) (tr μ F j (c l) (o l)) = IP μ (tr μ F i (o l) (c l)) (tr μ F j (o l) (c l)) := by rw [t2 h, t2 h, cm]
        have k2 : IP μ (tr μ F i (c l) (o l)) (tr μ F j (o l) (c l)) = IP μ (tr μ F i (o l) (c l)) (tr μ F j (c l) (o l)) := by rw [t2 h, t2 h, cm]
        simp only [e, ← hA, ← hB, map_add, map_sub, map_smul, LinearMap.add_apply, LinearMap.sub_apply, LinearMap.smul_apply, smul_eq_mul, sk h, s2, k1, k2]
        linear_combination -2 * (IP μ (tr μ F i (o l) (c l)) (tr μ F j (o l) (c l)) - IP μ (tr μ F i (o l) (c l)) (tr μ F j (c l) (o l))) * h1 -
          (IP μ (tr μ F i (o l) (c l)) (gg μ F o c l j) + IP μ (gg μ F o c l i) (tr μ F j (o l) (c l))) * h2
      split_ifs <;> first | linarith | (exfalso; omega)
  have : ∑ i, n2 μ (A i) + ∑ i, n2 μ (B i) = ∑ i : Fin n, n2 μ (if i.val < m then A i else B i) + ∑ i : Fin n, n2 μ (if i.val < m then B i else A i) := by
    simp only [← sum_add_distrib]; /-> ⊢ ∑ x, (n2 μ (A x) + n2 μ (B x)) = ∑ x, (n2 μ (if ↑x < m then A x else B x) + n2 μ (if ↑x < m then B x else A x)) -/ exact sum_congr rfl fun i _ => by split_ifs <;> ring
  have p : ∀ G : BC (Fin n → X), 0 ≤ w * n2 μ G := fun G => mul_nonneg h0 (EE_sq μ G)
  rw [this]; simp only [TT] at key ⊢
  --> key : n2 μ (∑ i, gg μ F o c (l + 1) i) - ∑ i, n2 μ (gg μ F o c (l + 1) i) + w * (n2 μ (∑ x, if ↑x < m then A x else B x) - ∑ x, n2 μ (if ↑x < m then A x else B x) + (n2 μ (∑ x, if ↑x < m then B x else A x) - ∑ x, n2 μ (if ↑x < m then B x else A x))) ≤ (1 + 2 * w) * (n2 μ (∑ i, gg μ F o c l i) - ∑ i, n2 μ (gg μ F o c l i))
  --> ⊢ n2 μ (∑ i, gg μ F o c (l + 1) i) - ∑ i, n2 μ (gg μ F o c (l + 1) i) ≤ (1 + 2 * w) * (n2 μ (∑ i, gg μ F o c l i) - ∑ i, n2 μ (gg μ F o c l i)) + w * (∑ i, n2 μ (if ↑i < m then A i else B i) + ∑ i, n2 μ (if ↑i < m then B i else A i))
  linarith [p (∑ i : Fin n, if i.val < m then A i else B i), p (∑ i : Fin n, if i.val < m then B i else A i)]
omit hP in
lemma uncert (f : BC X) (o c : ℕ → BC X) (r) (a : ℝ) :
    2 * ∑ l ∈ range r, (∑ i, EE μ (an μ i (f * c l) F * an μ i (o l) F) - ∑ i, EE μ (an μ i (f * o l) F * an μ i (c l) F)) ≤
    n2 μ (∑ j, on j f * F - a • F) + n2 μ (∑ i, gg μ F o c r i) := by
  have e : EE μ ((∑ i, gg μ F o c r i) * (∑ j, on j f * F - a • F)) =
      -∑ l ∈ range r, (∑ i, EE μ (an μ i (f * c l) F * an μ i (o l) F) - ∑ i, EE μ (an μ i (f * o l) F * an μ i (c l) F)) := by
    simp only [gg]; rw [sum_comm, sum_mul, map_sum, ← sum_neg_distrib]; refine sum_congr rfl fun l _ => ?_
    --> l : ℕ;  x✝ : l ∈ range r
    --> ⊢ (EE μ) ((∑ x, (tr μ F x (o l) (c l) - tr μ F x (c l) (o l))) * (∑ j, on j f * F - a • F)) = -…
    rw [neg_sub, ← sum_sub_distrib, sum_mul, map_sum]; refine sum_congr rfl fun i _ => ?_
    --> i : Fin n;  x✝ : i ∈ univ
    --> ⊢ (EE μ) ((tr μ F i (o l) (c l) - tr μ F i (c l) (o l)) * (∑ j, on j f * F - a • F)) = … - (EE μ) (an μ i (f * c l) F * an μ i (o l) F)
    have k : ∀ b, an μ i b (on i f * F) = an μ i (f * b) F := fun b => by unfold an; congr 1; ext x; simp; ring
    rw [mul_sub, map_sub, mul_sum, map_sum, sum_eq_single_of_mem i (mem_univ i), mul_smul_comm, map_smul]
    --> ⊢ (EE μ) (… * (on i f * F)) - a • (EE μ) ((tr μ F i (o l) (c l) - tr μ F i (c l) (o l)) * F) = …
    · simp only [sub_mul, map_sub, tr_adj, k, mul_comm (an μ i (c l) F) (an μ i (o l) F)]; /-> ⊢ … - a • ((EE μ) (an μ i (o l) F * an μ i (c l) F) - (EE μ) (an μ i (o l) F * an μ i (c l) F)) = (EE μ) (an μ i (f * o l) F * an μ i (c l) F) - (EE μ) (an μ i (f * c l) F * an μ i (o l) F) -/ simp
    --> ⊢ ∀ b ∈ univ, b ≠ i → (EE μ) ((tr μ F i (o l) (c l) - tr μ F i (c l) (o l)) * (on b f * F)) = 0
    · intro j _ hj; simp only [sub_mul, map_sub, tr_adj, an_on μ hj.symm]; /-> j : Fin n;  a✝ : j ∈ univ;  hj : j ≠ i  ⊢ (EE μ) (on j f * an μ i (o l) F * an μ i (c l) F) - (EE μ) (on j f * an μ i (c l) F * an μ i (o l) F) = 0 -/ rw [mul_right_comm, sub_self]
  generalize ∑ i, gg μ F o c r i = G at *
  --> G : BC (Fin n → X);  e : (EE μ) (G * (∑ j, on j f * F - a • F)) = …
  --> ⊢ … ≤ n2 μ (∑ j, on j f * F - a • F) + n2 μ G
  generalize ∑ j, on j f * F - a • F = H at *
  --> H : BC (Fin n → X);  e : (EE μ) (G * H) = …  ⊢ … ≤ n2 μ H + n2 μ G
  have := EE_sq μ (G + H)
  --> this : 0 ≤ (EE μ) ((G + H) * (G + H))
  simp only [add_mul, mul_add, map_add, mul_comm H G, n2] at this ⊢
  --> this : 0 ≤ (EE μ) (G * G) + (EE μ) (G * H) + ((EE μ) (G * H) + (EE μ) (H * H))
  --> ⊢ … ≤ (EE μ) (H * H) + (EE μ) (G * G)
  linarith
end
section
variable {n m : ℕ} (P : St n m)
def Rep (A : Sm → Sm) (g : Fin n → BC (Fin n → Space)) : Prop := ∀ f i x, f = P.sl i x → g i x = (WW x)⁻¹ * A f (x i)
lemma Rep.tr (c b : Sm) : Rep P (fun f => ip b f • c) fun i => tr mw P.F i (tl c) (tl b) := fun f i x h => by
  --> ⊢ ((fun i => Q.tr mw P.F i (tl c) (tl b)) i) x = (WW x)⁻¹ * ↑((fun f => (ip b) f • c) f) (x i)
  simp only [h, Q.tr, BoundedContinuousFunction.mul_apply, Sm.smul_ap]
  --> ⊢ (on i (tl c)) x * (an mw i (tl b) P.F) x = (WW x)⁻¹ * ((ip b) (P.sl i x) * ↑c (x i))
  rw [an, av_ap, mw_int, ip_def, ← integral_mul_const, ← integral_const_mul, ← integral_const_mul]; congr 1; ext y
  --> y : Space
  --> ⊢ (on i (tl c)) x * (wt y ^ 2 * (on i (tl b) * P.F) (Function.update x i y)) = (WW x)⁻¹ * (↑b y * ↑(P.sl i x) y * ↑c (x i))
  have := WW_pos x; have := wt_pos y; have := wt_pos (x i); simp [P.F_ap, WW_up, tl_ap, P.sl_fn]; /-> this✝¹ : 0 < WW x;  this✝ : 0 < wt y;  this : 0 < wt (x i)  ⊢ (wt (x i))⁻¹ * ↑c (x i) * (wt y ^ 2 * ((wt y)⁻¹ * ↑b y * ((wt y)⁻¹ * (wt (x i) / WW x) * P.f (Function.update x i y)))) = (WW x)⁻¹ * (↑b y * P.f (Function.update x i y) * ↑c (x i)) -/ field_simp
variable {P}
lemma Rep.sub {A B g k} (h : Rep P A g) (l : Rep P B k) : Rep P (fun f => A f - B f) fun i => g i - k i := fun f i x e => by
  --> ⊢ ((fun i => g i - k i) i) x = (WW x)⁻¹ * ↑((fun f => A f - B f) f) (x i)
  simp [h f i x e, l f i x e, mul_sub]
lemma Rep.smul {A g} (h : Rep P A g) (t : ℝ) : Rep P (fun f => t • A f) fun i => t • g i := fun f i x e => by
  --> ⊢ ((fun i => t • g i) i) x = (WW x)⁻¹ * ↑((fun f => t • A f) f) (x i)
  simp [h f i x e, mul_left_comm]
lemma Rep.av {A g} (h : Rep P A g) : Av P (fun f => ip (A f) (A f)) (∑ i, n2 mw (g i)) := by
  refine HI.sum _ fun i _ => ?_; rw [n2, ← EE_av mw i]; refine EE_mw _ fun x => ?_
  --> i : Fin n;  x✝ : i ∈ univ;  x : Fin n → Space
  --> ⊢ WW x ^ 2 * (Q.av mw i (g i * g i)) x = wt (x i) ^ 2 * (fun f => (ip (A f)) (A f)) (P.sl i x)
  dsimp only; rw [av_ap, mw_int, ip_def, ← integral_const_mul, ← integral_const_mul]; congr 1; ext y
  --> y : Space
  --> ⊢ WW x ^ 2 * (wt y ^ 2 * (g i * g i) (Function.update x i y)) = wt (x i) ^ 2 * (↑(A (P.sl i x)) y * ↑(A (P.sl i x)) y)
  have := WW_pos x; have := wt_pos y; have := wt_pos (x i)
  --> this✝¹ : 0 < WW x;  this✝ : 0 < wt y;  this : 0 < wt (x i)
  simp [h (P.sl i x) i (Function.update x i y) (by ext; simp [P.sl_fn]), WW_up]; /-> ⊢ WW x ^ 2 * (wt y ^ 2 * ((wt y)⁻¹ * (wt (x i) / WW x) * ↑(A (P.sl i x)) y * ((wt y)⁻¹ * (wt (x i) / WW x) * ↑(A (P.sl i x)) y))) = … -/ field_simp
def go (o c : ℕ → Sm) (r : ℕ) (f : Sm) : Sm := ∑ l ∈ range r, (ip (c l) f • o l - ip (o l) f • c l)
def sq2 (f : Sm) : ℝ := ip f f
lemma LB.multi (u : Sm) (o c : ℕ → Sm) (r : ℕ) (a : ℝ) (x y w : ℕ → ℝ) (h : ∀ l < r, 0 ≤ w l ∧ w l * x l * y l = 1 ∧ w l * y l = 2 + 2 * w l * x l) :
    LB m (fun x : Fin n → Space => (∑ i, u (x i) - a)^2) fun f =>
    2 * ∑ l ∈ range r, (ip (u.mul (c l)) f * ip (o l) f - ip (u.mul (o l)) f * ip (c l) f) - (sq2 (go o c r f) +
      ∑ l ∈ range r, (w l * ∏ j ∈ range r, if l < j then 1 + 2 * w j else 1) *
        (sq2 (y l • ip (c l) f • o l - go o c l f) + sq2 (x l • (ip (o l) f • c l - ip (c l) f • o l) - go o c l f))) := fun P => by
  --> ⊢ ∃ r_1 s, Av P (fun f => 2 * ∑ l ∈ range r, ((ip (u.mul (c l))) f * (ip (o l)) f - (ip (u.mul (o l))) f * (ip (c l)) f) - (sq2 (go o c r f) + ∑ l ∈ range r, (w l * ∏ j ∈ range r, if l < j then 1 + 2 * w j else 1) * (sq2 (y l • (ip (c l)) f • o l - go o c l f) + sq2 (x l • ((ip (o l)) f • c l - (ip (c l)) f • o l) - go o c l f)))) r_1 ∧ HI (fun x => (fun x => (∑ i, ↑u (x i) - a) ^ 2) x * P.f x ^ 2) s ∧ r_1 ≤ s
  have R : ∀ r, Rep P (go o c r) (gg mw P.F (fun l => tl (o l)) (fun l => tl (c l)) r) := fun r f i x e => by
    --> h : ∀ l < r✝, 0 ≤ w l ∧ w l * x✝ l * y l = 1 ∧ w l * y l = 2 + 2 * w l * x✝ l;  f : Sm;  i : Fin n
    --> x : Fin n → Space;  e : f = P.sl i x
    --> ⊢ (gg mw P.F (fun l => tl (o l)) (fun l => tl (c l)) r i) x = (WW x)⁻¹ * ↑(go o c r f) (x i)
    simp only [gg, go, BoundedContinuousFunction.coe_sum, Finset.sum_apply, Sm.sum_ap, mul_sum]
    --> ⊢ ∑ c_1 ∈ range r, (tr mw P.F i (tl (o c_1)) (tl (c c_1)) - tr mw P.F i (tl (c c_1)) (tl (o c_1))) x = ∑ i_1 ∈ range r, (WW x)⁻¹ * ↑((ip (c i_1)) f • o i_1 - (ip (o i_1)) f • c i_1) (x i)
    exact sum_congr rfl fun l _ => (Rep.tr P _ _).sub (Rep.tr P _ _) f i x e
  have S : ∀ {q : ℕ → Sm → ℝ} {s : ℕ → ℝ}, (∀ l, Av P (q l) (s l)) → Av P (fun f => ∑ l ∈ range r, q l f) (∑ l ∈ range r, s l) := fun h =>
    (HI.sum (range r) fun l _ => h l).congr (fun x => by rw [sum_comm]; simp only [mul_sum]) rfl
  refine ⟨_, _, ((S fun l => (P.av_ip _ _).sub (P.av_ip _ _)).smul 2).sub ((R r).av.add (S fun l =>
    ((((Rep.tr P _ _).smul _).sub (R l)).av.add ((((Rep.tr P _ _).sub (Rep.tr P _ _)).smul _).sub (R l)).av).smul _)),
    P.ee ((∑ j, on j u.dec.bc * P.F - a • P.F) * (∑ j, on j u.dec.bc * P.F - a • P.F)) fun x => by simp [← sum_mul]; ring, ?_⟩
  have U := uncert mw (F := P.F) u.dec.bc (fun l => tl (o l)) (fun l => tl (c l)) r a
  --> U : 2 * ∑ l ∈ range r, (∑ i, (EE mw) (an mw i (⋯.bc * tl (c l)) P.F * an mw i (tl (o l)) P.F) - ∑ i, (EE mw) (an mw i (⋯.bc * tl (o l)) P.F * an mw i (tl (c l)) P.F)) ≤ n2 mw (∑ j, on j ⋯.bc * P.F - a • P.F) + n2 mw (∑ i, gg mw P.F (fun l => tl (o l)) (fun l => tl (c l)) r i)
  --> ⊢ (long)
  have I : ∀ (T N : ℕ → ℝ) r, T 0 = 0 → (∀ l < r, 0 ≤ w l ∧ T (l + 1) ≤ (1 + 2 * w l) * T l + w l * N l) →
      T r ≤ ∑ l ∈ range r, (w l * ∏ j ∈ range r, if l < j then 1 + 2 * w j else 1) * N l := fun T N r h0 => by
    --> h : ∀ l < r✝, 0 ≤ w l ∧ w l * x l * y l = 1 ∧ w l * y l = 2 + 2 * w l * x l
    --> S : ∀ {q : ℕ → Sm → ℝ} {s : ℕ → ℝ}, (∀ (l : ℕ), Av P (q l) (s l)) → Av P (fun f => ∑ l ∈ range r✝, q l f) (∑ l ∈ range r✝, s l)
    --> U : 2 * ∑ l ∈ range r✝, … ≤ … + n2 mw (∑ i, gg mw P.F (fun l => tl (o l)) (fun l => tl (c l)) r✝ i)
    --> T N : ℕ → ℝ;  h0 : T 0 = 0
    --> ⊢ (∀ l < r, 0 ≤ w l ∧ T (l + 1) ≤ (1 + 2 * w l) * T l + w l * N l) → T r ≤ ∑ l ∈ range r, … * N l
    induction r with
    --> h : ∀ l < r, 0 ≤ w l ∧ w l * x l * y l = 1 ∧ w l * y l = 2 + 2 * w l * x l
    --> S : ∀ {q : ℕ → Sm → ℝ} {s : ℕ → ℝ}, (∀ (l : ℕ), Av P (q l) (s l)) → Av P (fun f => ∑ l ∈ range r, q l f) (∑ l ∈ range r, s l)
    --> U : 2 * ∑ l ∈ range r, … ≤ … + n2 mw (∑ i, gg mw P.F (fun l => tl (o l)) (fun l => tl (c l)) r i)
    --> ⊢ (∀ l < 0, …) → T 0 ≤ ∑ l ∈ range 0, (w l * ∏ j ∈ range 0, if l < j then 1 + 2 * w j else 1) * N l
    | zero => simp [h0]
    | succ r ih =>
      --> ih : (∀ l < r, 0 ≤ w l ∧ T (l + 1) ≤ (1 + 2 * w l) * T l + w l * N l) → T r ≤ ∑ l ∈ range r, (w l * ∏ j ∈ range r, if l < j then 1 + 2 * w j else 1) * N l
      --> ⊢ (∀ l < r + 1, …) → T (r + 1) ≤ ∑ l ∈ range (r + 1), (w l * ∏ j ∈ range (r + 1), if l < j then 1 + 2 * w j else 1) * N l
      intro h; obtain ⟨a, b⟩ := h r (by omega)
      --> U : … ≤ n2 mw (∑ j, on j ⋯.bc * P.F - a✝ • P.F) + …
      --> h : ∀ l < r + 1, 0 ≤ w l ∧ T (l + 1) ≤ (1 + 2 * w l) * T l + w l * N l;  a : 0 ≤ w r
      --> b : T (r + 1) ≤ (1 + 2 * w r) * T r + w r * N r
      refine (b.trans (add_le_add (mul_le_mul_of_nonneg_left (ih fun l k => h l (by omega)) (by positivity)) le_rfl)).trans_eq ?_
      --> ⊢ (1 + 2 * w r) * ∑ l ∈ range r, (w l * ∏ j ∈ range r, if l < j then 1 + 2 * w j else 1) * N l + w r * N r = …
      rw [sum_range_succ, mul_sum, prod_eq_one (s := range (r + 1)) (f := fun j => if r < j then _ else _) fun j k => if_neg (by simp at k; omega), mul_one]
      --> ⊢ ∑ i ∈ range r, (1 + 2 * w r) * ((w i * ∏ j ∈ range r, if i < j then 1 + 2 * w j else 1) * N i) + w r * N r = ∑ x ∈ range r, (w x * ∏ j ∈ range (r + 1), if x < j then 1 + 2 * w j else 1) * N x + w r * N r
      congr 1; /-> ⊢ ∑ i ∈ range r, (1 + 2 * w r) * ((w i * ∏ j ∈ range r, if i < j then 1 + 2 * w j else 1) * N i) = ∑ x ∈ range r, (w x * ∏ j ∈ range (r + 1), if x < j then 1 + 2 * w j else 1) * N x -/ exact sum_congr rfl fun l k => by rw [prod_range_succ, if_pos (mem_range.1 k)]; /-> l : ℕ;  k : l ∈ range r  ⊢ (1 + 2 * w r) * ((w l * ∏ j ∈ range r, if l < j then 1 + 2 * w j else 1) * N l) = w l * ((∏ x ∈ range r, if l < x then 1 + 2 * w x else 1) * (1 + 2 * w r)) * N l -/ ring
  have := I (fun l => TT mw (gg mw P.F (fun l => tl (o l)) (fun l => tl (c l)) l)) _ r (by simp [TT, gg, n2]) fun l k => ⟨(h l k).1, level mw P.hP _ _ l (h l k).1 (h l k).2.1 (h l k).2.2⟩
  --> this : TT mw (gg mw P.F (fun l => tl (o l)) (fun l => tl (c l)) r) ≤ ∑ l ∈ range r, (w l * ∏ j ∈ range r, if l < j then 1 + 2 * w j else 1) * (∑ i, n2 mw (y l • tr mw P.F i (tl (o l)) (tl (c l)) - gg mw P.F (fun l => tl (o l)) (fun l => tl (c l)) l i) + ∑ i, n2 mw (x l • (tr mw P.F i (tl (c l)) (tl (o l)) - tr mw P.F i (tl (o l)) (tl (c l))) - gg mw P.F (fun l => tl (o l)) (fun l => tl (c l)) l i))
  --> ⊢ (long)
  simp only [tl_mul, TT] at U this; rw [← n2]; /-> U : 2 * ∑ x ∈ range r, (∑ x_1, (EE mw) (an mw x_1 (tl (u.mul (c x))) P.F * an mw x_1 (tl (o x)) P.F) - ∑ x_1, (EE mw) (an mw x_1 (tl (u.mul (o x))) P.F * an mw x_1 (tl (c x)) P.F)) ≤ … + n2 mw (∑ x, gg mw P.F (fun l => tl (o l)) (fun l => tl (c l)) r x)  ⊢ (long) -/ linarith
end
end

/-! ## The Gaussian Poincare inequality, and lattice sums -/
section
def g1 (a t : ℝ) : ℝ := exp (-a * t^2) / √(π / a)
lemma g1_nn (a t) : 0 ≤ g1 a t := by unfold g1; positivity
lemma g1_ms (a) : Measurable (g1 a) := by unfold g1; fun_prop
lemma g1_int {a : ℝ} (h : 0 < a) : ∫ t, g1 a t = 1 := by
  unfold g1; rw [integral_div, integral_gaussian, div_self (by positivity)]
lemma poin1 {a : ℝ} (h : 0 < a) (f g : BC ℝ) (d : ∀ t, HasDerivAt f (g t) t) :
    (∫ t, f t * f t ∂dm (g1 a)) - (∫ t, f t ∂dm (g1 a)) * (∫ t, f t ∂dm (g1 a)) ≤ (2 * a)⁻¹ * ∫ t, g t * g t ∂dm (g1 a) := by
  have := dm_prob (g1_nn a) (g1_int h)
  --> this : IsProbabilityMeasure (dm (g1 a))
  set H := fun x => ∫ t in 0..x, (g * g) t
  have dH : ∀ t, HasDerivAt H (g t * g t) t := fun t => ((g * g).continuous.integral_hasStrictDerivAt 0 t).hasDerivAt
  have m1 : MemLp (fun t : ℝ => t) 2 (dm (g1 a)) := by
    rw [memLp_two_iff_integrable_sq (by fun_prop), dm_intg (g1_ms a) (g1_nn a)]
    --> ⊢ Integrable (fun x => g1 a x * x ^ 2) volume
    refine ((integrable_rpow_mul_exp_neg_mul_sq h (s := 2) (by norm_num)).div_const √(π / a)).congr (.of_forall fun t => ?_)
    --> t : ℝ  ⊢ (fun x => x ^ 2 * rexp (-a * x ^ 2) / √(π / a)) t = (fun x => g1 a x * x ^ 2) t
    simp [g1]; /-> ⊢ t ^ 2 * rexp (-(a * t ^ 2)) / √(π / a) = rexp (-(a * t ^ 2)) / √(π / a) * t ^ 2 -/ ring
  have m2 : MemLp H 2 (dm (g1 a)) := m1.of_le_mul (c := ‖g * g‖) (continuous_iff_continuousAt.2 fun t => (dH t).continuousAt).aestronglyMeasurable
    (.of_forall fun x => by simpa only [sub_zero, Real.norm_eq_abs] using
      intervalIntegral.norm_integral_le_of_norm_le_const (a := 0) (b := x) fun t _ => (g * g).norm_coe_le_norm t)
  have i1 := m1.integrable one_le_two; have i2 := m2.integrable one_le_two
  --> i1 : Integrable (fun t => t) (dm (g1 a));  i2 : Integrable H (dm (g1 a))
  have i3 : Integrable (fun t => t * H t) (dm (g1 a)) := m1.integrable_mul m2
  have i4 := f.integrable (dm (g1 a)); have i5 : Integrable (fun t => f t * f t) _ := (f * f).integrable (dm (g1 a))
  --> i4 : Integrable (⇑f) (dm (g1 a));  i5 : Integrable (fun t => f t * f t) (dm (g1 a))
  have ib : ∀ {u v : ℝ → ℝ}, (∀ t, HasDerivAt u (v t) t) → Integrable u (dm (g1 a)) → Integrable v (dm (g1 a)) →
      Integrable (fun t => t * u t) (dm (g1 a)) → ∫ t, t * u t ∂dm (g1 a) = (2 * a)⁻¹ * ∫ t, v t ∂dm (g1 a) := fun {u v} d A B C => by
    --> u v : ℝ → ℝ;  d : ∀ (t : ℝ), HasDerivAt u (v t) t;  A : Integrable u (dm (g1 a))
    --> B : Integrable v (dm (g1 a));  C : Integrable (fun t => t * u t) (dm (g1 a))
    --> ⊢ ∫ (t : ℝ), t * u t ∂dm (g1 a) = (2 * a)⁻¹ * ∫ (t : ℝ), v t ∂dm (g1 a)
    have : ∫ t, (v t - 2 * a * (t * u t)) ∂dm (g1 a) = 0 := by
      rw [dm_int (g1_ms a) (g1_nn a)]
      --> ⊢ ∫ (x : ℝ), g1 a x * (v x - 2 * a * (x * u x)) = 0
      refine integral_eq_zero_of_hasDerivAt_of_integrable (fun t => ?_) ((dm_intg (g1_ms a) (g1_nn a) _).1 (B.sub (C.const_mul _)))
        ((dm_intg (g1_ms a) (g1_nn a) _).1 A)
      --> t : ℝ  ⊢ HasDerivAt (fun x => g1 a x * u x) (g1 a t * (v t - 2 * a * (t * u t))) t
      exact ((((hasDerivAt_pow 2 t).const_mul (-a)).exp.div_const _).fun_mul (d t)).congr_deriv (by simp [g1]; /-> ⊢ -(rexp (-(a * t ^ 2)) * (a * (2 * t))) / √(π / a) * u t + rexp (-(a * t ^ 2)) / √(π / a) * v t = rexp (-(a * t ^ 2)) / √(π / a) * (v t - 2 * a * (t * u t)) -/ ring)
    rw [integral_sub B (C.const_mul _), integral_const_mul, sub_eq_zero] at this; rw [this]; /-> this : ∫ (a : ℝ), v a ∂dm (g1 a) = 2 * a * ∫ (a : ℝ), a * u a ∂dm (g1 a)  ⊢ ∫ (t : ℝ), t * u t ∂dm (g1 a) = (2 * a)⁻¹ * (2 * a * ∫ (a : ℝ), a * u a ∂dm (g1 a)) -/ field_simp
  have e1 := ib (fun t => hasDerivAt_const t 1) (integrable_const _) (integrable_const _) (by simpa)
  --> e1 : ∫ (t : ℝ), t * 1 ∂dm (g1 a) = (2 * a)⁻¹ * ∫ (t : ℝ), 0 ∂dm (g1 a)
  simp only [mul_one, integral_zero, mul_zero] at e1
  --> e1 : ∫ (t : ℝ), t ∂dm (g1 a) = 0
  rw [← ib dH i2 ((g * g).integrable _) i3]
  --> ⊢ … ≤ ∫ (t : ℝ), t * H t ∂dm (g1 a)
  have key : ∀ x y, (f x - f y)^2 ≤ (x - y) * (H x - H y) := by
    have : ∀ x y, y < x → (f x - f y)^2 ≤ (x - y) * (H x - H y) := fun x y l => by
      --> x y : ℝ;  l : y < x
      have := monotone_of_hasDerivAt_nonneg (fun t => (((dH t).const_mul ((x - y)^2)).fun_sub ((d t).const_mul (2 * (x - y) * (f x - f y)))).fun_add
        ((hasDerivAt_id' t).const_mul ((f x - f y)^2))) (fun t => by simp only [Pi.zero_apply]; nlinarith [sq_nonneg ((x - y) * g t - (f x - f y))]) l.le
      --> this : (fun i => (x - y) ^ 2 * H i - 2 * (x - y) * (f x - f y) * f i + (f x - f y) ^ 2 * i) y ≤ (fun i => (x - y) ^ 2 * H i - 2 * (x - y) * (f x - f y) * f i + (f x - f y) ^ 2 * i) x
      exact le_of_mul_le_mul_left (by linarith) (sub_pos.2 l)
    intro x y; rcases lt_trichotomy x y with l | rfl | l
    --> x y : ℝ;  l : x < y
    · linarith [this y x l]
    --> x : ℝ  ⊢ (f x - f x) ^ 2 ≤ (x - x) * (H x - H x)
    · simp
    --> x y : ℝ;  l : y < x
    · exact this x y l
  generalize dm (g1 a) = μ at *
  --> μ : Measure ℝ;  this : IsProbabilityMeasure μ;  m1 : MemLp (fun t => t) 2 μ;  m2 : MemLp H 2 μ
  --> i1 : Integrable (fun t => t) μ;  i2 : Integrable H μ;  i3 : Integrable (fun t => t * H t) μ
  --> i4 : Integrable (⇑f) μ;  i5 : Integrable (fun t => f t * f t) μ
  --> ib : ∀ {u v : ℝ → ℝ}, (∀ (t : ℝ), HasDerivAt u (v t) t) → Integrable u μ → Integrable v μ → Integrable (fun t => t * u t) μ → ∫ (t : ℝ), t * u t ∂μ = (2 * a)⁻¹ * ∫ (t : ℝ), v t ∂μ
  --> e1 : ∫ (t : ℝ), t ∂μ = 0
  --> ⊢ ∫ (t : ℝ), f t * f t ∂μ - (∫ (t : ℝ), f t ∂μ) * ∫ (t : ℝ), f t ∂μ ≤ ∫ (t : ℝ), t * H t ∂μ
  have lin : ∀ A B C D : ℝ, (∀ t, f t * f t ≤ t * H t + A * t + B * H t + C * f t + D) →
      ∫ t, f t * f t ∂μ ≤ (∫ t, t * H t ∂μ) + B * (∫ t, H t ∂μ) + C * (∫ t, f t ∂μ) + D := fun A B C D k => by
    --> A B C D : ℝ;  k : ∀ (t : ℝ), f t * f t ≤ t * H t + A * t + B * H t + C * f t + D
    --> ⊢ ∫ (t : ℝ), f t * f t ∂μ ≤ ∫ (t : ℝ), t * H t ∂μ + B * ∫ (t : ℝ), H t ∂μ + C * ∫ (t : ℝ), f t ∂μ + D
    have j1 := i3.fun_add (i1.const_mul A); have j2 := j1.fun_add (i2.const_mul B); have j3 := j2.fun_add (i4.const_mul C)
    --> j1 : Integrable (fun i => i * H i + A * i) μ;  j2 : Integrable (fun i => i * H i + A * i + B * H i) μ
    --> j3 : Integrable (fun i => i * H i + A * i + B * H i + C * f i) μ
    have := integral_mono i5 (j3.fun_add (integrable_const D)) k
    --> this : ∫ (x : ℝ), f x * f x ∂μ ≤ ∫ (x : ℝ), x * H x + A * x + B * H x + C * f x + D ∂μ
    rw [integral_add j3 (integrable_const D), integral_add j2 (i4.const_mul C), integral_add j1 (i2.const_mul B), integral_add i3 (i1.const_mul A)] at this
    --> this : ∫ (x : ℝ), f x * f x ∂μ ≤ ∫ (a : ℝ), a * H a ∂μ + ∫ (a : ℝ), A * a ∂μ + ∫ (a : ℝ), B * H a ∂μ + ∫ (a : ℝ), C * f a ∂μ + ∫ (a : ℝ), D ∂μ
    rw [integral_const_mul A fun t => t, e1] at this
    --> this : ∫ (x : ℝ), f x * f x ∂μ ≤ ∫ (a : ℝ), a * H a ∂μ + A * 0 + ∫ (a : ℝ), B * H a ∂μ + ∫ (a : ℝ), C * f a ∂μ + ∫ (a : ℝ), D ∂μ
    simpa [integral_const_mul] using this
  have := lin (-∫ t, H t ∂μ) 0 (2 * ∫ t, f t ∂μ) ((∫ t, t * H t ∂μ) - ∫ t, f t * f t ∂μ) fun x => by
    --> x : ℝ
    --> ⊢ f x * f x ≤ x * H x + (-∫ (t : ℝ), H t ∂μ) * x + 0 * H x + (2 * ∫ (t : ℝ), f t ∂μ) * f x + (∫ (t : ℝ), t * H t ∂μ - ∫ (t : ℝ), f t * f t ∂μ)
    linarith [lin (-H x) (-x) (2 * f x) (x * H x - f x * f x) fun y => by linarith [key x y]]
  --> this : ∫ (t : ℝ), f t * f t ∂μ ≤ ∫ (t : ℝ), t * H t ∂μ + 0 * ∫ (t : ℝ), H t ∂μ + (2 * ∫ (t : ℝ), f t ∂μ) * ∫ (t : ℝ), f t ∂μ + (∫ (t : ℝ), t * H t ∂μ - ∫ (t : ℝ), f t * f t ∂μ)
  linarith
lemma poin {a : ℝ} (h : 0 < a) (z : Space) (f : Sm) :
    ∫ x, ga a z x * (f x * f x) ≤ ip (gs a z) f ^ 2 / pw a + (2 * a)⁻¹ * ∑ k, ∫ x, ga a z x * (pd k f x * pd k f x) := by
  have := dm_prob (g1_nn a) (g1_int h)
  --> this : IsProbabilityMeasure (dm (g1 a))
  have B : ∀ {f}, Dec f → ∃ F : BC (Fin 3 → ℝ), ∀ x, F x = f (z + WithLp.toLp 2 x) := fun {f} d =>
    let ⟨C, hC⟩ := d.bdd; ⟨.ofNormedAddCommGroup (fun x => f (z + WithLp.toLp 2 x)) (d.1.comp (by fun_prop)) C fun _ => hC _, fun _ => rfl⟩
  obtain ⟨F, hF⟩ := B f.dec; choose G hG using fun k => B (f.pdec k)
  --> F : BC (Fin 3 → ℝ);  hF : ∀ (x : Fin 3 → ℝ), F x = ↑f (z + WithLp.toLp 2 x)
  --> G : Fin 3 → BC (Fin 3 → ℝ)
  --> hG : ∀ (k : Fin 3) (x : Fin 3 → ℝ), (G k) x = pd k (↑f) (z + WithLp.toLp 2 x)
  have T : ∀ (f : Space → ℝ) (F : BC (Fin 3 → ℝ)), (∀ x, F x = f (z + WithLp.toLp 2 x)) → ∫ x, ga a z x * f x = pw a * EE (dm (g1 a)) F := fun f F e => by
    --> hF : ∀ (x : Fin 3 → ℝ), F✝ x = ↑f✝ (z + WithLp.toLp 2 x)
    --> hG : ∀ (k : Fin 3) (x : Fin 3 → ℝ), (G k) x = pd k (↑f✝) (z + WithLp.toLp 2 x);  f : Space → ℝ
    --> e : ∀ (x : Fin 3 → ℝ), F x = f (z + WithLp.toLp 2 x)
    --> ⊢ ∫ (x : Space), ga a z x * f x = pw a * (EE (dm (g1 a))) F
    rw [Ex_def, dm_pi (g1_ms a) (g1_nn a) (g1_int h), dm_int (by have := g1_ms a; fun_prop) fun _ => prod_nonneg fun _ _ => g1_nn _ _,
      ← integral_const_mul, ← integral_add_left_eq_self _ z,
      ← (PiLp.volume_preserving_toLp (Fin 3)).integral_comp (MeasurableEquiv.toLp 2 _).measurableEmbedding]
    --> ⊢ ∫ (x : Fin 3 → ℝ), ga a z (z + WithLp.toLp 2 x) * f (z + WithLp.toLp 2 x) ∂volume = ∫ (a_1 : Fin 3 → ℝ), pw a * ((∏ i, g1 a (a_1 i)) * F a_1)
    congr 1; ext x
    --> x : Fin 3 → ℝ
    --> ⊢ ga a z (z + WithLp.toLp 2 x) * f (z + WithLp.toLp 2 x) = pw a * ((∏ i, g1 a (x i)) * F x)
    have s : 0 < √(π / a) := by positivity
    rw [pw]; nth_rw 1 [← Real.mul_self_sqrt (show 0 ≤ π / a by positivity)]
    --> ⊢ … = √(π / a) * √(π / a) * √(π / a) * ((∏ i, g1 a (x i)) * F x)
    simp only [e, ga, nsq, Fin.prod_univ_three, g1, mul_add, Real.exp_add, PiLp.add_apply, add_sub_cancel_left (G := ℝ)]
    --> ⊢ rexp (-a * x 0 ^ 2) * rexp (-a * x 1 ^ 2) * rexp (-a * x 2 ^ 2) * f (z + WithLp.toLp 2 x) = √(π / a) * √(π / a) * √(π / a) * (rexp (-a * x 0 ^ 2) / √(π / a) * (rexp (-a * x 1 ^ 2) / √(π / a)) * (rexp (-a * x 2 ^ 2) / √(π / a)) * f (z + WithLp.toLp 2 x))
    generalize √(π / a) = S at *; /-> S : ℝ;  s : 0 < S  ⊢ … = S * S * S * (rexp (-a * x 0 ^ 2) / S * (rexp (-a * x 1 ^ 2) / S) * (rexp (-a * x 2 ^ 2) / S) * f (z + WithLp.toLp 2 x)) -/ field_simp
  rw [ip_def, gs_fn h, T _ F hF, T _ (F * F) (by simp [hF]), sum_congr rfl fun k _ => T _ (G k * G k) (by simp [hG]), ← mul_sum]
  --> ⊢ pw a * (EE (dm (g1 a))) (F * F) ≤ (pw a * (EE (dm (g1 a))) F) ^ 2 / pw a + (2 * a)⁻¹ * (pw a * ∑ i, (EE (dm (g1 a))) (G i * G i))
  have k : ∀ i ∈ univ, EE (dm (g1 a)) (F * F) - EE (dm (g1 a)) (av (dm (g1 a)) i F * av (dm (g1 a)) i F) ≤ (2 * a)⁻¹ * EE (dm (g1 a)) (G i * G i) := fun i _ => by
    --> i : Fin 3;  x✝ : i ∈ univ
    --> ⊢ (EE (dm (g1 a))) (F * F) - (EE (dm (g1 a))) (av (dm (g1 a)) i F * av (dm (g1 a)) i F) ≤ (2 * a)⁻¹ * (EE (dm (g1 a))) (G i * G i)
    rw [← EE_av _ i (F * F), ← EE_av _ i (G i * G i), ← map_sub, ← smul_eq_mul (2 * a)⁻¹, ← map_smul]
    --> ⊢ (EE (dm (g1 a))) (av (dm (g1 a)) i (F * F) - av (dm (g1 a)) i F * av (dm (g1 a)) i F) ≤ (EE (dm (g1 a))) ((2 * a)⁻¹ • av (dm (g1 a)) i (G i * G i))
    refine EE_mono _ fun x => poin1 h (slc i F x) (slc i (G i) x) fun t => ?_
    --> x : Fin 3 → ℝ;  t : ℝ  ⊢ HasDerivAt (⇑(slc i F x)) ((slc i (G i) x) t) t
    change HasDerivAt (fun t => F (Function.update x i t)) (G i (Function.update x i t)) t
    simp only [hF, hG]
    --> ⊢ HasDerivAt (fun t => ↑f (z + WithLp.toLp 2 (Function.update x i t))) (pd i (↑f) (z + WithLp.toLp 2 (Function.update x i t))) t
    exact (f.diff _).hasFDerivAt.comp_hasDerivAt t
      (((EuclideanSpace.equiv (Fin 3) ℝ).symm.hasFDerivAt.comp_hasDerivAt t (hasDerivAt_update x i t)).const_add z)
  have k := sum_le_sum k; rw [← mul_sum] at k
  --> k : ∑ i, ((EE (dm (g1 a))) (F * F) - …) ≤ (2 * a)⁻¹ * ∑ i, (EE (dm (g1 a))) (G i * G i)
  have p := pw_pos h
  --> p : 0 < pw a
  refine (mul_le_mul_of_nonneg_left ((efron _ F).trans (add_le_add le_rfl k)) p.le).trans_eq ?_
  --> ⊢ pw a * ((EE (dm (g1 a))) F ^ 2 + (2 * a)⁻¹ * ∑ i, (EE (dm (g1 a))) (G i * G i)) = …
  field_simp

def rip (s d : ℝ) : ℝ := 2 * exp (-(π^2 / (s * d^2))) / (1 - exp (-(π^2 / (s * d^2))))
lemma theta1 {s d : ℝ} (hs : 0 < s) (hd : 0 < d) (t : ℝ) :
    |(∑' n : ℤ, exp (-s * (d * n - t)^2)) * (d / √(π / s)) - 1| ≤ rip s d := by
  obtain ⟨a, ha⟩ : ∃ a, a = s * d^2 / π := ⟨_, rfl⟩
  have a0 : 0 < a := by rw [ha]; /-> ⊢ 0 < s * d ^ 2 / π -/ positivity
  have P := Complex.tsum_exp_neg_quadratic (a := a) (by simpa) (a * (t / d))
  --> P : ∑' (n : ℤ), Complex.exp (-↑π * ↑a * ↑n ^ 2 + 2 * ↑π * (↑a * (↑t / ↑d)) * ↑n) = 1 / ↑a ^ (1 / 2) * ∑' (n : ℤ), Complex.exp (-↑π / ↑a * (↑n + Complex.I * (↑a * (↑t / ↑d))) ^ 2)
  have sa : d / √(π / s) = √a := by
    symm; rw [Real.sqrt_eq_iff_eq_sq a0.le (by positivity), div_pow, Real.sq_sqrt (by positivity), ha]; /-> ⊢ s * d ^ 2 / π = d ^ 2 / (π / s) -/ field_simp
  have sc : (a : ℂ) ^ (1 / 2 : ℂ) = (√a : ℝ) := by rw [Real.sqrt_eq_rpow, Complex.ofReal_cpow a0.le]; /-> ⊢ ↑a ^ (1 / 2) = ↑a ^ ↑(1 / 2) -/ norm_num
  have sne : ((√a : ℝ) : ℂ) ≠ 0 := by norm_cast; /-> ⊢ ¬√a = 0 -/ positivity
  have ane : (a : ℂ) ≠ 0 := by norm_cast; /-> ⊢ ¬a = 0 -/ positivity
  set c : ℤ → ℂ := fun n => Complex.exp ((-(π / a) * n^2 : ℝ) + (-2 * π * n * (t / d) : ℝ) * Complex.I) with hc
  have E : (((∑' n : ℤ, exp (-s * (d * n - t)^2)) * √a : ℝ) : ℂ) = ∑' n, c n := by
    have : ∀ n : ℤ, -s * (d * n - t)^2 = (-π * a * n^2 + 2 * π * (a * (t / d)) * n) + -π * a * (t / d)^2 := fun n => by rw [ha]; field_simp; /-> n : ℤ  ⊢ -(d * ↑n - t) ^ 2 = d * ↑n * (-(d * ↑n) + t * 2) + -t ^ 2 -/ ring
    simp only [this, Real.exp_add _ (-π * a * (t / d)^2), tsum_mul_right]; push_cast
    --> ⊢ (∑' (a_1 : ℤ), Complex.exp (-↑π * ↑a * ↑a_1 ^ 2 + 2 * ↑π * (↑a * (↑t / ↑d)) * ↑a_1)) * Complex.exp (-↑π * ↑a * (↑t / ↑d) ^ 2) * ↑√a = ∑' (n : ℤ), c n
    rw [P, sc, mul_comm, ← mul_assoc, ← mul_assoc, mul_one_div_cancel sne, one_mul, ← tsum_mul_right]
    --> ⊢ ∑' (x : ℤ), Complex.exp (-↑π / ↑a * (↑x + Complex.I * (↑a * (↑t / ↑d))) ^ 2) * … = ∑' (n : ℤ), c n
    congr 1; ext n; rw [← Complex.exp_add]; simp only [c]; congr 1; push_cast
    --> n : ℤ
    --> ⊢ -↑π / ↑a * (↑n + Complex.I * (↑a * (↑t / ↑d))) ^ 2 + -↑π * ↑a * (↑t / ↑d) ^ 2 = -(↑π / ↑a) * ↑n ^ 2 + -2 * ↑π * ↑n * (↑t / ↑d) * Complex.I
    generalize (t / d : ℂ) = u; field_simp; ring_nf; simp only [Complex.I_sq]; /-> u : ℂ  ⊢ -(↑n * ↑a * Complex.I * u * 2) - ↑n ^ 2 - ↑a ^ 2 * -1 * u ^ 2 - ↑a ^ 2 * u ^ 2 = -(↑n * ↑a * Complex.I * u * 2) - ↑n ^ 2 -/ ring
  rw [sa, ← Real.norm_eq_abs, ← Complex.norm_real, Complex.ofReal_sub, E, rip, show π^2 / (s * d^2) = π / a by rw [ha]; /-> ⊢ π ^ 2 / (s * d ^ 2) = π / (s * d ^ 2 / π) -/ field_simp]
  --> ⊢ ‖∑' (n : ℤ), c n - ↑1‖ ≤ 2 * rexp (-(π / a)) / (1 - rexp (-(π / a)))
  have pa : 0 < π / a := by positivity
  have q1 : exp (-(π / a)) < 1 := by simpa using pa
  have G := (hasSum_geometric_of_lt_one (Real.exp_pos _).le q1).mul_left (exp (-(π / a)))
  --> G : HasSum (fun i => rexp (-(π / a)) * rexp (-(π / a)) ^ i) (rexp (-(π / a)) * (1 - rexp (-(π / a)))⁻¹)
  have b : ∀ (n : ℕ) (k : ℤ), (k : ℝ)^2 = (n + 1)^2 → ‖c k‖ ≤ exp (-(π / a)) * exp (-(π / a))^n := fun n k e => by
    --> n : ℕ;  k : ℤ;  e : ↑k ^ 2 = (↑n + 1) ^ 2  ⊢ ‖c k‖ ≤ rexp (-(π / a)) * rexp (-(π / a)) ^ n
    simp only [c, Complex.exp_add, norm_mul, Complex.norm_exp_ofReal_mul_I, Complex.norm_exp_ofReal, mul_one, e, ← Real.exp_nat_mul, ← Real.exp_add, Real.exp_le_exp]
    --> ⊢ -(π / a) * (↑n + 1) ^ 2 ≤ -(π / a) + ↑n * -(π / a)
    linarith [show 0 ≤ π / a * ((n : ℝ)^2 + n) by positivity]
  have b1 := fun n : ℕ => b n (n + 1) (by push_cast; ring); have b2 := fun n : ℕ => b n (-(n + 1)) (by push_cast; /-> b1 : ∀ (n : ℕ), ‖c (↑n + 1)‖ ≤ rexp (-(π / a)) * rexp (-(π / a)) ^ n;  n : ℕ  ⊢ (-(↑n + 1)) ^ 2 = (↑n + 1) ^ 2 -/ ring)
  --> b1 : ∀ (n : ℕ), ‖c (↑n + 1)‖ ≤ rexp (-(π / a)) * rexp (-(π / a)) ^ n
  --> b2 : ∀ (n : ℕ), ‖c (-(↑n + 1))‖ ≤ rexp (-(π / a)) * rexp (-(π / a)) ^ n
  rw [tsum_of_add_one_of_neg_add_one (G.summable.of_norm_bounded b1) (G.summable.of_norm_bounded b2), show c 0 = (1 : ℝ) by simp [c], add_right_comm, add_sub_cancel_right]
  --> ⊢ ‖∑' (n : ℕ), c (↑n + 1) + ∑' (n : ℕ), c (-(↑n + 1))‖ ≤ 2 * rexp (-(π / a)) / (1 - rexp (-(π / a)))
  refine ((norm_add_le _ _).trans (add_le_add (tsum_of_norm_bounded G b1) (tsum_of_norm_bounded G b2))).trans_eq (by ring)
abbrev Z3 := ℤ × ℤ × ℤ
def lp (d : ℝ) (k : Z3) : Space := !₂[d * k.1, d * k.2.1, d * k.2.2]
def rip3 (s d : ℝ) : ℝ := (1 + rip s d)^3 - 1
lemma theta3 {s d : ℝ} (hs : 0 < s) (hd : 0 < d) (hr : rip s d < 1) (z : Space) :
    ∃ e, |e| ≤ rip3 s d ∧ HasSum (fun k => ga s z (lp d k)) (pw s / d^3 * (1 + e)) := by
  have p : 0 < √(π / s) := by positivity
  have : ∀ t, ∃ e, |e| ≤ rip s d ∧ HasSum (fun n : ℤ => exp (-s * (d * n - t)^2)) (√(π / s) / d * (1 + e)) := fun t => by
    --> t : ℝ  ⊢ ∃ e, |e| ≤ rip s d ∧ HasSum (fun n => rexp (-s * (d * ↑n - t) ^ 2)) (√(π / s) / d * (1 + e))
    have h := theta1 hs hd t
    --> h : |(∑' (n : ℤ), rexp (-s * (d * ↑n - t) ^ 2)) * (d / √(π / s)) - 1| ≤ rip s d
    refine ⟨_, h, ?_⟩
    --> ⊢ HasSum … (√(π / s) / d * (1 + ((∑' (n : ℤ), rexp (-s * (d * ↑n - t) ^ 2)) * (d / √(π / s)) - 1)))
    by_cases S : Summable fun n : ℤ => exp (-s * (d * n - t)^2)
    --> S : Summable fun n => rexp (-s * (d * ↑n - t) ^ 2)
    · refine S.hasSum_iff.2 ?_; generalize (∑' n : ℤ, exp (-s * (d * n - t)^2)) = T; field_simp; /-> T : ℝ  ⊢ T * d = √(π / s) + (T * d - √(π / s)) -/ ring
    --> S : ¬Summable fun n => rexp (-s * (d * ↑n - t) ^ 2)
    · rw [tsum_eq_zero_of_not_summable S] at h; simp at h; /-> h : 1 ≤ rip s d -/ linarith
  choose e b H using this
  --> e : ℝ → ℝ;  b : ∀ (t : ℝ), |e t| ≤ rip s d
  --> H : ∀ (t : ℝ), HasSum (fun n => rexp (-s * (d * ↑n - t) ^ 2)) (√(π / s) / d * (1 + e t))
  have M : ∀ {ι κ : Type} {f : ι → ℝ} {g : κ → ℝ} {a b : ℝ}, HasSum f a → HasSum g b → HasSum (fun k : ι × κ => f k.1 * g k.2) (a * b) :=
    fun {ι κ f g a b} h k => HasSum.mul (f := f) (g := g) h k (summable_mul_of_summable_norm (f := f) (g := g) h.summable.norm k.summable.norm)
  have N : ∀ {a b A B : ℝ}, |a| ≤ A → |b| ≤ B → |a + b + a * b| ≤ A + B + A * B := fun h k =>
    (abs_add_three _ _ _).trans (add_le_add (add_le_add h k) (by rw [abs_mul]; /-> h : |a✝| ≤ A✝;  k : |b✝| ≤ B✝  ⊢ |a✝| * |b✝| ≤ A✝ * B✝ -/ exact mul_le_mul h k (abs_nonneg _) ((abs_nonneg _).trans h)))
  refine ⟨_, (N (b (z 0)) (N (b (z 1)) (b (z 2)))).trans_eq (by unfold rip3; ring), ?_⟩
  --> ⊢ HasSum (fun k => ga s z (lp d k)) (pw s / d ^ 3 * (1 + (e (z.ofLp 0) + (e (z.ofLp 1) + e (z.ofLp 2) + e (z.ofLp 1) * e (z.ofLp 2)) + e (z.ofLp 0) * (e (z.ofLp 1) + e (z.ofLp 2) + e (z.ofLp 1) * e (z.ofLp 2)))))
  convert M (H (z 0)) (M (H (z 1)) (H (z 2))) using 1
  --> ⊢ (fun k => ga s z (lp d k)) = fun k => rexp (-s * (d * ↑k.1 - z.ofLp 0) ^ 2) * (rexp (-s * (d * ↑k.2.1 - z.ofLp 1) ^ 2) * rexp (-s * (d * ↑k.2.2 - z.ofLp 2) ^ 2))
  · ext k; simp only [ga, nsq, ← Real.exp_add]; simp [lp]; /-> k : Z3  ⊢ -(s * ((d * ↑k.1 - z.ofLp 0) ^ 2 + (d * ↑k.2.1 - z.ofLp 1) ^ 2 + (d * ↑k.2.2 - z.ofLp 2) ^ 2)) = -(s * (d * ↑k.1 - z.ofLp 0) ^ 2) + (-(s * (d * ↑k.2.1 - z.ofLp 1) ^ 2) + -(s * (d * ↑k.2.2 - z.ofLp 2) ^ 2)) -/ ring
  --> ⊢ pw s / d ^ 3 * … = √(π / s) / d * (1 + e (z.ofLp 0)) * (√(π / s) / d * (1 + e (z.ofLp 1)) * (√(π / s) / d * (1 + e (z.ofLp 2))))
  · rw [pw]; nth_rw 1 [← Real.mul_self_sqrt (show 0 ≤ π / s by positivity)]; /-> ⊢ √(π / s) * √(π / s) * √(π / s) / d ^ 3 * … = … -/ ring
end

/-! ## Slater determinants -/
section
section
variable {X : Type} [MetricSpace X] [SecondCountableTopology X] [MeasurableSpace X] [BorelSpace X]
  (μ : Measure X) [IsProbabilityMeasure μ] {n : ℕ}
lemma EE_on {i : Fin n} {G} (h : Ind i G) (b : BC X) : EE μ (on i b * G) = Ex μ b * EE μ G := by
  rw [EE_ind μ h, ← smul_eq_mul (Ex μ b), ← map_smul]; congr 1; ext x; /-> x : Fin n → X  ⊢ (av μ i (on i b) * G) x = ((Ex μ) b • G) x -/ simp [av_ap, Ex_def]
lemma EE_prod (S : Finset (Fin n)) (b : Fin n → BC X) {G} (h : ∀ i ∈ S, Ind i G) :
    EE μ ((∏ i ∈ S, on i (b i)) * G) = (∏ i ∈ S, Ex μ (b i)) * EE μ G := by
  induction S using Finset.induction generalizing G with
  --> h : ∀ i ∈ ∅, Ind i G  ⊢ (EE μ) ((∏ i ∈ ∅, on i (b i)) * G) = (∏ i ∈ ∅, (Ex μ) (b i)) * (EE μ) G
  | empty => simp
  | insert a s ha ih =>
    --> a : Fin n;  s : Finset (Fin n);  ha : a ∉ s
    --> ih : ∀ {G : BC (Fin n → X)}, (∀ i ∈ s, Ind i G) → (EE μ) ((∏ i ∈ s, on i (b i)) * G) = (∏ i ∈ s, (Ex μ) (b i)) * (EE μ) G
    --> h : ∀ i ∈ insert a s, Ind i G
    --> ⊢ (EE μ) ((∏ i ∈ insert a s, on i (b i)) * G) = (∏ i ∈ insert a s, (Ex μ) (b i)) * (EE μ) G
    rw [prod_insert ha, prod_insert ha, mul_comm (on _ _), mul_assoc, ih, EE_on μ (h a (by simp))]; /-> ⊢ (∏ i ∈ s, (Ex μ) (b i)) * ((Ex μ) (b a) * (EE μ) G) = ((Ex μ) (b a) * ∏ x ∈ s, (Ex μ) (b x)) * (EE μ) G -/ ring
    --> ⊢ ∀ i ∈ s, Ind i (on a (b a) * G)
    exact fun i hi => (ind_on (ne_of_mem_of_not_mem hi ha) _).mul (h i (by simp [hi]))
def on2 (i j : Fin n) (w : BC (X × X)) : BC (Fin n → X) := w.compContinuous ⟨fun x => (x i, x j), by fun_prop⟩
def W2 (w : BC (X × X)) (a b : BC X) : ℝ := ∫ x, ∫ y, a x * b y * w (x, y) ∂μ ∂μ
lemma EE_two {i j : Fin n} (h : i ≠ j) (w a b) : EE μ (on i a * on j b * on2 i j w) = W2 μ w a b := by
  rw [← EE_av μ j, ← EE_av μ i, Ex_def]; /-> ⊢ (∫ (x : Fin n → X), (av μ i (av μ j (on i a * on j b * on2 i j w))) x ∂Measure.pi fun x => μ) = W2 μ w a b -/ simp [av_ap, on2, h, W2]
def SP (n m : ℕ) : Finset (Equiv.Perm (Fin n)) := {s | ∀ i, (s i).val < m ↔ i.val < m}
def sg (s : Equiv.Perm (Fin n)) : ℝ := (Equiv.Perm.sign s : ℤ)
lemma sg_sq (s : Equiv.Perm (Fin n)) : sg s * sg s = 1 := by unfold sg; norm_cast; simp
lemma sg_swap (s : Equiv.Perm (Fin n)) {i j} (h : i ≠ j) : sg (s * Equiv.swap i j) = -sg s := by simp [sg, h]
lemma SP_swap {m} {s : Equiv.Perm (Fin n)} (h : s ∈ SP n m) (i j) : s * Equiv.swap i j ∈ SP n m ↔ (i.val < m ↔ j.val < m) := by
  simp only [SP, mem_filter, mem_univ, true_and, Equiv.Perm.mul_apply] at h ⊢; simp only [h]
  refine ⟨fun k => by simpa using k j, fun k l => ?_⟩
  rw [Equiv.swap_apply_def]; grind
def slat (m : ℕ) (p : Fin n → BC X) : BC (Fin n → X) := ∑ s ∈ SP n m, sg s • ∏ i, on i (p (s i))
lemma slat_sq (m) (p : Fin n → BC X) (G) : EE μ (slat m p * slat m p * G) =
    ∑ s ∈ SP n m, ∑ t ∈ SP n m, sg s * sg t * EE μ ((∏ i, on i (p (s i) * p (t i))) * G) := by
  rw [slat, sum_mul_sum]; simp only [sum_mul, map_sum]
  --> ⊢ ∑ x ∈ SP n m, ∑ x_1 ∈ SP n m, (EE μ) (((sg x • ∏ i, on i (p (x i))) * sg x_1 • ∏ i, on i (p (x_1 i))) * G) = …
  refine sum_congr rfl fun s _ => sum_congr rfl fun t _ => ?_
  --> s : Equiv.Perm (Fin n);  x✝¹ : s ∈ SP n m;  t : Equiv.Perm (Fin n);  x✝ : t ∈ SP n m
  --> ⊢ (EE μ) (((sg s • ∏ i, on i (p (s i))) * sg t • ∏ i, on i (p (t i))) * G) = …
  rw [smul_mul_smul_comm, smul_mul_assoc, map_smul, ← prod_mul_distrib]; /-> ⊢ (sg s * sg t) • (EE μ) ((∏ x, on x (p (s x)) * on x (p (t x))) * G) = … -/ rfl
variable (m : ℕ) {p : Fin n → BC X} (O : ∀ a b : Fin n, (a.val < m ↔ b.val < m) → Ex μ (p a * p b) = if a = b then 1 else 0)
include O
lemma slat_orth {s t} (hs : s ∈ SP n m) (ht : t ∈ SP n m) (S : Finset (Fin n)) :
    ∏ i ∈ S, Ex μ (p (s i) * p (t i)) = if ∀ i ∈ S, s i = t i then 1 else 0 := by
  simp only [SP, mem_filter, mem_univ, true_and] at hs ht
  --> hs : ∀ (i : Fin n), ↑(s i) < m ↔ ↑i < m;  ht : ∀ (i : Fin n), ↑(t i) < m ↔ ↑i < m
  simp only [O _ _ ((hs _).trans (ht _).symm), prod_boole]; /-> ⊢ (if ∀ i ∈ S, s i = t i then 1 else 0) = if ∀ i ∈ S, s i = t i then 1 else 0 -/ congr
lemma slat_nm : EE μ (slat m p * slat m p) = #(SP n m) := by
  rw [← mul_one (_ * _), slat_sq, card_eq_sum_ones, Nat.cast_sum]; refine sum_congr rfl fun s hs => ?_
  --> s : Equiv.Perm (Fin n);  hs : s ∈ SP n m
  --> ⊢ ∑ t ∈ SP n m, sg s * sg t * (EE μ) ((∏ i, on i (p (s i) * p (t i))) * 1) = ↑1
  rw [sum_congr rfl fun t ht => by rw [EE_prod μ _ _ (G := 1) fun _ _ _ _ => rfl, slat_orth μ m O hs ht]]
  --> ⊢ ∑ t ∈ SP n m, sg s * sg t * ((if ∀ i ∈ univ, s i = t i then 1 else 0) * (EE μ) 1) = ↑1
  simp [← Equiv.ext_iff, hs, sg_sq, Ex_def]
lemma slat_two (w) : EE μ (slat m p * slat m p * ∑ i, ∑ j, if i = j then 0 else on2 i j w) =
    #(SP n m) * ∑ a, ∑ b, (W2 μ w (p a * p a) (p b * p b) - if (a.val < m ↔ b.val < m) then W2 μ w (p a * p b) (p a * p b) else 0) := by
  rw [slat_sq, ← nsmul_eq_mul, ← sum_const]; refine sum_congr rfl fun s hs => ?_
  --> s : Equiv.Perm (Fin n);  hs : s ∈ SP n m
  --> ⊢ ∑ t ∈ SP n m, sg s * sg t * (EE μ) ((∏ i, on i (p (s i) * p (t i))) * …) = …
  simp only [mul_sum, map_sum]
  --> ⊢ ∑ x ∈ SP n m, ∑ x_1, ∑ i, sg s * sg x * (EE μ) ((∏ i, on i (p (s i) * p (x i))) * if x_1 = i then 0 else on2 x_1 i w) = …
  rw [sum_comm]; refine Fintype.sum_equiv s _ _ fun i => ?_
  --> i : Fin n
  --> ⊢ ∑ x ∈ SP n m, ∑ i_1, sg s * sg x * (EE μ) ((∏ i, on i (p (s i) * p (x i))) * if i = i_1 then 0 else on2 i i_1 w) = ∑ b, (W2 μ w (p (s i) * p (s i)) (p b * p b) - if ↑(s i) < m ↔ ↑b < m then W2 μ w (p (s i) * p b) (p (s i) * p b) else 0)
  rw [sum_comm]; refine Fintype.sum_equiv s _ _ fun j => ?_
  --> j : Fin n
  --> ⊢ ∑ x ∈ SP n m, sg s * sg x * (EE μ) ((∏ i, on i (p (s i) * p (x i))) * if i = j then 0 else on2 i j w) = W2 μ w (p (s i) * p (s i)) (p (s j) * p (s j)) - if ↑(s i) < m ↔ ↑(s j) < m then W2 μ w (p (s i) * p (s j)) (p (s i) * p (s j)) else 0
  rcases eq_or_ne i j with rfl | h; /-> ⊢ ∑ x ∈ SP n m, sg s * sg x * (EE μ) ((∏ i, on i (p (s i) * p (x i))) * if i = i then 0 else on2 i i w) = W2 μ w (p (s i) * p (s i)) (p (s i) * p (s i)) - if ↑(s i) < m ↔ ↑(s i) < m then W2 μ w (p (s i) * p (s i)) (p (s i) * p (s i)) else 0 -/ simp
  --> h : i ≠ j
  have e : ∀ t ∈ SP n m, sg s * sg t * EE μ ((∏ i, on i (p (s i) * p (t i))) * on2 i j w) =
      (if t = s then W2 μ w (p (s i) * p (s i)) (p (s j) * p (s j)) else 0) -
        if t = s * Equiv.swap i j then W2 μ w (p (s i) * p (s j)) (p (s i) * p (s j)) else 0 := fun t ht => by
    --> t : Equiv.Perm (Fin n);  ht : t ∈ SP n m
    --> ⊢ sg s * sg t * (EE μ) ((∏ i, on i (p (s i) * p (t i))) * on2 i j w) = (if t = s then … else 0) - if t = s * Equiv.swap i j then … else 0
    rw [← prod_compl_mul_prod {i, j}, prod_pair h, mul_assoc (∏ _ ∈ _, _), EE_prod, EE_two μ h, slat_orth μ m O hs ht]
    swap; intro k hk x y; simp at hk; /-> k : Fin n;  x : Fin n → X;  y : X;  hk : ¬k = i ∧ ¬k = j  ⊢ (on i (p (s i) * p (t i)) * on j (p (s j) * p (t j)) * on2 i j w) (Function.update x k y) = (on i (p (s i) * p (t i)) * on j (p (s j) * p (t j)) * on2 i j w) x -/ simp [on2, Ne.symm hk.1, Ne.symm hk.2]
    --> ⊢ sg s * sg t * ((if ∀ i_1 ∈ {i, j}ᶜ, s i_1 = t i_1 then 1 else 0) * W2 μ w (p (s i) * p (t i)) (p (s j) * p (t j))) = …
    by_cases h1 : t = s
    --> h1 : t = s
    · simp [h1, h, sg_sq]
    --> h1 : ¬t = s
    by_cases h2 : t = s * Equiv.swap i j
    --> h2 : t = s * Equiv.swap i j
    · rw [if_neg h1, if_pos h2, if_pos, h2, sg_swap s h]; /-> ⊢ sg s * -sg s * (1 * W2 μ w (p (s i) * p ((s * Equiv.swap i j) i)) (p (s j) * p ((s * Equiv.swap i j) j))) = 0 - … -/ simp [sg_sq, mul_comm (p (s j))]
      --> ⊢ ∀ i_1 ∈ {i, j}ᶜ, s i_1 = t i_1
      intro k hk; simp at hk; /-> k : Fin n;  hk : ¬k = i ∧ ¬k = j  ⊢ s k = t k -/ simp [h2, Equiv.swap_apply_of_ne_of_ne hk.1 hk.2]
    --> h2 : ¬t = s * Equiv.swap i j
    rw [if_neg h1, if_neg h2, if_neg]; /-> ⊢ sg s * sg t * (0 * W2 μ w (p (s i) * p (t i)) (p (s j) * p (t j))) = 0 - 0 -/ simp
    --> ⊢ ¬∀ i_1 ∈ {i, j}ᶜ, s i_1 = t i_1
    intro k; simp only [mem_compl, mem_insert, mem_singleton, not_or] at k
    --> k : ∀ (i_1 : Fin n), ¬i_1 = i ∧ ¬i_1 = j → s i_1 = t i_1  ⊢ False
    obtain ⟨a, ha⟩ := s.surjective (t i); obtain ⟨b, hb⟩ := s.surjective (t j)
    --> a : Fin n;  ha : s a = t i;  b : Fin n;  hb : s b = t j
    have A : a = i ∨ a = j := by by_contra! c; /-> c : a ≠ i ∧ a ≠ j  ⊢ False -/ exact c.1 (t.injective ((k a c).symm.trans ha))
    have B : b = i ∨ b = j := by by_contra! c; /-> c : b ≠ i ∧ b ≠ j  ⊢ False -/ exact c.2 (t.injective ((k b c).symm.trans hb))
    have N : a ≠ b := fun c => h (t.injective (by rw [← ha, ← hb, c]))
    clear O hs ht
    rcases A with A | A
    --> A : a = i
    · apply h1; ext1 l; have := k l; /-> l : Fin n;  this : ¬l = i ∧ ¬l = j → s l = t l  ⊢ t l = s l -/ grind
    --> A : a = j
    · apply h2; ext1 l; have := k l; rw [Equiv.Perm.mul_apply, Equiv.swap_apply_def]; clear h1 h2; /-> l : Fin n;  this : ¬l = i ∧ ¬l = j → s l = t l  ⊢ t l = s (if l = i then j else if l = j then i else l) -/ grind
  rw [if_neg h, sum_congr rfl e, sum_sub_distrib, sum_ite_eq', sum_ite_eq', if_pos hs]
  --> ⊢ (… - if s * Equiv.swap i j ∈ SP n m then … else 0) = W2 μ w (p (s i) * p (s i)) (p (s j) * p (s j)) - if ↑(s i) < m ↔ ↑(s j) < m then W2 μ w (p (s i) * p (s j)) (p (s i) * p (s j)) else 0
  simp only [SP_swap hs, (mem_filter.1 hs).2]
end

section
variable {n : ℕ}
def Psi (m : ℕ) (p : Fin n → Sm) (x : Fin n → Space) : ℝ := ∑ s ∈ SP n m, sg s * ∏ i, p (s i) (x i)
lemma Psi_slat (m) (p : Fin n → Sm) (x) : Psi m p x = WW x * slat m (fun i => tl (p i)) x := by
  have := (WW_pos x).ne'
  --> this : WW x ≠ 0
  simp [slat, Psi, tl_ap, prod_mul_distrib, ← WW.eq_1, mul_sum, mul_left_comm (WW x), this]
lemma Psi_pauli (m) (p : Fin n → Sm) : Pauli m (Psi m p) := fun i j h k x => by
  --> ⊢ Psi m p (x ∘ ⇑(Equiv.swap i j)) = -Psi m p x
  rw [Psi, Psi, ← sum_neg_distrib]
  --> ⊢ ∑ s ∈ SP n m, sg s * ∏ i_1, ↑(p (s i_1)) ((x ∘ ⇑(Equiv.swap i j)) i_1) = ∑ x_1 ∈ SP n m, -(sg x_1 * ∏ i, ↑(p (x_1 i)) (x i))
  refine sum_equiv (Equiv.mulRight (Equiv.swap i j)) (fun s => ⟨fun hs => (SP_swap hs i j).2 k, fun hs => by simpa using (SP_swap hs i j).2 k⟩) fun s _ => ?_
  --> s : Equiv.Perm (Fin n);  x✝ : s ∈ SP n m
  --> ⊢ … = -(sg ((Equiv.mulRight (Equiv.swap i j)) s) * ∏ i_1, ↑(p (((Equiv.mulRight (Equiv.swap i j)) s) i_1)) (x i_1))
  rw [Equiv.coe_mulRight, sg_swap s h, neg_mul, neg_neg, ← Equiv.prod_comp (Equiv.swap i j)]; /-> ⊢ sg s * ∏ i_1, ↑(p (s ((Equiv.swap i j) i_1))) ((x ∘ ⇑(Equiv.swap i j)) ((Equiv.swap i j) i_1)) = sg s * ∏ i_1, ↑(p (((fun x => x * Equiv.swap i j) s) i_1)) (x i_1) -/ simp
variable (m : ℕ) {p : Fin n → Sm} (O : ∀ a b : Fin n, (a.val < m ↔ b.val < m) → ip (p a) (p b) = if a = b then 1 else 0)
def V2 (w : Space × Space → ℝ) (a b : Sm) : ℝ := ∫ x, a x * ∫ y, b y * w (x, y)
include O
lemma Psi_nm : HI (fun x => Psi m p x ^ 2) #(SP n m) := by
  rw [← slat_nm mw m (p := fun i => tl (p i)) (by simpa only [tl_ip])]
  --> ⊢ HI (fun x => Psi m p x ^ 2) ((EE mw) ((slat m fun i => tl (p i)) * slat m fun i => tl (p i)))
  exact EE_mw _ fun x => by rw [Psi_slat, BoundedContinuousFunction.mul_apply]; /-> x : Fin n → Space  ⊢ WW x ^ 2 * ((slat m fun i => tl (p i)) x * (slat m fun i => tl (p i)) x) = (WW x * (slat m fun i => tl (p i)) x) ^ 2 -/ ring
lemma Psi_two (w : BC (Space × Space)) : HI (fun x => (∑ i, ∑ j, if i = j then 0 else w (x i, x j)) * Psi m p x ^ 2)
    (#(SP n m) * ∑ a, ∑ b, (V2 w ((p a).mul (p a)) ((p b).mul (p b)) - if (a.val < m ↔ b.val < m) then V2 w ((p a).mul (p b)) ((p a).mul (p b)) else 0)) := by
  have : ∀ a b c d : Sm, V2 w (a.mul b) (c.mul d) = W2 mw w (tl a * tl b) (tl c * tl d) := fun a b c d => by
    --> a b c d : Sm  ⊢ V2 (⇑w) (a.mul b) (c.mul d) = W2 mw w (tl a * tl b) (tl c * tl d)
    simp only [V2, W2, mw_int, ← integral_const_mul]; congr! 4 with x y
    --> x y : Space
    --> ⊢ ↑(a.mul b) x * (↑(c.mul d) y * w (x, y)) = wt x ^ 2 * (wt y ^ 2 * ((tl a * tl b) x * (tl c * tl d) y * w (x, y)))
    have := wt_pos x; have := wt_pos y; simp [tl_ap]; /-> this✝ : 0 < wt x;  this : 0 < wt y  ⊢ ↑a x * ↑b x * (↑c y * ↑d y * w (x, y)) = wt x ^ 2 * (wt y ^ 2 * ((wt x)⁻¹ * ↑a x * ((wt x)⁻¹ * ↑b x) * ((wt y)⁻¹ * ↑c y * ((wt y)⁻¹ * ↑d y)) * w (x, y))) -/ field_simp
  simp only [this]; rw [← slat_two mw m (p := fun i => tl (p i)) (by simpa only [tl_ip])]
  --> ⊢ HI … ((EE mw) (((slat m fun i => tl (p i)) * slat m fun i => tl (p i)) * ∑ i, ∑ j, if i = j then 0 else on2 i j w))
  refine EE_mw _ fun x => ?_
  --> x : Fin n → Space  ⊢ WW x ^ 2 * … x = (∑ i, ∑ j, if i = j then 0 else w (x i, x j)) * Psi m p x ^ 2
  simp [Psi_slat, apply_ite (fun f : BC (Fin n → Space) => f x), on2]; /-> ⊢ WW x ^ 2 * ((slat m fun i => tl (p i)) x * (slat m fun i => tl (p i)) x * ∑ x_1, ∑ c, if x_1 = c then 0 else w (x x_1, x c)) = … * (WW x * (slat m fun i => tl (p i)) x) ^ 2 -/ ring
lemma Psi_kin : HI (kinetic (fun _ => 1) (Psi m p)) (#(SP n m) * ∑ a, kin (p a) (p a)) := by
  set G : Fin n → Fin 3 → Equiv.Perm (Fin n) → Fin n → Space → ℝ := fun i k s j => if j = i then pd k (p (s j)) else p (s j) with hG
  have dG : ∀ i k s j, Dec (G i k s j) := fun i k s j => by simp only [G]; split_ifs; /-> i : Fin n;  k : Fin 3;  s : Equiv.Perm (Fin n);  j : Fin n;  h✝ : j = i  ⊢ Dec (pd k ↑(p (s j))) -/ exacts [Sm.pdec _ _, Sm.dec _]
  have D : ∀ x i k, fderiv ℝ (Psi m p) x (Pi.single i (EuclideanSpace.single k 1)) = ∑ s ∈ SP n m, sg s * ∏ j, G i k s j (x j) := fun x i k => by
    --> x : Fin n → Space;  i : Fin n;  k : Fin 3
    --> ⊢ (fderiv ℝ (Psi m p) x) (Pi.single i (EuclideanSpace.single k 1)) = ∑ s ∈ SP n m, sg s * ∏ j, G i k s j (x j)
    have := (HasFDerivAt.fun_sum (u := SP n m) fun s _ => (HasFDerivAt.finsetProd (u := univ) fun j _ =>
      ((p (s j)).diff (x j)).hasFDerivAt.comp x (hasFDerivAt_apply (𝕜 := ℝ) j x)).const_mul (sg s)).fderiv
    --> this : fderiv ℝ (fun y => ∑ i ∈ SP n m, sg i * ∏ i_1, (↑(p (i i_1)) ∘ fun f => f i_1) y) x = ∑ i ∈ SP n m, sg i • ∑ i_1, (∏ j ∈ univ.erase i_1, (↑(p (i j)) ∘ fun f => f j) x) • fderiv ℝ (↑(p (i i_1))) (x i_1) ∘SL ContinuousLinearMap.proj i_1
    unfold Psi; erw [this]; simp only [_root_.sum_apply, _root_.smul_apply, smul_eq_mul]
    --> ⊢ ∑ x_1 ∈ SP n m, sg x_1 * ∑ x_2, (∏ j ∈ univ.erase x_2, (↑(p (x_1 j)) ∘ fun f => f j) x) * (fderiv ℝ (↑(p (x_1 x_2))) (x x_2) ∘SL ContinuousLinearMap.proj x_2) … = …
    refine sum_congr rfl fun s _ => ?_
    --> s : Equiv.Perm (Fin n);  x✝ : s ∈ SP n m
    --> ⊢ sg s * ∑ x_1, (∏ j ∈ univ.erase x_1, (↑(p (s j)) ∘ fun f => f j) x) * (fderiv ℝ (↑(p (s x_1))) (x x_1) ∘SL ContinuousLinearMap.proj x_1) … = sg s * ∏ j, G i k s j (x j)
    rw [sum_eq_single_of_mem i (mem_univ i) fun j _ h => by simp [h], ← prod_erase_mul univ _ (mem_univ i)]
    --> ⊢ sg s * ((∏ j ∈ univ.erase i, (↑(p (s j)) ∘ fun f => f j) x) * (fderiv ℝ (↑(p (s i))) (x i) ∘SL ContinuousLinearMap.proj i) …) = sg s * ((∏ x_1 ∈ univ.erase i, G i k s x_1 (x x_1)) * G i k s i (x i))
    congr 2
    --> ⊢ ∏ j ∈ univ.erase i, (↑(p (s j)) ∘ fun f => f j) x = ∏ x_1 ∈ univ.erase i, G i k s x_1 (x x_1)
    · exact prod_congr rfl fun j h => by simp [G, ne_of_mem_erase h]
    --> ⊢ … = G i k s i (x i)
    · simp [G, pd]
  have I : ∀ i k, HI (fun x : Fin n → Space => (∑ s ∈ SP n m, sg s * ∏ j, G i k s j (x j))^2) (∑ s ∈ SP n m, ∫ x, pd k (p (s i)) x * pd k (p (s i)) x) := fun i k => by
    --> i : Fin n;  k : Fin 3
    --> ⊢ HI (fun x => (∑ s ∈ SP n m, sg s * ∏ j, G i k s j (x j)) ^ 2) (∑ s ∈ SP n m, ∫ (x : Space), pd k (↑(p (s i))) x * pd k (↑(p (s i))) x)
    refine (HI.sum (SP n m) fun s _ => HI.sum (SP n m) fun t _ => HI.smul ⟨Integrable.fintype_prod fun j => ((dG i k s j).mul (dG i k t j)).int,
      integral_fintype_prod_volume_eq_prod fun j y => G i k s j y * G i k t j y⟩ (sg s * sg t)).congr (fun x => ?_) (sum_congr rfl fun s hs => ?_)
    --> x : Fin n → Space
    --> ⊢ ∑ i_1 ∈ SP n m, ∑ i_2 ∈ SP n m, sg i_1 * sg i_2 * ∏ i_3, G i k i_1 i_3 (x i_3) * G i k i_2 i_3 (x i_3) = …
    · rw [sq, sum_mul_sum]; /-> ⊢ … = ∑ i_1 ∈ SP n m, ∑ j ∈ SP n m, (sg i_1 * ∏ j, G i k i_1 j (x j)) * (sg j * ∏ j_1, G i k j j_1 (x j_1)) -/ simp only [prod_mul_distrib, mul_mul_mul_comm (sg _) (sg _)]
    --> s : Equiv.Perm (Fin n);  hs : s ∈ SP n m
    --> ⊢ ∑ i_1 ∈ SP n m, sg s * sg i_1 * ∏ i_2, ∫ (x : Space), G i k s i_2 x * G i k i_1 i_2 x = …
    rw [sum_eq_single_of_mem s hs, sg_sq, prod_eq_single_of_mem i (mem_univ i)]
    --> ⊢ 1 * ∫ (x : Space), G i k s i x * G i k s i x = ∫ (x : Space), pd k (↑(p (s i))) x * pd k (↑(p (s i))) x
    · simp [G]
    --> ⊢ ∀ b ∈ univ, b ≠ i → ∫ (x : Space), G i k s b x * G i k s b x = 1
    · intro j _ h; /-> j : Fin n;  a✝ : j ∈ univ;  h : j ≠ i  ⊢ ∫ (x : Space), G i k s j x * G i k s j x = 1 -/ simp [G, h, ← ip_def, O]
    --> ⊢ ∀ b ∈ SP n m, b ≠ s → sg s * sg b * ∏ i_1, ∫ (x : Space), G i k s i_1 x * G i k b i_1 x = 0
    intro t ht ne
    --> t : Equiv.Perm (Fin n);  ht : t ∈ SP n m;  ne : t ≠ s
    --> ⊢ sg s * sg t * ∏ i_1, ∫ (x : Space), G i k s i_1 x * G i k t i_1 x = 0
    obtain ⟨j, h1, h2⟩ : ∃ j, j ≠ i ∧ s j ≠ t j := by
      by_contra! c; apply ne; ext1 l
      --> c : ∀ (j : Fin n), j ≠ i → s j = t j;  l : Fin n  ⊢ t l = s l
      obtain ⟨a, ha⟩ := s.surjective (t i)
      --> a : Fin n;  ha : s a = t i
      have : a = i := by by_contra d; /-> d : ¬a = i  ⊢ False -/ exact d (t.injective ((c a d).symm.trans ha))
      rcases eq_or_ne l i with rfl | h; rw [← ha, this]; /-> h : l ≠ i -/ exact (c l h).symm
    rw [prod_eq_zero (mem_univ j), mul_zero]
    --> ⊢ ∫ (x : Space), G i k s j x * G i k t j x = 0
    simp [G, h1, ← ip_def, O _ _ (((mem_filter.1 hs).2 j).trans ((mem_filter.1 ht).2 j).symm), h2]
  refine (HI.sum univ fun i _ => (HI.sum univ fun k _ => I i k).smul (1/2)).congr (fun x => ?_) ?_
  --> x : Fin n → Space
  --> ⊢ ∑ i, 1 / 2 * ∑ i_1, (∑ s ∈ SP n m, sg s * ∏ j, G i i_1 s j (x j)) ^ 2 = kinetic (fun x => 1) (Psi m p) x
  · simp only [kinetic, D, mul_sum, mul_one, one_div_mul_eq_div]
  --> ⊢ ∑ i, 1 / 2 * ∑ i_1, ∑ s ∈ SP n m, ∫ (x : Space), pd i_1 (↑(p (s i))) x * pd i_1 (↑(p (s i))) x = ↑(#(SP n m)) * ∑ a, (kin (p a)) (p a)
  · simp only [sum_comm (s := (univ : Finset (Fin 3))), one_div_mul_eq_div, sum_div (SP n m), ← kin_def]
    --> ⊢ ∑ i, ∑ i_1 ∈ SP n m, (kin (p (i_1 i))) (p (i_1 i)) = ↑(#(SP n m)) * ∑ a, (kin (p a)) (p a)
    rw [sum_comm, ← nsmul_eq_mul, ← sum_const]; /-> ⊢ ∑ y ∈ SP n m, ∑ x, (kin (p (y x))) (p (y x)) = ∑ _x ∈ SP n m, ∑ a, (kin (p a)) (p a) -/ exact sum_congr rfl fun s _ => Equiv.sum_comp s fun a => kin (p a) (p a)
omit O in
lemma cutoff {V F : (Fin n → Space) → ℝ} {N T U E : ℝ} (sm : ContDiff ℝ (⊤ : ℕ∞) F) (pa : Pauli m F) (hN : HI (fun x => F x ^ 2) N) (N0 : 0 < N)
    (hT : HI (kinetic (fun _ => 1) F) T) (hU : HI (fun x => V x * F x ^ 2) U) (lt : T + U < N * E) :
    ∃ P : St n m, ∫ x, (kinetic (fun _ => 1) P.f x + V x * P.f x ^ 2) < E := by
  obtain ⟨b, bs, bc, b0, bsym⟩ : ∃ b : (Fin n → Space) → ℝ, ContDiff ℝ (⊤ : ℕ∞) b ∧ HasCompactSupport b ∧ b 0 = 1 ∧ ∀ (s : Equiv.Perm (Fin n)) x, b (x ∘ s) = b x := by
    let c : ContDiffBump (0 : Space) := ⟨1, 2, one_pos, one_lt_two⟩
    refine ⟨fun x => ∏ i, c (x i), contDiff_prod fun i _ => c.contDiff.comp (contDiff_apply ℝ _ i), ?_, ?_, fun s x => Equiv.prod_comp s fun i => c (x i)⟩
    --> ⊢ HasCompactSupport fun x => ∏ i, ↑c (x i)
    · refine .intro (isCompact_univ_pi fun _ => c.hasCompactSupport) fun x hx => ?_
      --> x : Fin n → Space;  hx : x ∉ Set.univ.pi fun x => tsupport ↑c  ⊢ ∏ i, ↑c (x i) = 0
      simp only [Set.mem_univ_pi, not_forall] at hx; obtain ⟨i, hi⟩ := hx
      --> i : Fin n;  hi : x i ∉ tsupport ↑c
      exact prod_eq_zero (mem_univ i) (image_eq_zero_of_notMem_tsupport hi)
    --> ⊢ (fun x => ∏ i, ↑c (x i)) 0 = 1
    · simp [c.one_of_mem_closedBall (x := 0) (by simp [c])]
  obtain ⟨A, hA⟩ := bc.exists_bound_of_continuous bs.continuous
  --> A : ℝ;  hA : ∀ (x : Fin n → Space), ‖b x‖ ≤ A
  have cb' := bs.continuous_fderiv (by simp); have cF' := sm.continuous_fderiv (by simp); have cb := bs.continuous; have cF := sm.continuous
  --> cb' : Continuous (fderiv ℝ b);  cF' : Continuous (fderiv ℝ F);  cb : Continuous b;  cF : Continuous F
  set v : Fin n → Fin 3 → Fin n → Space := fun i k => Pi.single i (EuclideanSpace.single k 1)
  choose B hB using fun i k => (bc.fderiv_apply ℝ (v i k)).exists_bound_of_continuous (cb'.clm_apply continuous_const)
  --> B : Fin n → Fin 3 → ℝ
  --> hB : ∀ (i : Fin n) (k : Fin 3) (x : Fin n → Space), ‖(fderiv ℝ b x) (v i k)‖ ≤ B i k
  have D : ∀ c t x, kinetic (fun _ => 1) (fun x => c * (b (t • x) * F x)) x =
      c^2 * ∑ i, ∑ k, (b (t • x) * fderiv ℝ F x (v i k) + t * fderiv ℝ b (t • x) (v i k) * F x)^2 / 2 := fun (c t : ℝ) x => by
    --> c t : ℝ;  x : Fin n → Space
    --> ⊢ kinetic (fun x => 1) (fun x => c * (b (t • x) * F x)) x = c ^ 2 * ∑ i, ∑ k, (b (t • x) * (fderiv ℝ F x) (v i k) + t * (fderiv ℝ b (t • x)) (v i k) * F x) ^ 2 / 2
    have := ((((bs.differentiable (by simp) _).hasFDerivAt.comp x ((hasFDerivAt_id x).const_smul t)).fun_mul (sm.differentiable (by simp) x).hasFDerivAt).const_mul c).fderiv
    --> this : fderiv ℝ (fun y => c * ((b ∘ (t • id)) y * F y)) x = c • ((b ∘ (t • id)) x • fderiv ℝ F x + F x • fderiv ℝ b ((t • id) x) ∘SL (t • ContinuousLinearMap.id ℝ (Fin n → Space)))
    unfold kinetic; erw [this]; simp only [mul_sum]; congr! 2; simp [v]; /-> x✝¹ : Fin n;  a✝¹ : x✝¹ ∈ univ;  x✝ : Fin 3;  a✝ : x✝ ∈ univ  ⊢ (c * (b (t • x) * (fderiv ℝ F x) (Pi.single x✝¹ (EuclideanSpace.single x✝ 1))) + c * (F x * (t * (fderiv ℝ b (t • x)) (Pi.single x✝¹ (EuclideanSpace.single x✝ 1))))) ^ 2 / 2 = c ^ 2 * ((b (t • x) * (fderiv ℝ F x) (Pi.single x✝¹ (EuclideanSpace.single x✝ 1)) + t * (fderiv ℝ b (t • x)) (Pi.single x✝¹ (EuclideanSpace.single x✝ 1)) * F x) ^ 2 / 2) -/ ring
  --> D : ∀ (c t : ℝ) (x : Fin n → Space), kinetic (fun x => 1) (fun x => c * (b (t • x) * F x)) x = c ^ 2 * ∑ i, ∑ k, (b (t • x) * (fderiv ℝ F x) (v i k) + t * (fderiv ℝ b (t • x)) (v i k) * F x) ^ 2 / 2
  have sqb : ∀ {a A : ℝ}, ‖a‖ ≤ A → a^2 ≤ A^2 := fun h => sq_le_sq' (abs_le.1 h).1 (abs_le.1 h).2
  have L1 : ∀ {G : (Fin n → Space) → ℝ} {r}, HI G r → (∀ t : ℝ, Integrable fun x => b (t • x)^2 * G x) ∧
      Tendsto (fun t : ℝ => ∫ x, b (t • x)^2 * G x) (𝓝 0) (𝓝 r) := fun {G r} h => by
    --> G : (Fin n → Space) → ℝ;  r : ℝ;  h : HI G r
    --> ⊢ (∀ (t : ℝ), Integrable (fun x => b (t • x) ^ 2 * G x) volume) ∧ Tendsto (fun t => ∫ (x : Fin n → Space), b (t • x) ^ 2 * G x) (𝓝 0) (𝓝 r)
    have I : ∀ t : ℝ, Integrable fun x => b (t • x)^2 * G x := fun t => h.1.bdd_mul (c := A^2) (Continuous.aestronglyMeasurable (by fun_prop)) (.of_forall fun x => by simpa using sqb (hA _))
    refine ⟨I, (continuous_of_dominated (fun t => (I t).1) (fun t => .of_forall fun x => ?_) (h.1.norm.const_mul (A^2)) (.of_forall fun x => by fun_prop)).tendsto' _ _ (by simp [b0, h.2])⟩
    --> t : ℝ;  x : Fin n → Space  ⊢ ‖b (t • x) ^ 2 * G x‖ ≤ A ^ 2 * ‖G x‖
    rw [norm_mul]; gcongr; /-> ⊢ ‖b (t • x) ^ 2‖ ≤ A ^ 2 -/ simpa using sqb (hA _)
  set K := fun (t : ℝ) x => ∑ i, ∑ k, (b (t • x) * fderiv ℝ F x (v i k) + t * fderiv ℝ b (t • x) (v i k) * F x)^2 / 2 with hK
  have mK : ∀ t, AEStronglyMeasurable (K t) := fun t => Continuous.aestronglyMeasurable (by simp only [K]; /-> t : ℝ  ⊢ Continuous fun x => ∑ i, ∑ k, (b (t • x) * (fderiv ℝ F x) (v i k) + t * (fderiv ℝ b (t • x)) (v i k) * F x) ^ 2 / 2 -/ fun_prop)
  have IB := (hT.1.const_mul (2 * A^2)).fun_add (hN.1.const_mul (∑ i, ∑ k, B i k ^ 2))
  --> IB : Integrable (fun i => 2 * A ^ 2 * kinetic (fun x => 1) F i + (∑ i, ∑ k, B i k ^ 2) * F i ^ 2) volume
  have bK : ∀ᶠ t : ℝ in 𝓝 0, ∀ᵐ x, ‖K t x‖ ≤ 2 * A^2 * kinetic (fun _ => 1) F x + (∑ i, ∑ k, B i k ^ 2) * F x ^ 2 := by
    filter_upwards [Metric.closedBall_mem_nhds (0:ℝ) one_pos] with t ht
    --> t : ℝ;  ht : t ∈ Metric.closedBall 0 1
    refine .of_forall fun x => ?_
    --> x : Fin n → Space
    rw [Real.norm_of_nonneg (by positivity)]; simp only [K, kinetic, mul_sum, sum_mul, ← sum_add_distrib]
    --> ⊢ ∑ i, ∑ k, (b (t • x) * (fderiv ℝ F x) (v i k) + t * (fderiv ℝ b (t • x)) (v i k) * F x) ^ 2 / 2 ≤ ∑ x_1, ∑ x_2, (2 * A ^ 2 * ((fderiv ℝ F x) (Pi.single x_1 (EuclideanSpace.single x_2 1)) ^ 2 / (2 * 1)) + B x_1 x_2 ^ 2 * F x ^ 2)
    refine sum_le_sum fun i _ => sum_le_sum fun k _ => ?_
    --> i : Fin n;  x✝¹ : i ∈ univ;  k : Fin 3;  x✝ : k ∈ univ
    --> ⊢ … ≤ 2 * A ^ 2 * ((fderiv ℝ F x) (Pi.single i (EuclideanSpace.single k 1)) ^ 2 / (2 * 1)) + B i k ^ 2 * F x ^ 2
    have h1 := mul_le_mul_of_nonneg_right (sqb (hA (t • x))) (sq_nonneg (fderiv ℝ F x (v i k)))
    --> h1 : b (t • x) ^ 2 * (fderiv ℝ F x) (v i k) ^ 2 ≤ A ^ 2 * (fderiv ℝ F x) (v i k) ^ 2
    have h2 := mul_le_mul_of_nonneg_right (sqb (norm_mul_le_of_le (mem_closedBall_zero_iff.1 ht) (hB i k (t • x)))) (sq_nonneg (F x))
    --> h2 : (t * (fderiv ℝ b (t • x)) (v i k)) ^ 2 * F x ^ 2 ≤ (1 * B i k) ^ 2 * F x ^ 2
    linarith [sq_nonneg (b (t • x) * fderiv ℝ F x (v i k) - t * fderiv ℝ b (t • x) (v i k) * F x)]
  --> bK : ∀ᶠ (t : ℝ) in 𝓝 0, ∀ᵐ (x : Fin n → Space), ‖K t x‖ ≤ 2 * A ^ 2 * kinetic (fun x => 1) F x + (∑ i, ∑ k, B i k ^ 2) * F x ^ 2
  have L2 : Tendsto (fun t => ∫ x, K t x) (𝓝 0) (𝓝 T) := by
    convert (continuousAt_of_dominated (.of_forall mK) bK IB (.of_forall fun x => Continuous.continuousAt (by simp only [K]; fun_prop))).tendsto using 2
    --> ⊢ T = ∫ (a : Fin n → Space), K 0 a ∂volume
    rw [← hT.2]; /-> ⊢ ∫ (x : Fin n → Space), kinetic (fun x => 1) F x = ∫ (a : Fin n → Space), K 0 a ∂volume -/ simp [K, b0, kinetic, v]
  obtain ⟨t, ⟨h1, h2, h3⟩, t0⟩ := (((bK.and (((L1 hN).2.eventually_const_lt N0).and ((L2.add (L1 hU).2).eventually_lt ((L1 hN).2.mul_const E) lt))).filter_mono
    (nhdsWithin_le_nhds (s := {0}ᶜ))).and self_mem_nhdsWithin).exists
  --> t : ℝ;  t0 : t ∉ {0}
  --> h1 : ∀ᵐ (x : Fin n → Space), ‖K t x‖ ≤ 2 * A ^ 2 * kinetic (fun x => 1) F x + (∑ i, ∑ k, B i k ^ 2) * F x ^ 2
  --> h2 : 0 < ∫ (x : Fin n → Space), b (t • x) ^ 2 * F x ^ 2
  --> h3 : (∫ (x : Fin n → Space), K t x) + ∫ (x : Fin n → Space), b (t • x) ^ 2 * (V x * F x ^ 2) < (∫ (x : Fin n → Space), b (t • x) ^ 2 * F x ^ 2) * E
  set M := ∫ x, b (t • x)^2 * F x ^ 2
  have c2 : (√M⁻¹)^2 = M⁻¹ := Real.sq_sqrt (by positivity)
  refine ⟨⟨fun x => √M⁻¹ * (b (t • x) * F x), contDiff_const.mul ((bs.comp (contDiff_const_smul t)).mul sm), (bc.comp_smul t0).mul_right.mul_left, fun i j h k x => ?_, ?_⟩, ?_⟩
  --> i j : Fin n;  h : i ≠ j;  k : ↑i < m ↔ ↑j < m;  x : Fin n → Space
  --> ⊢ (fun x => √M⁻¹ * (b (t • x) * F x)) (x ∘ ⇑(Equiv.swap i j)) = -(fun x => √M⁻¹ * (b (t • x) * F x)) x
  · simp only [pa i j h k, show b (t • x ∘ Equiv.swap i j) = _ from bsym _ (t • x)]; /-> ⊢ √M⁻¹ * (b (t • x) * -F x) = -(√M⁻¹ * (b (t • x) * F x)) -/ ring
  --> ⊢ ∫ (x : Fin n → Space), (√M⁻¹ * (b (t • x) * F x)) ^ 2 = 1
  · simp only [mul_pow, c2, integral_const_mul]; /-> ⊢ M⁻¹ * ∫ (a : Fin n → Space), b (t • a) ^ 2 * F a ^ 2 = 1 -/ exact inv_mul_cancel₀ h2.ne'
  --> ⊢ ∫ (x : Fin n → Space), kinetic (fun x => 1) { f := fun x => √M⁻¹ * (b (t • x) * F x), sm := ⋯, cs := ⋯, pa := ⋯, nm := ⋯ }.f x + V x * { f := fun x => √M⁻¹ * (b (t • x) * F x), sm := ⋯, cs := ⋯, pa := ⋯, nm := ⋯ }.f x ^ 2 < E
  rw [← inv_mul_lt_iff₀ h2, ← integral_add (IB.mono' (mK t) h1) ((L1 hU).1 t), ← integral_const_mul] at h3
  --> h3 : ∫ (a : Fin n → Space), M⁻¹ * (K t a + b (t • a) ^ 2 * (V a * F a ^ 2)) < E
  refine lt_of_eq_of_lt ?_ h3; congr 1; ext x; simp only [D, mul_pow (√M⁻¹), c2, K]; /-> x : Fin n → Space  ⊢ M⁻¹ * ∑ i, ∑ k, (b (t • x) * (fderiv ℝ F x) (v i k) + t * (fderiv ℝ b (t • x)) (v i k) * F x) ^ 2 / 2 + V x * (M⁻¹ * (b (t • x) * F x) ^ 2) = M⁻¹ * (∑ i, ∑ k, (b (t • x) * (fderiv ℝ F x) (v i k) + t * (fderiv ℝ b (t • x)) (v i k) * F x) ^ 2 / 2 + b (t • x) ^ 2 * (V x * F x ^ 2)) -/ ring
end
end

/-! ## The integrals in numerics.py -/
section
open Numerics
lemma ea_pos (i) : 0 < ea i := by unfold ea; split_ifs with h; exacts [h, one_pos]
def zz (i : ℕ) : Space := !₂[ez i 0, ez i 1, ez i 2]
def pp (i j : ℕ) : Space := !₂[pz i j 0, pz i j 1, pz i j 2]
def rr (A : ℕ) : Space := !₂[rc A 0, rc A 1, rc A 2]
lemma zz_ap (i k) : zz i k = ez i k := by fin_cases k <;> rfl
lemma pp_ap (i j k) : pp i j k = pz i j k := by fin_cases k <;> rfl
lemma rr_ap (i k) : rr i k = rc i k := by fin_cases k <;> rfl
def G (i : ℕ) : Sm := gs (ea i) (zz i)
lemma G_ap (i x) : G i x = ga (ea i) (zz i) x := by rw [G, gs_fn (ea_pos i)]
lemma G_pos (i x) : 0 < G i x := by rw [G_ap]; /-> ⊢ 0 < ga (ea i) (zz i) x -/ exact ga_pos _ _ _
lemma npw_eq : npw = pw := rfl
lemma ew_eq (i) : ew i = pw (ea i) := rfl
lemma ew_pos (i) : 0 < ew i := pw_pos (ea_pos i)
lemma dd_eq (i j) : dd i j = ‖zz i - zz j‖^2 := (nsq (zz i) (zz j)).symm
lemma dp_eq (x : Space) (j) : dp (x 0) (x 1) (x 2) j = ‖x - zz j‖^2 := (nsq x (zz j)).symm
lemma dd_comm (i j) : dd i j = dd j i := by simp only [dd_eq, norm_sub_rev]
lemma pf_eq (i j) : pf i j = ga (ea i * ea j / (ea i + ea j)) (zz j) (zz i) := by rw [pf, dd_eq, ga]
lemma ea_add (i j) : 0 < ea i + ea j := add_pos (ea_pos i) (ea_pos j)
lemma GG (i j x) : G i x * G j x = pf i j * ga (ea i + ea j) (pp i j) x := by
  rw [G_ap, G_ap, ga_mul (ea_add i j), pf_eq]; congr 2; ext k; /-> k : Fin 3  ⊢ (mid (ea i) (ea j) (zz i) (zz j)).ofLp k = (pp i j).ofLp k -/ rw [mid_ap, pp_ap, zz_ap, zz_ap, pz]
lemma ov_eq (i j) : ip (G i) (G j) = ov i j := by rw [ov, pf_eq]; /-> ⊢ (ip (G i)) (G j) = ga (ea i * ea j / (ea i + ea j)) (zz j) (zz i) * npw (ea i + ea j) -/ exact ip_gs (ea_pos i) (ea_pos j) _ _
lemma ov_comm (i j) : ov i j = ov j i := by rw [← ov_eq, ip_comm, ov_eq]
lemma ki_eq (i j) : kin (G i) (G j) = ki i j := by simp only [ki, dd_eq, ← ov_eq]; /-> ⊢ (kin (G i)) (G j) = ea i * ea j / (ea i + ea j) * (3 - 2 * (ea i * ea j / (ea i + ea j)) * ‖zz i - zz j‖ ^ 2) * (ip (G i)) (G j) -/ exact kin_gs2 (ea_pos i) (ea_pos j) _ _
lemma int3 (i j l) {b : ℝ} (h : 0 < b) : ∫ x, G i x * G j x * ga b (zz l) x =
    pf i j * (exp (-((ea i + ea j) * b / (ea i + ea j + b)) * dp (pz i j 0) (pz i j 1) (pz i j 2) l) * npw (ea i + ea j + b)) := by
  simp only [GG, mul_assoc]; rw [integral_const_mul, int_ga2 (add_pos (ea_add i j) h), ga, ← dp_eq]; /-> ⊢ pf i j * (rexp (… * dp ((pp i j).ofLp 0) ((pp i j).ofLp 1) ((pp i j).ofLp 2) l) * pw (ea i + ea j + b)) = pf i j * (rexp (-((ea i + ea j) * b / (ea i + ea j + b)) * …) * npw (ea i + ea j + b)) -/ rfl
lemma ov3_eq (i j l) : ip ((G l).mul (G i)) (G j) = ov3 i j l := by
  refine Eq.trans ?_ (int3 i j l (ea_pos l)); /-> ⊢ (ip ((G l).mul (G i))) (G j) = ∫ (x : Space), ↑(G i) x * ↑(G j) x * ga (ea l) (zz l) x -/ simp only [ip_def, Sm.mul_ap, ← G_ap, mul_rotate (G l _)]
lemma merge {t i j} (h : ea t = ea i + ea j) (k : ∀ a < 3, b0 t a = b0 i a + b0 j a) : (G i).mul (G j) = pf i j • G t := by
  ext x; rw [Sm.mul_ap, GG, Sm.smul_ap, G_ap, h]; congr 2; ext a
  --> x : Space;  a : Fin 3  ⊢ (pp i j).ofLp a = (zz t).ofLp a
  have := ea_pos i; have := ea_pos j
  --> this✝ : 0 < ea i;  this : 0 < ea j
  simp only [pp_ap, zz_ap, pz, ez, h, k a a.2]; /-> ⊢ (ea i * (b0 i ↑a / ea i) + ea j * (b0 j ↑a / ea j)) / (ea i + ea j) = (b0 i ↑a + b0 j ↑a) / (ea i + ea j) -/ field_simp
lemma at_rr {i A a} (h : ea i = a ∧ ∀ k < 3, 1000 * b0 i k = a * rc0 A k) : zz i = rr A := by
  ext k; rw [zz_ap, rr_ap, ez, rc, div_eq_div_iff (ea_pos i).ne' (by norm_num), h.1]; /-> k : Fin 3  ⊢ b0 i ↑k * 1000 = rc0 A ↑k * a -/ linarith [h.2 k k.2]
def mu : Sm →ₗ[ℝ] Sm →ₗ[ℝ] Sm := LinearMap.mk₂ ℝ Sm.mul (fun _ _ _ => by ext; simp [add_mul]) (fun _ _ _ => by ext; /-> x✝ : Space  ⊢ ↑((x✝³ • x✝²).mul x✝¹) x✝ = ↑(x✝³ • x✝².mul x✝¹) x✝ -/ simp [mul_assoc])
  (fun _ _ _ => by ext; simp [mul_add]) (fun _ _ _ => by ext; /-> x✝ : Space  ⊢ ↑(x✝².mul (x✝³ • x✝¹)) x✝ = ↑(x✝³ • x✝².mul x✝¹) x✝ -/ simp [mul_left_comm])
lemma mu_eq (f g : Sm) : f.mul g = mu f g := rfl
@[simp] lemma mu_ap (f g : Sm) (x) : mu f g x = f x * g x := rfl
lemma mu_sym (w f g : Sm) : ip (mu w f) g = ip (mu w g) f := by simp only [ip_def, mu_ap, mul_right_comm (w _)]
lemma ov3_mu (i j l) : ip (mu (G l) (G i)) (G j) = ov3 i j l := ov3_eq i j l
lemma phi_eq {u : ℝ} (h : 0 < u) (r) : phi u r = π * Bf u r := by
  simp only [phi]; split_ifs with k
  --> k : 123e-13 < r  ⊢ erf (√r / √u) / √r = π * Bf u r
  exacts [(Bf_erf u (lt_trans (by norm_num) k)).symm, (Bf_boys h r).symm]
lemma wg_pos (i j) : 0 < wg i j := by unfold wg; /-> ⊢ 0 < if i = j then 1 else 2 -/ split_ifs <;> norm_num
lemma tri (n : ℕ) (F : ℕ → ℕ → ℝ) (h : ∀ i j, F i j = F j i) :
    ∑ i ∈ range n, ∑ j ∈ range (i + 1), wg i j * F i j = ∑ i ∈ range n, ∑ j ∈ range n, F i j := by
  induction n with
  | zero => simp
  | succ n ih =>
    rw [sum_range_succ, ih]; simp only [sum_range_succ, sum_add_distrib, h _ n]
    rw [sum_congr rfl (f := fun j => wg n j * F n j) (g := fun j => 2 * F n j) fun j hj => by rw [wg, if_neg (mem_range.1 hj).ne'], ← mul_sum, wg, if_pos rfl]; ring
lemma sum_le {i n : ℕ} (h : i < n) (f : ℕ → ℝ) : ∑ j ∈ range n, (if j ≤ i then f j else 0) = ∑ j ∈ range (i + 1), f j := by
  rw [← sum_filter]; congr 1; ext j; simp; /-> j : ℕ  ⊢ j ≤ i → j < n -/ omega
lemma scg {α} [AddCommMonoid α] {n : ℕ} {f g : ℕ → α} (h : ∀ i < n, f i = g i) : ∑ i ∈ range n, f i = ∑ i ∈ range n, g i :=
  sum_congr rfl fun i hi => h i (mem_range.1 hi)
lemma sle {n : ℕ} {f g : ℕ → ℝ} (h : ∀ i < n, f i ≤ g i) : ∑ i ∈ range n, f i ≤ ∑ i ∈ range n, g i :=
  sum_le_sum fun i hi => h i (mem_range.1 hi)
lemma flat {α} [AddCommMonoid α] (a b : ℕ) (f : ℕ → α) : ∑ i ∈ range (a * b), f i = ∑ i ∈ range a, ∑ j ∈ range b, f (i * b + j) := by
  induction a with
  | zero => simp
  | succ a ih => rw [add_mul, one_mul, sum_range_add, ih, sum_range_succ]
lemma dvm {b j : ℕ} (h : j < b) (i) : (i * b + j) / b = i ∧ (i * b + j) % b = j :=
  (Nat.div_mod_unique (by omega)).2 ⟨by ring, h⟩
def qf (n : ℕ) (A : ℕ → ℕ → ℝ) (x : ℕ → ℝ) : ℝ := ∑ i ∈ range n, ∑ j ∈ range n, x i * A i j * x j
lemma qf_tri {n : ℕ} {A B : ℕ → ℕ → ℝ} (h : ∀ i j, B i j = B j i) (e : ∀ i < n, ∀ j ≤ i, A i j = B i j) (x) :
    qf n (fun i j => if j ≤ i then wg i j * A i j else 0) x = qf n B x := by
  symm; rw [qf, ← tri n _ fun i j => by rw [h]; ring]; refine scg fun i hi => ?_
  --> i : ℕ;  hi : i < n
  --> ⊢ ∑ j ∈ range (i + 1), wg i j * (x i * B i j * x j) = ∑ j ∈ range n, x i * … i j * x j
  rw [← sum_le hi]; refine scg fun j _ => ?_
  --> j : ℕ;  x✝ : j < n  ⊢ (if j ≤ i then wg i j * (x i * B i j * x j) else 0) = …
  dsimp only; split_ifs with k; rw [e i hi j k]; ring; /-> k : ¬j ≤ i  ⊢ 0 = x i * 0 * x j -/ ring
def lin {V} [AddCommGroup V] [Module ℝ V] (n : ℕ) (x : ℕ → ℝ) (f : ℕ → V) : V := ∑ i ∈ range n, x i • f i
section
variable {V W : Type} [AddCommGroup V] [Module ℝ V] [AddCommGroup W] [Module ℝ W]
lemma lin_r (L : V →ₗ[ℝ] ℝ) (n x f) : L (lin n x f) = ∑ i ∈ range n, x i * L (f i) := by simp [lin]
lemma lin_m (L : V →ₗ[ℝ] W) (n x f) : L (lin n x f) = lin n x fun i => L (f i) := by simp [lin]
lemma lin_l (B : V →ₗ[ℝ] W →ₗ[ℝ] ℝ) (n x f g) : B (lin n x f) g = ∑ i ∈ range n, x i * B (f i) g := by simp [lin]
lemma lin_q (B : V →ₗ[ℝ] W →ₗ[ℝ] ℝ) (n x f g) : B (lin n x f) (lin n x g) = qf n (fun i j => B (f i) (g j)) x := by
  rw [lin_l]; refine scg fun i _ => ?_; rw [lin_r, mul_sum]; /-> i : ℕ;  x✝ : i < n  ⊢ ∑ i_1 ∈ range n, x i * (x i_1 * (B (f i)) (g i_1)) = ∑ j ∈ range n, x i * (fun i j => (B (f i)) (g j)) i j * x j -/ exact scg fun j _ => by ring
end
lemma gam_eq (F : Fx) (i j) : gam i j = Gam LA (ea i) (ea j) (dd i j) := by
  have u : 0 < eu i + eu j := add_pos (one_div_pos.2 (ea_pos i)) (one_div_pos.2 (ea_pos j))
  simp only [gam, Gam, ← one_div, ← eu.eq_1]; congr 2
  --> ⊢ (if i = j ∨ b0 i 2 * ea j = b0 j 2 * ea i ∧ b0 i 1 * ea j = b0 j 1 * ea i ∧ b0 i 0 * ea j = b0 j 0 * ea i then (2 / √PI * (ey i * ey j / √(eu i + eu j)) - LA * nec 0 √(eu i + eu j)) / PI else gam1 √(dd i j) √(eu i + eu j)) / (ey i * ey j) = Yf LA (eu i + eu j) (dd i j)
  rw [show ey i * ey j = dk LA (eu i + eu j) from (dk_add _ _ _).symm]
  --> ⊢ (if … then (2 / √PI * (dk LA (eu i + eu j) / √(eu i + eu j)) - LA * nec 0 √(eu i + eu j)) / PI else gam1 √(dd i j) √(eu i + eu j)) / dk LA (eu i + eu j) = Yf LA (eu i + eu j) (dd i j)
  have e : zz i = zz j ↔ b0 i 2 * ea j = b0 j 2 * ea i ∧ b0 i 1 * ea j = b0 j 1 * ea i ∧ b0 i 0 * ea j = b0 j 0 * ea i := by
    simp [zz, ez, div_eq_div_iff (ea_pos i).ne' (ea_pos j).ne']; /-> ⊢ b0 i 0 * ea j = b0 j 0 * ea i ∧ b0 i 1 * ea j = b0 j 1 * ea i ∧ b0 i 2 * ea j = b0 j 2 * ea i ↔ … -/ tauto
  simp only [← e]; split_ifs with h
  --> h : i = j ∨ zz i = zz j  ⊢ … / dk LA (eu i + eu j) = Yf LA (eu i + eu j) (dd i j)
  · rw [dd_eq, h.elim (congrArg zz) id, sub_self, norm_zero, zero_pow two_ne_zero, Yf_zero F.la u, Real.sq_sqrt u.le]; /-> ⊢ … = (2 / √π * (dk LA (eu i + eu j) / √(eu i + eu j)) - LA * ec LA 0 √(eu i + eu j)) / π / dk LA (eu i + eu j) -/ rfl
  --> h : ¬(i = j ∨ zz i = zz j)
  --> ⊢ gam1 √(dd i j) √(eu i + eu j) / dk LA (eu i + eu j) = Yf LA (eu i + eu j) (dd i j)
  · rw [dd_eq, Real.sqrt_sq (norm_nonneg _), Yf_pos F.la u (norm_pos_iff.2 (sub_ne_zero.2 (not_or.1 h).2))]; /-> ⊢ gam1 ‖zz i - zz j‖ √(eu i + eu j) / dk LA (eu i + eu j) = (ec LA (-‖zz i - zz j‖) √(eu i + eu j) / rexp (LA * ‖zz i - zz j‖) - ec LA ‖zz i - zz j‖ √(eu i + eu j) * rexp (LA * ‖zz i - zz j‖)) / (2 * π * ‖zz i - zz j‖) / dk LA (eu i + eu j) -/ rfl
lemma gam_comm (F : Fx) (i j) : gam i j = gam j i := by rw [gam_eq F, gam_eq F, Gam, Gam, dd_comm, add_comm, mul_comm (pw _)]
lemma gam2_eq (F : Fx) (i j) : gam2 i j = gam i j := by
  have : ∀ i j l, l ≠ 0 → gkey i j = l → gam i j = Gam LA (ge (l / 4)) (ge (l / 16 * 4 + l % 4)) ((gp (l / 16) 4 / gp (l / 16) 3)^2 * gd i j) := fun i j l h k => by
    --> l : ℕ;  h : l ≠ 0;  k : gkey i j = l
    --> ⊢ gam i j = Gam LA (ge (l / 4)) (ge (l / 16 * 4 + l % 4)) ((gp (l / 16) 4 / gp (l / 16) 3) ^ 2 * ↑(gd i j))
    unfold gkey at k; split_ifs at k with c; swap; /-> c : ¬(i < NL ∧ j < NL ∧ gl i / 4 = gl j / 4 ∧ 4 ≤ gl i);  k : 0 = l -/ exact absurd k.symm h
    --> c : i < NL ∧ j < NL ∧ gl i / 4 = gl j / 4 ∧ 4 ≤ gl i;  k : gl i * 4 + gl j % 4 = l
    obtain ⟨a, p, b⟩ := (F.gl i c.1).resolve_left (by omega); obtain ⟨a', p', b'⟩ := (F.gl j c.2.1).resolve_left (by omega)
    --> a : ea i = ge (gl i);  p : 0 < gp (gl i / 4) 3
    --> b : ∀ k < 3, b0 i k * gp (gl i / 4) 3 = (gp (gl i / 4) k + gp (gl i / 4) 4 * ↑(gc i k)) * ea i
    --> a' : ea j = ge (gl j);  p' : 0 < gp (gl j / 4) 3
    --> b' : ∀ k < 3, b0 j k * gp (gl j / 4) 3 = (gp (gl j / 4) k + gp (gl j / 4) 4 * ↑(gc j k)) * ea j
    have s : ∀ a b : ℕ, (((a - b + (b - a))^2 : ℕ) : ℝ) = (a - b)^2 := fun a b => by
      --> a b : ℕ  ⊢ ↑((a - b + (b - a)) ^ 2) = (↑a - ↑b) ^ 2
      rcases le_total a b with h | h <;> simp [Nat.sub_eq_zero_of_le h, h]; /-> h : a ≤ b  ⊢ (↑b - ↑a) ^ 2 = (↑a - ↑b) ^ 2 -/ ring
    rw [gam_eq F, gd, Nat.cast_sum]; simp only [s]
    --> ⊢ Gam LA (ea i) (ea j) (dd i j) = Gam LA (ge (l / 4)) (ge (l / 16 * 4 + l % 4)) ((gp (l / 16) 4 / gp (l / 16) 3) ^ 2 * ∑ x ∈ range 3, (↑(gc i x) - ↑(gc j x)) ^ 2)
    simp only [← div_eq_div_iff (ea_pos _).ne' p.ne', ← div_eq_div_iff (ea_pos _).ne' p'.ne', ← ez.eq_1] at b b'
    --> b : ∀ k < 3, ez i k = (gp (gl i / 4) k + gp (gl i / 4) 4 * ↑(gc i k)) / gp (gl i / 4) 3
    --> b' : ∀ k < 3, ez j k = (gp (gl j / 4) k + gp (gl j / 4) 4 * ↑(gc j k)) / gp (gl j / 4) 3
    rw [show l / 4 = gl i by omega, show l / 16 * 4 + l % 4 = gl j by omega, show l / 16 = gl i / 4 by omega]
    --> ⊢ Gam LA (ea i) (ea j) (dd i j) = Gam LA (ge (gl i)) (ge (gl j)) ((gp (gl i / 4) 4 / gp (gl i / 4) 3) ^ 2 * …)
    simp (disch := omega) only [dd, a, a', b, b', ← c.2.2.1, sum_range_succ, sum_range_zero]; congr 1; ring
  simp only [gam2]; split_ifs with h; swap; /-> h : ¬(gkey i j ≠ 0 ∧ gok (gkey i j) (gd i j) = 1)  ⊢ gam i j = gam i j -/ rfl
  --> h : gkey i j ≠ 0 ∧ gok (gkey i j) (gd i j) = 1  ⊢ gval (gkey i j) (gd i j) = gam i j
  obtain ⟨h, k⟩ := h; unfold gok at k; split_ifs at k with c
  --> h : gkey i j ≠ 0
  --> c : gr (gkey i j) (gd i j) 0 ≠ 0 ∧ gkey (gr (gkey i j) (gd i j) 0) (gr (gkey i j) (gd i j) 1) = gkey i j ∧ gd (gr (gkey i j) (gd i j) 0) (gr (gkey i j) (gd i j) 1) = gd i j
  --> k : 1 = 1
  rw [gval, if_neg c.1, this _ _ _ h c.2.1, c.2.2, this i j _ h rfl]
abbrev Fn := ℕ →₀ ℝ
def sgl (i : ℕ) : Fn := Finsupp.single i 1
def ev : Fn →ₗ[ℝ] Sm := Finsupp.linearCombination ℝ G
def GB : Fn →ₗ[ℝ] Fn →ₗ[ℝ] ℝ := Finsupp.linearCombination ℝ fun i => Finsupp.linearCombination ℝ (gam i)
lemma ev_sgl (i) : ev (sgl i) = G i := by simp [ev, sgl]
lemma GB_sgl (i j) : GB (sgl i) (sgl j) = gam i j := by simp [GB, sgl]
lemma GB_ap (p q : Fn) : GB p q = ∑ i ∈ p.support, ∑ j ∈ q.support, p i * gam i j * q j := by
  simp [GB, Finsupp.linearCombination_apply, Finsupp.sum, mul_sum, mul_assoc, mul_comm (q _)]
lemma GB_comm (F : Fx) (p q) : GB p q = GB q p := by
  rw [GB_ap, GB_ap, sum_comm]; congr! 2 with i _ j; rw [gam_comm F]; /-> i : ℕ;  a✝¹ : i ∈ q.support;  j : ℕ;  a✝ : j ∈ p.support  ⊢ p j * gam i j * q i = q i * gam i j * p j -/ ring
lemma GB_dual (F : Fx) (p f) : 2 * ip (ev p) f ≤ fa LA f f + GB p p := by
  simp only [GB_ap, gam_eq F, dd_eq]; /-> ⊢ 2 * (ip (ev p)) f ≤ ((fa LA) f) f + ∑ x ∈ p.support, ∑ x_1 ∈ p.support, p x * Gam LA (ea x) (ea x_1) (‖zz x - zz x_1‖ ^ 2) * p x_1 -/ exact dual_gs LA p.support p ea zz ea_pos f
lemma nuclei_eq (F : Fx) : nuclei = (List.range 15).map fun A => (zc A, rr A) := by
  simp only [nuclei, List.range_succ, List.range_zero, List.nil_append, List.cons_append, List.map_cons, List.map_nil, rr, rc, F.nuc]; norm_num
lemma ENN_eq (F : Fx) : nuclearRepulsion nuclei = ENN := by
  have : ∀ n (f : ℕ → ℝ × Space), nuclearRepulsion ((List.range n).map f) =
      ∑ A ∈ range n, ∑ B ∈ range (n - 1 - A), (f A).1 * (f (A + B + 1)).1 / ‖(f A).2 - (f (A + B + 1)).2‖ := fun n => by
    --> n : ℕ
    --> ⊢ ∀ (f : ℕ → ℝ × Space), nuclearRepulsion (List.map f (List.range n)) = ∑ A ∈ range n, ∑ B ∈ range (n - 1 - A), (f A).1 * (f (A + B + 1)).1 / ‖(f A).2 - (f (A + B + 1)).2‖
    induction n with
    --> ⊢ ∀ (f : ℕ → ℝ × Space), nuclearRepulsion (List.map f (List.range 0)) = ∑ A ∈ range 0, ∑ B ∈ range (0 - 1 - A), …
    | zero => intro f; /-> f : ℕ → ℝ × Space -/ rfl
    | succ n ih =>
      --> ih : ∀ (f : ℕ → ℝ × Space), nuclearRepulsion (List.map f (List.range n)) = ∑ A ∈ range n, ∑ B ∈ range (n - 1 - A), (f A).1 * (f (A + B + 1)).1 / ‖(f A).2 - (f (A + B + 1)).2‖
      --> ⊢ ∀ (f : ℕ → ℝ × Space), nuclearRepulsion (List.map f (List.range (n + 1))) = ∑ A ∈ range (n + 1), ∑ B ∈ range (n + 1 - 1 - A), …
      intro f; rw [List.range_succ_eq_map, List.map_cons, nuclearRepulsion, List.map_map, List.map_map, List.map_map, ih, sum_range_succ' _ n, add_comm]
      --> f : ℕ → ℝ × Space  ⊢ (long)
      congr 1
      --> ⊢ ∑ A ∈ range n, ∑ B ∈ range (n - 1 - A), ((f ∘ Nat.succ) A).1 * ((f ∘ Nat.succ) (A + B + 1)).1 / ‖((f ∘ Nat.succ) A).2 - ((f ∘ Nat.succ) (A + B + 1)).2‖ = ∑ k ∈ range n, ∑ B ∈ range (n + 1 - 1 - (k + 1)), (f (k + 1)).1 * (f (k + 1 + B + 1)).1 / ‖(f (k + 1)).2 - (f (k + 1 + B + 1)).2‖
      · exact scg fun A _ => sum_congr (by congr 1; omega) fun B _ => by simp [add_right_comm A 1 B]
      --> ⊢ (List.map (((fun m => (f 0).1 * m.1 / ‖(f 0).2 - m.2‖) ∘ f) ∘ Nat.succ) (List.range n)).sum = ∑ B ∈ range (n + 1 - 1 - 0), (f 0).1 * (f (0 + B + 1)).1 / ‖(f 0).2 - (f (0 + B + 1)).2‖
      · simp only [zero_add]; /-> ⊢ … = ∑ x ∈ range (n + 1 - 1 - 0), (f 0).1 * (f (x + 1)).1 / ‖(f 0).2 - (f (x + 1)).2‖ -/ rfl
  rw [nuclei_eq F, this]; refine scg fun A _ => scg fun B _ => ?_
  --> A : ℕ;  x✝¹ : A < 15;  B : ℕ;  x✝ : B < 15 - 1 - A
  --> ⊢ (zc A, rr A).1 * (zc (A + B + 1), rr (A + B + 1)).1 / ‖(zc A, rr A).2 - (zc (A + B + 1), rr (A + B + 1)).2‖ = zc A * zc (A + B + 1) / √((rc A 0 - rc (A + B + 1) 0) ^ 2 + (rc A 1 - rc (A + B + 1) 1) ^ 2 + (rc A 2 - rc (A + B + 1) 2) ^ 2)
  rw [← Real.sqrt_sq (norm_nonneg _), nsq]; /-> ⊢ … / √(((zc A, rr A).2.ofLp 0 - (zc (A + B + 1), rr (A + B + 1)).2.ofLp 0) ^ 2 + ((zc A, rr A).2.ofLp 1 - (zc (A + B + 1), rr (A + B + 1)).2.ofLp 1) ^ 2 + ((zc A, rr A).2.ofLp 2 - (zc (A + B + 1), rr (A + B + 1)).2.ofLp 2) ^ 2) = … -/ rfl
lemma pot_eq (F : Fx) {n} (x : Fin n → Space) : coulomb nuclei x + nuclearRepulsion nuclei =
    ∑ i, ∑ j ∈ Iio i, 1 / ‖x i - x j‖ - ∑ i, ∑ A ∈ range 15, zc A * (1 / ‖x i - rr A‖) + ENN := by
  rw [ENN_eq F, coulomb, sum_sub_distrib, nuclei_eq F]; simp only [List.map_map, mul_one_div]; /-> ⊢ ∑ x_1, ∑ j < x_1, 1 / ‖x x_1 - x j‖ - ∑ x_1, (List.map ((fun n => n.1 / ‖x x_1 - n.2‖) ∘ fun A => (zc A, rr A)) (List.range 15)).sum + ENN = ∑ x_1, ∑ j < x_1, 1 / ‖x x_1 - x j‖ - ∑ x_1, ∑ x_2 ∈ range 15, zc x_2 / ‖x x_1 - rr x_2‖ + ENN -/ rfl
lemma generic (n : ℕ) : ∀ᵐ x : Fin n → Space, (∀ i j, i ≠ j → 0 < ‖x i - x j‖) ∧ ∀ i A, 0 < ‖x i - rr A‖ := by
  simp only [eventually_and, ae_all_iff, norm_pos_iff, sub_ne_zero]
  --> ⊢ (∀ (i i_1 : Fin n), i ≠ i_1 → ∀ᵐ (a : Fin n → Space), a i ≠ a i_1) ∧ ∀ (i : Fin n) (i_1 : ℕ), ∀ᵐ (a : Fin n → Space), a i ≠ rr i_1
  refine ⟨fun i j h => ?_, fun i A => Measure.ae_eval_ne _ i _⟩
  --> i j : Fin n;  h : i ≠ j  ⊢ ∀ᵐ (a : Fin n → Space), a i ≠ a j
  obtain ⟨v, hv⟩ := exists_ne (0 : Space)
  --> v : Space;  hv : v ≠ 0
  have := Measure.addHaar_submodule (volume : Measure (Fin n → Space)) (LinearMap.eqLocus (LinearMap.proj i : _ →ₗ[ℝ] Space) (LinearMap.proj j)) fun e => by
    --> e : (LinearMap.proj i).eqLocus (LinearMap.proj j) = ⊤  ⊢ False
    have := Submodule.eq_top_iff'.1 e (Pi.single i v); /-> this : Pi.single i v ∈ (LinearMap.proj i).eqLocus (LinearMap.proj j) -/ simp [h.symm, hv] at this
  --> this : volume ↑((LinearMap.proj i).eqLocus (LinearMap.proj j)) = 0
  exact measure_eq_zero_iff_ae_notMem.1 this
lemma pairs {n} (w : Fin n → Fin n → ℝ) (h : ∀ i j, w i j = w j i) : ∑ i, ∑ j, w i j = 2 * ∑ i, ∑ j ∈ Iio i, w i j + ∑ i, w i i := by
  have : ∀ i j, w i j = (if j < i then w i j else 0) + (if i < j then w j i else 0) + if i = j then w i i else 0 := by grind
  rw [sum_congr rfl fun i _ => sum_congr rfl fun j _ => this i j]; simp only [sum_add_distrib]
  rw [sum_comm (f := fun i j => if i < j then w j i else 0), two_mul]; simp only [Fintype.sum_ite_eq]; simp only [← sum_filter, filter_gt_eq_Iio]
end

/-! ## The upper bound -/
section
open Numerics
def uf (k : ℕ) : Sm := lin NU (UQ k) fun i => G (UO + i)
lemma uf_orth (F : Fx) : ∀ n ≤ 21, ∀ k < n, ∀ j < n, ip (uf k) (uf j) = if k = j then 1 else 0 := by
  intro n; induction n with
  --> ⊢ 0 ≤ 21 → ∀ k < 0, ∀ j < 0, (ip (uf k)) (uf j) = if k = j then 1 else 0
  | zero => simp
  | succ n ih =>
    --> n : ℕ;  ih : n ≤ 21 → ∀ k < n, ∀ j < n, (ip (uf k)) (uf j) = if k = j then 1 else 0
    --> ⊢ n + 1 ≤ 21 → ∀ k < n + 1, ∀ j < n + 1, (ip (uf k)) (uf j) = if k = j then 1 else 0
    intro hn; replace ih := ih (by omega)
    --> hn : n + 1 ≤ 21;  ih : ∀ k < n, ∀ j < n, (ip (uf k)) (uf j) = if k = j then 1 else 0
    obtain ⟨c, hc⟩ : ∃ c, c = lin NU (uc n) fun i => G (UO + i) := ⟨_, rfl⟩
    have e : ∀ x, ∑ l ∈ range NU, x l * UC n l = ip (lin NU x fun i => G (UO + i)) c := fun x => by
      --> x : ℕ → ℝ  ⊢ ∑ l ∈ range NU, x l * UC n l = (ip (lin NU x fun i => G (UO + i))) c
      rw [lin_l]; /-> ⊢ ∑ l ∈ range NU, x l * UC n l = ∑ i ∈ range NU, x i * (ip (G (UO + i))) c -/ simp only [hc, lin_r, ov_eq, UC, US]
    have p := F.gs n hn; simp only [e, ← uf.eq_1, ← hc] at p
    --> p : 0 < (ip c) c - ∑ x ∈ range n, (ip (uf x)) c ^ 2
    obtain ⟨N, hN⟩ : ∃ N, N = ip c c - ∑ j ∈ range n, ip (uf j) c ^ 2 := ⟨_, rfl⟩
    have u : uf n = (√N)⁻¹ • (c - lin n (fun j => ip (uf j) c) uf) := by
      have : ∀ i, UQ n i = (√N)⁻¹ * (uc n i - ∑ j ∈ range n, ip (uf j) c * UQ j i) := fun i => by
        --> i : ℕ  ⊢ UQ n i = (√N)⁻¹ * (uc n i - ∑ j ∈ range n, (ip (uf j)) c * UQ j i)
        rw [UQ]; simp only [e, ← uf.eq_1, ← hc, ← hN]; /-> ⊢ (uc n i - ∑ x ∈ range n, (ip (uf x)) c * UQ x i) / √N = (√N)⁻¹ * (uc n i - ∑ x ∈ range n, (ip (uf x)) c * UQ x i) -/ ring
      generalize ha : (fun j => ip (uf j) c) = a
      --> a : ℕ → ℝ;  ha : (fun j => (ip (uf j)) c) = a  ⊢ uf n = (√N)⁻¹ • (c - lin n a uf)
      simp only [congrFun ha] at this
      --> this : ∀ (i : ℕ), UQ n i = (√N)⁻¹ * (uc n i - ∑ x ∈ range n, a x * UQ x i)
      simp only [lin, uf, this, hc, mul_smul, sub_smul, sum_smul, ← smul_sum, sum_sub_distrib]; rw [sum_comm]; /-> ⊢ (√N)⁻¹ • (∑ x ∈ range NU, uc n x • G (UO + x) - ∑ y ∈ range n, ∑ x ∈ range NU, a y • UQ y x • G (UO + x)) = (√N)⁻¹ • (∑ x ∈ range NU, uc n x • G (UO + x) - ∑ x ∈ range n, a x • ∑ x_1 ∈ range NU, UQ x x_1 • G (UO + x_1)) -/ simp only [smul_sum]
    have o : ∀ j < n, ip (uf j) (uf n) = 0 := fun j hj => by
      --> j : ℕ;  hj : j < n  ⊢ (ip (uf j)) (uf n) = 0
      rw [u, map_smul, map_sub, lin_r, scg fun l hl => by rw [ih j hj l hl]]; /-> ⊢ (√N)⁻¹ • ((ip (uf j)) c - ∑ i ∈ range n, (ip (uf i)) c * if j = i then 1 else 0) = 0 -/ simp [hj]
    have s : ip (uf n) (uf n) = 1 := by
      nth_rw 1 [u]; rw [map_smul, map_sub, LinearMap.smul_apply, LinearMap.sub_apply, lin_l, scg fun l hl => by rw [o l hl]]
      --> ⊢ (√N)⁻¹ • ((ip c) (uf n) - ∑ i ∈ range n, (ip (uf i)) c * 0) = 1
      simp only [u, mul_zero, sum_const_zero, sub_zero, map_smul, map_sub, lin_r, ip_comm c (uf _), ← sq, ← hN, smul_eq_mul]
      --> ⊢ (√N)⁻¹ * ((√N)⁻¹ * N) = 1
      rw [← hN] at p; field_simp; /-> p : 0 < N  ⊢ N = √N ^ 2 -/ exact (Real.sq_sqrt p.le).symm
    intro k hk j hj
    --> k : ℕ;  hk : k < n + 1;  j : ℕ;  hj : j < n + 1
    rcases Nat.lt_succ_iff_lt_or_eq.1 hk with a | a <;> rcases Nat.lt_succ_iff_lt_or_eq.1 hj with b | b
    --> a : k < n;  b : j < n
    · exact ih k a j b
    --> a : k < n;  b : j = n
    · rw [b, o k a, if_neg a.ne]
    --> a : k = n;  b : j < n
    · rw [a, ip_comm, o j b, if_neg b.ne']
    --> a : k = n;  b : j = n
    · rw [a, b, s, if_pos rfl]
@[fun_prop] lemma Bf_cont (u) : Continuous (Bf u) :=
  (intervalIntegral.continuous_parametric_intervalIntegral_of_continuous' (by fun_prop) _ _).const_mul _
lemma Bf_le {u v r : ℝ} (h : 0 < u) (k : u ≤ v) (hr : 0 ≤ r) : Bf v r ≤ Bf u 0 := by
  refine mul_le_mul_of_nonneg_left ((intervalIntegral.integral_mono_on (g := fun _ => 1) (by positivity)
    (Continuous.intervalIntegrable (by fun_prop) _ _) (by simp) fun t _ => by simp; positivity).trans ?_) (by positivity)
  --> ⊢ ∫ (u : ℝ) in 0..(√v)⁻¹, 1 ≤ ∫ (t : ℝ) in 0..(√u)⁻¹, rexp (-0 * t ^ 2)
  simp; /-> ⊢ (√v)⁻¹ ≤ (√u)⁻¹ -/ gcongr
lemma Bf_nb {v : ℝ} (h : 0 < v) (r : ℝ) : ‖π * Bf v (r^2)‖ ≤ π * Bf v 0 := by
  rw [Real.norm_of_nonneg (mul_nonneg Real.pi_pos.le (Bf_nn _ _))]; gcongr; /-> ⊢ Bf v (r ^ 2) ≤ Bf v 0 -/ exact Bf_le h le_rfl (sq_nonneg _)
def US2 := range NU ×ˢ range NU
def ucf (k l : ℕ) (s : ℕ × ℕ) : ℝ := UQ k s.1 * UQ l s.2 * US s.1 s.2
def upp (s : ℕ × ℕ) := pp (UO + s.1) (UO + s.2)
lemma UU_pos (i j) : 0 < UU i j := one_div_pos.2 (ea_add _ _)
lemma uf_pot (k l) {v : ℝ} (h : 0 < v) (z : Space) : HI (fun y => (uf k).mul (uf l) y * (π * Bf v (‖y - z‖^2)))
    (∑ s ∈ US2, ucf k l s * (π * Bf (UU s.1 s.2 + v) (‖upp s - z‖^2))) := by
  refine (HI.sum US2 fun s _ => HI.smul (f := fun y => ns (UU s.1 s.2) (upp s) y * (π * Bf v (‖y - z‖^2))) ⟨?_, ?_⟩ (ucf k l s)).congr (fun y => ?_) rfl
  --> s : ℕ × ℕ;  x✝ : s ∈ US2
  --> ⊢ Integrable (fun y => ↑(ns (UU s.1 s.2) (upp s)) y * (π * Bf v (‖y - z‖ ^ 2))) volume
  · exact (Sm.dec _).int.mul_bdd (Continuous.aestronglyMeasurable (by fun_prop)) (.of_forall fun _ => Bf_nb h _)
  --> s : ℕ × ℕ;  x✝ : s ∈ US2
  --> ⊢ ∫ (x : Space), (fun y => ↑(ns (UU s.1 s.2) (upp s)) y * (π * Bf v (‖y - z‖ ^ 2))) x = π * …
  · simp only [mul_left_comm _ π]; /-> ⊢ ∫ (x : Space), π * (↑(ns (UU s.1 s.2) (upp s)) x * Bf v (‖x - z‖ ^ 2)) = … -/ rw [integral_const_mul, conv_Bf (UU_pos _ _) h]
  --> y : Space  ⊢ ∑ i ∈ US2, ucf k l i * (↑(ns (UU i.1 i.2) (upp i)) y * (π * Bf v (‖y - z‖ ^ 2))) = …
  simp only [← mul_assoc (ucf _ _ _), ← sum_mul]; congr 1
  --> ⊢ ∑ i ∈ US2, ucf k l i * ↑(ns (UU i.1 i.2) (upp i)) y = ↑((uf k).mul (uf l)) y
  simp only [Sm.mul_ap, uf, lin, Sm.sum_ap, Sm.smul_ap, sum_mul_sum, US2, sum_product]; refine scg fun i _ => scg fun j _ => ?_
  --> i : ℕ;  x✝¹ : i < NU;  j : ℕ;  x✝ : j < NU
  --> ⊢ ucf k l (i, j) * ↑(ns (UU i j) (upp (i, j))) y = UQ k i * ↑(G (UO + i)) y * (UQ l j * ↑(G (UO + j)) y)
  rw [mul_mul_mul_comm, GG, ← gs_fn (ea_add _ _), gs_ns (ea_add _ _)]; simp only [ucf, US, ov, UU, upp, one_div, npw_eq, Sm.smul_ap]; /-> ⊢ UQ k i * UQ l j * (pf (UO + i) (UO + j) * pw (ea (UO + i) + ea (UO + j))) * ↑(ns (ea (UO + i) + ea (UO + j))⁻¹ (pp (UO + i) (UO + j))) y = UQ k i * UQ l j * (pf (UO + i) (UO + j) * (pw (ea (UO + i) + ea (UO + j)) * ↑(ns (ea (UO + i) + ea (UO + j))⁻¹ (pp (UO + i) (UO + j))) y)) -/ ring
lemma fatou {Y : Type} [MeasureSpace Y] {f : ℕ → Y → ℝ} {g : Y → ℝ} {r : ℕ → ℝ} {s} (h : ∀ j, HI (f j) (r j)) (t : Tendsto r atTop (𝓝 s))
    (p : ∀ j x, 0 ≤ f j x) (l : ∀ᵐ x, (∀ j, f j x ≤ g x) ∧ Tendsto (f · x) atTop (𝓝 (g x))) : HI g s := by
  have I : Integrable g := by
    refine ⟨aestronglyMeasurable_of_tendsto_ae atTop (fun j => (h j).1.1) (l.mono fun _ h => h.2), ?_⟩
    --> ⊢ HasFiniteIntegral g volume
    rw [HasFiniteIntegral, lintegral_congr_ae (l.mono fun x h => h.2.enorm.liminf_eq.symm)]
    --> ⊢ ∫⁻ (a : Y), liminf (fun x => ‖f x a‖ₑ) atTop < ⊤
    refine (lintegral_liminf_le' fun j => (h j).1.1.enorm).trans_lt ?_
    --> ⊢ liminf (fun i => ∫⁻ (a : Y), ‖f i a‖ₑ) atTop < ⊤
    simp only [← ofReal_integral_norm_eq_lintegral_enorm (h _).1, Real.norm_of_nonneg (p _ _), (h _).2]
    --> ⊢ liminf (fun i => ENNReal.ofReal (r i)) atTop < ⊤
    rw [(ENNReal.tendsto_ofReal t).liminf_eq]; /-> ⊢ ENNReal.ofReal s < ⊤ -/ simp
  refine ⟨I, tendsto_nhds_unique ?_ t⟩
  --> ⊢ Tendsto r atTop (𝓝 (∫ (x : Y), g x))
  simpa only [(h _).2] using tendsto_integral_of_dominated_convergence g (fun j => (h j).1.1) I
    (fun j => l.mono fun x h => by rw [Real.norm_of_nonneg (p _ _)]; exact h.1 j) (l.mono fun _ h => h.2)
lemma sum42 (f : ℕ → Prop → ℝ) : ∑ a : Fin 42, f (a.val % 21) (a.val < 21) = ∑ k ∈ range 21, (f k True + f k False) := by
  rw [Fin.sum_univ_eq_sum_range (fun a => f (a % 21) (a < 21)), sum_range_add _ 21 21, ← sum_add_distrib]
  --> ⊢ ∑ x ∈ range 21, (f (x % 21) (x < 21) + f ((21 + x) % 21) (21 + x < 21)) = …
  exact scg fun k h => by simp [h, Nat.mod_eq_of_lt h]
def up (a : Fin 42) : Sm := uf (a.val % 21)
lemma up_orth (F : Fx) (a b : Fin 42) (h : a.val < 21 ↔ b.val < 21) : ip (up a) (up b) = if a = b then 1 else 0 := by
  rw [up, up, uf_orth F 21 le_rfl _ (by omega) _ (by omega)]; /-> ⊢ (if ↑a % 21 = ↑b % 21 then 1 else 0) = if a = b then 1 else 0 -/ exact if_congr (by omega) rfl rfl
lemma phi_lim {u : ℝ} (h : 0 < u) (r) : Tendsto (fun j : ℕ => π * Bf (u + 1 / (j + 1)) r) atTop (𝓝 (phi u r)) := by
  rw [phi_eq h]
  --> ⊢ Tendsto (fun j => π * Bf (u + 1 / (↑j + 1)) r) atTop (𝓝 (π * Bf u r))
  exact ((Bf_deriv h r).continuousAt.tendsto.comp (by simpa using tendsto_one_div_add_atTop_nhds_zero_nat.const_add u)).const_mul π
lemma ucf_sum (f : ℕ × ℕ → ℝ) : ∑ k ∈ range 21, ∑ s ∈ US2, ucf k k s * f s = ∑ s ∈ US2, UD s.1 s.2 * (US s.1 s.2 * f s) := by
  rw [sum_comm]; /-> ⊢ ∑ y ∈ US2, ∑ x ∈ range 21, ucf x x y * f y = ∑ s ∈ US2, UD s.1 s.2 * (US s.1 s.2 * f s) -/ simp only [UD, ucf, sum_mul, mul_assoc]
lemma up_att (F : Fx) (A) : HI (fun x : Fin 42 → Space => (∑ i, 1 / ‖x i - rr A‖) * Psi 21 up x ^ 2)
    (#(SP 42 21) * (2 * ∑ s ∈ US2, UD s.1 s.2 * (US s.1 s.2 * phi (UU s.1 s.2) (‖upp s - rr A‖^2)))) := by
  refine fatou (f := fun j x => (∑ i, π * Bf (1 / (j + 1)) (‖x i - rr A‖^2)) * Psi 21 up x ^ 2) (fun j => ?_)
    (((tendsto_finsetSum _ fun s _ => ((phi_lim (UU_pos _ _) _).const_mul _).const_mul _).const_mul _).const_mul _)
    (fun j x => mul_nonneg (sum_nonneg fun _ _ => mul_nonneg Real.pi_pos.le (Bf_nn _ _)) (sq_nonneg _))
    ((generic 42).mono fun x h => ⟨fun j => mul_le_mul_of_nonneg_right (sum_le_sum fun i _ => (Bf_lim (h.2 i A)).1 _) (sq_nonneg _),
      (tendsto_finsetSum _ fun i _ => (Bf_lim (h.2 i A)).2).mul_const _⟩)
  --> j : ℕ
  --> ⊢ HI (fun x => (∑ i, π * Bf (1 / (↑j + 1)) (‖x i - rr A‖ ^ 2)) * Psi 21 up x ^ 2) (↑(#(SP 42 21)) * (2 * ∑ c ∈ US2, UD c.1 c.2 * (US c.1 c.2 * (π * Bf (UU c.1 c.2 + 1 / (↑j + 1)) (‖upp c - rr A‖ ^ 2)))))
  have hv : (0:ℝ) < 1 / (j + 1) := by positivity
  generalize (1 / (j + 1) : ℝ) = v at *
  --> v : ℝ;  hv : 0 < v
  --> ⊢ HI (fun x => (∑ i, π * Bf v (‖x i - rr A‖ ^ 2)) * Psi 21 up x ^ 2) (↑(#(SP 42 21)) * (2 * ∑ c ∈ US2, UD c.1 c.2 * (US c.1 c.2 * (π * Bf (UU c.1 c.2 + v) (‖upp c - rr A‖ ^ 2)))))
  obtain ⟨w, hw⟩ : ∃ w : BC (Space × Space), ∀ x y, w (x, y) = π * Bf v (‖x - rr A‖^2) :=
    ⟨.ofNormedAddCommGroup (fun x => π * Bf v (‖x.1 - rr A‖^2)) (by fun_prop) _ fun _ => Bf_nb hv _, fun _ _ => rfl⟩
  have e : ∀ k l (a b : Sm), V2 w ((uf k).mul (uf l)) (a.mul b) = ip a b * ∑ s ∈ US2, ucf k l s * (π * Bf (UU s.1 s.2 + v) (‖upp s - rr A‖^2)) := fun k l a b => by
    --> k l : ℕ;  a b : Sm
    --> ⊢ V2 (⇑w) ((uf k).mul (uf l)) (a.mul b) = (ip a) b * ∑ s ∈ US2, ucf k l s * (π * Bf (UU s.1 s.2 + v) (‖upp s - rr A‖ ^ 2))
    rw [← (uf_pot k l hv _).2, ← integral_const_mul, V2]; congr 1; ext x; simp only [hw, integral_mul_const, ip_def, Sm.mul_ap]; /-> x : Space  ⊢ ↑(uf k) x * ↑(uf l) x * ((∫ (a_1 : Space), ↑a a_1 * ↑b a_1) * (π * Bf v (‖x - rr A‖ ^ 2))) = (∫ (a_1 : Space), ↑a a_1 * ↑b a_1) * (↑(uf k) x * ↑(uf l) x * (π * Bf v (‖x - rr A‖ ^ 2))) -/ ring
  refine ((Psi_two 21 (up_orth F) w).smul (1/41)).congr (fun x => ?_) ?_
  --> x : Fin 42 → Space  ⊢ 1 / 41 * ((∑ i, ∑ j, if i = j then 0 else w (x i, x j)) * Psi 21 up x ^ 2) = …
  · rw [← mul_assoc, mul_sum]; congr 2; ext i; /-> i : Fin 42  ⊢ (1 / 41 * ∑ j, if i = j then 0 else w (x i, x j)) = π * Bf v (‖x i - rr A‖ ^ 2) -/ simp [hw, sum_ite, filter_ne]
  --> ⊢ 1 / 41 * (↑(#(SP 42 21)) * ∑ a, ∑ b, (V2 (⇑w) ((up a).mul (up a)) ((up b).mul (up b)) - if ↑a < 21 ↔ ↑b < 21 then V2 (⇑w) ((up a).mul (up b)) ((up a).mul (up b)) else 0)) = ↑(#(SP 42 21)) * …
  rw [mul_left_comm]; congr 1
  --> ⊢ 1 / 41 * … = 2 * …
  rw [← ucf_sum, two_mul, ← sum_add_distrib, ← sum42 fun k _ => ∑ s ∈ US2, ucf k k s * (π * Bf (UU s.1 s.2 + v) (‖upp s - rr A‖^2)), mul_sum]
  --> ⊢ ∑ i, 1 / 41 * ∑ b, (V2 (⇑w) ((up i).mul (up i)) ((up b).mul (up b)) - if ↑i < 21 ↔ ↑b < 21 then V2 (⇑w) ((up i).mul (up b)) ((up i).mul (up b)) else 0) = ∑ a, ∑ s ∈ US2, ucf (↑a % 21) (↑a % 21) s * (π * Bf (UU s.1 s.2 + v) (‖upp s - rr A‖ ^ 2))
  refine sum_congr rfl fun a _ => ?_
  --> a : Fin 42;  x✝ : a ∈ univ
  --> ⊢ 1 / 41 * ∑ b, (V2 (⇑w) ((up a).mul (up a)) ((up b).mul (up b)) - if ↑a < 21 ↔ ↑b < 21 then V2 (⇑w) ((up a).mul (up b)) ((up a).mul (up b)) else 0) = …
  replace e := fun a b : Fin 42 => e (a.val % 21) (b.val % 21); simp only [← up.eq_1] at e
  --> e : ∀ (a b : Fin 42) (a_1 b_1 : Sm), V2 (⇑w) ((up a).mul (up b)) (a_1.mul b_1) = (ip a_1) b_1 * ∑ s ∈ US2, ucf (↑a % 21) (↑b % 21) s * …
  rw [sum_sub_distrib, sum_eq_single_of_mem (f := fun b : Fin 42 => if (a.val < 21 ↔ b.val < 21) then _ else _) a (mem_univ a)]
  --> ⊢ 1 / 41 * (∑ x, V2 (⇑w) ((up a).mul (up a)) ((up x).mul (up x)) - if ↑a < 21 ↔ ↑a < 21 then V2 (⇑w) ((up a).mul (up a)) ((up a).mul (up a)) else 0) = …
  · simp [e, up_orth F]; /-> ⊢ 41⁻¹ * (42 * … - ∑ s ∈ US2, ucf (↑a % 21) (↑a % 21) s * (π * Bf (UU s.1 s.2 + v) (‖upp s - rr A‖ ^ 2))) = ∑ s ∈ US2, ucf (↑a % 21) (↑a % 21) s * (π * Bf (UU s.1 s.2 + v) (‖upp s - rr A‖ ^ 2)) -/ ring
  --> ⊢ ∀ b ∈ univ, b ≠ a → (if ↑a < 21 ↔ ↑b < 21 then V2 (⇑w) ((up a).mul (up b)) ((up a).mul (up b)) else 0) = 0
  · intro b _ h; split_ifs with k; simp [e, up_orth F a b k, h.symm]; /-> b : Fin 42;  a✝ : b ∈ univ;  h : b ≠ a;  k : ¬(↑a < 21 ↔ ↑b < 21)  ⊢ 0 = 0 -/ rfl
def uw (s t : ℕ × ℕ) : ℝ := (2 * UD s.1 s.2 * UD t.1 t.2 - UD s.1 t.1 * UD s.2 t.2) * US s.1 s.2 * US t.1 t.2
lemma up_rep (F : Fx) : HI (fun x : Fin 42 → Space => (∑ i, ∑ l ∈ Iio i, 1 / ‖x i - x l‖) * Psi 21 up x ^ 2)
    (#(SP 42 21) * ∑ t ∈ US2, ∑ s ∈ US2, uw s t * phi (UU s.1 s.2 + UU t.1 t.2) (‖upp s - upp t‖^2)) := by
  refine fatou (f := fun j x => (∑ i, ∑ l ∈ Iio i, π * Bf (1 / (j + 1)) (‖x i - x l‖^2)) * Psi 21 up x ^ 2) (fun j => ?_)
    ((tendsto_finsetSum _ fun t _ => tendsto_finsetSum _ fun s _ => (phi_lim (add_pos (UU_pos _ _) (UU_pos _ _)) _).const_mul _).const_mul _)
    (fun j x => mul_nonneg (sum_nonneg fun _ _ => sum_nonneg fun _ _ => mul_nonneg Real.pi_pos.le (Bf_nn _ _)) (sq_nonneg _))
    ((generic 42).mono fun x h => ⟨fun j => mul_le_mul_of_nonneg_right (sum_le_sum fun i _ => sum_le_sum fun l k => (Bf_lim (h.1 i l (mem_Iio.1 k).ne')).1 _) (sq_nonneg _),
      (tendsto_finsetSum _ fun i _ => tendsto_finsetSum _ fun l k => (Bf_lim (h.1 i l (mem_Iio.1 k).ne')).2).mul_const _⟩)
  --> j : ℕ
  --> ⊢ HI (fun x => (∑ i, ∑ l < i, π * Bf (1 / (↑j + 1)) (‖x i - x l‖ ^ 2)) * Psi 21 up x ^ 2) (↑(#(SP 42 21)) * ∑ c ∈ US2, ∑ c_1 ∈ US2, uw c_1 c * (π * Bf (UU c_1.1 c_1.2 + UU c.1 c.2 + 1 / (↑j + 1)) (‖upp c_1 - upp c‖ ^ 2)))
  have hv : (0:ℝ) < 1 / (j + 1) := by positivity
  generalize (1 / (j + 1) : ℝ) = v at *
  --> v : ℝ;  hv : 0 < v
  --> ⊢ HI (fun x => (∑ i, ∑ l < i, π * Bf v (‖x i - x l‖ ^ 2)) * Psi 21 up x ^ 2) (↑(#(SP 42 21)) * ∑ c ∈ US2, ∑ c_1 ∈ US2, uw c_1 c * (π * Bf (UU c_1.1 c_1.2 + UU c.1 c.2 + v) (‖upp c_1 - upp c‖ ^ 2)))
  obtain ⟨w, hw⟩ : ∃ w : BC (Space × Space), ∀ x y, w (x, y) = π * Bf v (‖y - x‖^2) :=
    ⟨.ofNormedAddCommGroup (fun x => π * Bf v (‖x.2 - x.1‖^2)) (by fun_prop) _ fun _ => Bf_nb hv _, fun _ _ => rfl⟩
  obtain ⟨K, hK⟩ : ∃ K : ℕ × ℕ → ℕ × ℕ → ℝ, ∀ s t, π * Bf (UU s.1 s.2 + UU t.1 t.2 + v) (‖upp s - upp t‖^2) = K s t := ⟨_, fun _ _ => rfl⟩
  have e : ∀ k l a b, V2 w ((uf k).mul (uf l)) ((uf a).mul (uf b)) = ∑ t ∈ US2, ucf a b t * ∑ s ∈ US2, ucf k l s * K s t := fun k l a b => by
    --> k l a b : ℕ
    --> ⊢ V2 (⇑w) ((uf k).mul (uf l)) ((uf a).mul (uf b)) = ∑ t ∈ US2, ucf a b t * ∑ s ∈ US2, ucf k l s * K s t
    simp only [V2, hw, (uf_pot a b hv _).2, ← hK, add_assoc]
    --> ⊢ ∫ (x : Space), ↑((uf k).mul (uf l)) x * ∑ s ∈ US2, ucf a b s * (π * Bf (UU s.1 s.2 + v) (‖upp s - x‖ ^ 2)) = ∑ x ∈ US2, ucf a b x * ∑ x_1 ∈ US2, ucf k l x_1 * (π * Bf (UU x_1.1 x_1.2 + (UU x.1 x.2 + v)) (‖upp x_1 - upp x‖ ^ 2))
    rw [← (HI.sum US2 fun t _ => (uf_pot k l (add_pos (UU_pos t.1 t.2) hv) (upp t)).smul (ucf a b t)).2]
    --> ⊢ … = ∫ (x : Space), (fun x => ∑ i ∈ US2, ucf a b i * (↑((uf k).mul (uf l)) x * (π * Bf (UU i.1 i.2 + v) (‖x - upp i‖ ^ 2)))) x
    congr 1; ext x; rw [mul_sum]; /-> x : Space  ⊢ ∑ i ∈ US2, ↑((uf k).mul (uf l)) x * (ucf a b i * (π * Bf (UU i.1 i.2 + v) (‖upp i - x‖ ^ 2))) = … -/ exact sum_congr rfl fun t _ => by rw [norm_sub_rev]; /-> t : ℕ × ℕ;  x✝ : t ∈ US2  ⊢ ↑((uf k).mul (uf l)) x * (ucf a b t * (π * Bf (UU t.1 t.2 + v) (‖x - upp t‖ ^ 2))) = ucf a b t * (↑((uf k).mul (uf l)) x * (π * Bf (UU t.1 t.2 + v) (‖x - upp t‖ ^ 2))) -/ ring
  refine ((Psi_two 21 (up_orth F) w).smul (1/2)).congr (fun x => ?_) ?_
  --> x : Fin 42 → Space  ⊢ 1 / 2 * ((∑ i, ∑ j, if i = j then 0 else w (x i, x j)) * Psi 21 up x ^ 2) = …
  · rw [← mul_assoc, pairs _ fun i j => by simp only [hw, eq_comm (a := i), norm_sub_rev (x i)]]; congr 1
    --> ⊢ 1 / 2 * ((2 * ∑ i, ∑ j < i, if i = j then 0 else w (x i, x j)) + ∑ i, if i = i then 0 else w (x i, x i)) = ∑ i, ∑ l < i, π * Bf v (‖x i - x l‖ ^ 2)
    simp; /-> ⊢ (∑ i, ∑ j < i, if i = j then 0 else w (x i, x j)) = ∑ i, ∑ l < i, π * Bf v (‖x i - x l‖ ^ 2) -/ exact sum_congr rfl fun i _ => sum_congr rfl fun l k => by rw [if_neg (mem_Iio.1 k).ne', hw, norm_sub_rev]
  --> ⊢ 1 / 2 * (↑(#(SP 42 21)) * ∑ a, ∑ b, (V2 (⇑w) ((up a).mul (up a)) ((up b).mul (up b)) - if ↑a < 21 ↔ ↑b < 21 then V2 (⇑w) ((up a).mul (up b)) ((up a).mul (up b)) else 0)) = ↑(#(SP 42 21)) * …
  rw [mul_left_comm]; congr 1
  --> ⊢ 1 / 2 * ∑ a, ∑ b, (V2 (⇑w) ((up a).mul (up a)) ((up b).mul (up b)) - if ↑a < 21 ↔ ↑b < 21 then V2 (⇑w) ((up a).mul (up b)) ((up a).mul (up b)) else 0) = ∑ c ∈ US2, ∑ c_1 ∈ US2, uw c_1 c * (π * Bf (UU c_1.1 c_1.2 + UU c.1 c.2 + v) (‖upp c_1 - upp c‖ ^ 2))
  have s := fun (J K : ℕ → ℕ → ℝ) => show ∑ a : Fin 42, ∑ b : Fin 42, (J (a.val % 21) (b.val % 21) - if (a.val < 21 ↔ b.val < 21) then K (a.val % 21) (b.val % 21) else 0) =
      ∑ k ∈ range 21, ∑ l ∈ range 21, (4 * J k l - 2 * K k l) by
    classical
    have := sum42 fun k p => ∑ b : Fin 42, (J k (b.val % 21) - if (p ↔ b.val < 21) then K k (b.val % 21) else 0)
    --> this : ∑ a, ∑ b, (J (↑a % 21) (↑b % 21) - if ↑a < 21 ↔ ↑b < 21 then K (↑a % 21) (↑b % 21) else 0) = ∑ k ∈ range 21, (∑ b, (J k (↑b % 21) - if True ↔ ↑b < 21 then K k (↑b % 21) else 0) + ∑ b, (J k (↑b % 21) - if False ↔ ↑b < 21 then K k (↑b % 21) else 0))
    refine Eq.trans (by convert this) (scg fun k _ => ?_)
    --> k : ℕ;  x✝ : k < 21
    --> ⊢ ∑ b, (J k (↑b % 21) - if True ↔ ↑b < 21 then K k (↑b % 21) else 0) + ∑ b, (J k (↑b % 21) - if False ↔ ↑b < 21 then K k (↑b % 21) else 0) = …
    rw [← sum_add_distrib]; refine Eq.trans ?_ ((sum42 fun l _ => 2 * J k l - K k l).trans (scg fun _ _ => by ring))
    --> ⊢ ∑ x, ((J k (↑x % 21) - if True ↔ ↑x < 21 then K k (↑x % 21) else 0) + (J k (↑x % 21) - if False ↔ ↑x < 21 then K k (↑x % 21) else 0)) = ∑ a, (2 * J k (↑a % 21) - K k (↑a % 21))
    exact sum_congr rfl fun b _ => by by_cases h : b.val < 21 <;> simp only [h] <;> simp <;> ring
  --> s : ∀ (J K : ℕ → ℕ → ℝ), ∑ a, ∑ b, (J (↑a % 21) (↑b % 21) - if ↑a < 21 ↔ ↑b < 21 then K (↑a % 21) (↑b % 21) else 0) = ∑ k ∈ range 21, ∑ l ∈ range 21, (4 * J k l - 2 * K k l)
  simp only [up]; rw [s (fun k l => V2 w ((uf k).mul (uf k)) ((uf l).mul (uf l))) fun k l => V2 w ((uf k).mul (uf l)) ((uf k).mul (uf l))]
  --> ⊢ 1 / 2 * ∑ k ∈ range 21, ∑ l ∈ range 21, (4 * V2 (⇑w) ((uf k).mul (uf k)) ((uf l).mul (uf l)) - 2 * V2 (⇑w) ((uf k).mul (uf l)) ((uf k).mul (uf l))) = …
  simp only [e, hK, mul_sum, ← sum_sub_distrib, sum_comm (s := range 21) (t := US2)]
  --> ⊢ ∑ x ∈ US2, ∑ x_1 ∈ US2, ∑ x_2 ∈ range 21, ∑ i ∈ range 21, 1 / 2 * (4 * (ucf i i x * (ucf x_2 x_2 x_1 * K x_1 x)) - 2 * (ucf x_2 i x * (ucf x_2 i x_1 * K x_1 x))) = ∑ x ∈ US2, ∑ x_1 ∈ US2, uw x_1 x * K x_1 x
  refine sum_congr rfl fun t _ => sum_congr rfl fun s _ => ?_
  --> t : ℕ × ℕ;  x✝¹ : t ∈ US2;  s : ℕ × ℕ;  x✝ : s ∈ US2
  --> ⊢ ∑ x ∈ range 21, ∑ i ∈ range 21, 1 / 2 * (4 * (ucf i i t * (ucf x x s * K s t)) - 2 * (ucf x i t * (ucf x i s * K s t))) = uw s t * K s t
  rw [uw, mul_assoc 2]; simp only [UD, sum_mul_sum]; simp only [mul_sum, ← sum_sub_distrib, sum_mul, ucf]
  --> ⊢ ∑ x ∈ range 21, ∑ i ∈ range 21, 1 / 2 * (4 * (UQ i t.1 * UQ i t.2 * US t.1 t.2 * (UQ x s.1 * UQ x s.2 * US s.1 s.2 * K s t)) - 2 * (UQ x t.1 * UQ i t.2 * US t.1 t.2 * (UQ x s.1 * UQ i s.2 * US s.1 s.2 * K s t))) = ∑ x ∈ range 21, ∑ i ∈ range 21, (2 * (UQ x s.1 * UQ x s.2 * (UQ i t.1 * UQ i t.2)) - UQ x s.1 * UQ x t.1 * (UQ i s.2 * UQ i t.2)) * US s.1 s.2 * US t.1 t.2 * K s t
  exact scg fun _ _ => scg fun _ _ => by ring
lemma eri_le : ∑ t ∈ US2, ∑ s ∈ US2, uw s t * phi (UU s.1 s.2 + UU t.1 t.2) (‖upp s - upp t‖^2) ≤
    (∑ i ∈ range NU, ∑ k ∈ range (i + 1), wg i k * UE i k) / 2 := by
  have sD : ∀ i j, UD i j = UD j i := fun i j => by simp only [UD, mul_comm]
  have sS : ∀ i j, US i j = US j i := fun i j => ov_comm _ _
  have sU : ∀ i j, UU i j = UU j i := fun i j => by rw [UU, UU, add_comm]
  have sP : ∀ i j, upp (i, j) = upp (j, i) := fun i j => by ext k; simp only [upp, pp_ap, pz]; /-> i j : ℕ;  k : Fin 3  ⊢ (ea (UO + i) * ez (UO + i) ↑k + ea (UO + j) * ez (UO + j) ↑k) / (ea (UO + i) + ea (UO + j)) = (ea (UO + j) * ez (UO + j) ↑k + ea (UO + i) * ez (UO + i) ↑k) / (ea (UO + j) + ea (UO + i)) -/ ring
  set P := fun i j k l => US i j * US k l * phi (UU i j + UU k l) (‖upp (i, j) - upp (k, l)‖^2)
  have P1 : ∀ i j k l, P i j k l = P i j l k := fun i j k l => by simp only [P, sS k, sU k, sP k]
  have P2 : ∀ i j k l, P i j k l = P k l i j := fun i j k l => by simp only [P]; /-> i j k l : ℕ  ⊢ US i j * US k l * phi (UU i j + UU k l) (‖upp (i, j) - upp (k, l)‖ ^ 2) = US k l * US i j * phi (UU k l + UU i j) (‖upp (k, l) - upp (i, j)‖ ^ 2) -/ rw [norm_sub_rev, add_comm, mul_comm (US _ _)]
  set E := fun i j k l => (4 * UD i j * UD k l - UD i k * UD j l - UD i l * UD j k) * P i j k l
  have E1 : ∀ i j k l, E i j k l = E i j l k := fun i j k l => by simp only [E]; rw [P1, sD k l]; /-> i j k l : ℕ  ⊢ (4 * UD i j * UD l k - UD i k * UD j l - UD i l * UD j k) * P i j l k = (4 * UD i j * UD l k - UD i l * UD j k - UD i k * UD j l) * P i j l k -/ ring
  have E2 : ∀ i j k l, E i j k l = E k l i j := fun i j k l => by simp only [E]; rw [P2, sD k i, sD l j, sD k j, sD l i]; /-> i j k l : ℕ  ⊢ (4 * UD i j * UD k l - UD i k * UD j l - UD i l * UD j k) * P k l i j = (4 * UD k l * UD i j - UD i k * UD j l - UD j k * UD i l) * P k l i j -/ ring
  rw [le_div_iff₀ two_pos, sum_comm]; simp only [US2, sum_product]
  --> ⊢ (∑ x ∈ range NU, ∑ x_1 ∈ range NU, ∑ x_2 ∈ range NU, ∑ x_3 ∈ range NU, uw (x, x_1) (x_2, x_3) * phi (UU x x_1 + UU x_2 x_3) (‖upp (x, x_1) - upp (x_2, x_3)‖ ^ 2)) * 2 ≤ ∑ i ∈ range NU, …
  calc _ = ∑ i ∈ range NU, ∑ j ∈ range NU, ∑ k ∈ range NU, ∑ l ∈ range NU, E i j k l := by
        rw [sum_mul]; refine scg fun i _ => ?_; rw [sum_mul]; refine scg fun j _ => ?_
        --> i : ℕ;  x✝¹ : i < NU;  j : ℕ;  x✝ : j < NU
        --> ⊢ (∑ x ∈ range NU, ∑ x_1 ∈ range NU, uw (i, j) (x, x_1) * phi (UU i j + UU x x_1) (‖upp (i, j) - upp (x, x_1)‖ ^ 2)) * 2 = …
        rw [mul_two]; nth_rw 1 [sum_comm]; simp only [← sum_add_distrib]
        --> ⊢ ∑ x ∈ range NU, ∑ x_1 ∈ range NU, (uw (i, j) (x_1, x) * phi (UU i j + UU x_1 x) (‖upp (i, j) - upp (x_1, x)‖ ^ 2) + …) = …
        exact scg fun k _ => scg fun l _ => by simp only [E, P, uw, sS l k, sU l k, sP l k, sD l k]; /-> k : ℕ;  x✝¹ : k < NU;  l : ℕ;  x✝ : l < NU  ⊢ (2 * UD i j * UD k l - UD i l * UD j k) * US i j * US k l * phi (UU i j + UU k l) (‖upp (i, j) - upp (k, l)‖ ^ 2) + (2 * UD i j * UD k l - UD i k * UD j l) * US i j * US k l * phi (UU i j + UU k l) (‖upp (i, j) - upp (k, l)‖ ^ 2) = (4 * UD i j * UD k l - UD i k * UD j l - UD i l * UD j k) * (US i j * US k l * phi (UU i j + UU k l) (‖upp (i, j) - upp (k, l)‖ ^ 2)) -/ ring
    _ = ∑ i ∈ range NU, ∑ k ∈ range NU, ∑ j ∈ range (i + 1), wg i j * ∑ l ∈ range (k + 1), wg k l * E i j k l := by
        rw [← tri _ _ fun i j => scg fun k _ => scg fun l _ => by rw [E2, E1, E2]]
        --> ⊢ ∑ i ∈ range NU, ∑ j ∈ range (i + 1), wg i j * ∑ i_1 ∈ range NU, ∑ i_2 ∈ range NU, E i j i_1 i_2 = …
        refine scg fun i _ => ?_; rw [sum_comm]; refine scg fun j _ => ?_
        --> i : ℕ;  x✝¹ : i < NU;  j : ℕ;  x✝ : j < i + 1
        --> ⊢ … = ∑ x ∈ range NU, wg i j * ∑ l ∈ range (x + 1), wg x l * E i j x l
        rw [← tri _ _ (E1 i j), mul_sum]
    _ ≤ _ := by
        rw [← tri _ _ fun i k => by simp only [mul_sum]; rw [sum_comm]; /-> i k : ℕ  ⊢ ∑ y ∈ range (k + 1), ∑ x ∈ range (i + 1), wg i x * (wg k y * E i x k y) = ∑ x ∈ range (k + 1), ∑ i_1 ∈ range (i + 1), wg k x * (wg i i_1 * E k x i i_1) -/ exact scg fun _ _ => scg fun _ _ => by rw [E2]; /-> x✝² : x✝³ < k + 1;  x✝ : x✝¹ < i + 1  ⊢ wg i x✝¹ * (wg k x✝³ * E k x✝³ i x✝¹) = wg k x✝³ * (wg i x✝¹ * E k x✝³ i x✝¹) -/ ring]
        --> ⊢ ∑ i ∈ range NU, ∑ j ∈ range (i + 1), wg i j * ∑ j_1 ∈ range (i + 1), wg i j_1 * ∑ l ∈ range (j + 1), wg j l * E i j_1 j l ≤ …
        refine sle fun i _ => sle fun k h => mul_le_mul_of_nonneg_left ?_ (wg_pos _ _).le
        --> i : ℕ;  x✝ : i < NU;  k : ℕ;  h : k < i + 1
        --> ⊢ ∑ j ∈ range (i + 1), wg i j * ∑ l ∈ range (k + 1), wg k l * E i j k l ≤ UE i k
        rw [UE, if_pos (by omega)]
        --> ⊢ … ≤ ∑ j ∈ range (i + 1), wg i j * ∑ l ∈ range (k + 1), wg k l * eri i j k l
        refine sle fun j _ => mul_le_mul_of_nonneg_left (sle fun l _ => mul_le_mul_of_nonneg_left ?_ (wg_pos _ _).le) (wg_pos _ _).le
        --> j : ℕ;  x✝¹ : j < i + 1;  l : ℕ;  x✝ : l < k + 1  ⊢ E i j k l ≤ eri i j k l
        simp only [E, P, eri, ← mul_assoc]; split_ifs
        --> h✝ : |(4 * UD i j * UD k l - UD i k * UD j l - UD i l * UD j k) * US i j * US k l| < 523e-11
        --> ⊢ (4 * UD i j * UD k l - UD i k * UD j l - UD i l * UD j k) * US i j * US k l * phi (UU i j + UU k l) (‖upp (i, j) - upp (k, l)‖ ^ 2) ≤ |(4 * UD i j * UD k l - UD i k * UD j l - UD i l * UD j k) * US i j * US k l| * UP k l
        · rw [UP, phi_eq (UU_pos _ _), phi_eq (add_pos (UU_pos _ _) (UU_pos _ _))]
          --> ⊢ … * (π * Bf (UU i j + UU k l) (‖upp (i, j) - upp (k, l)‖ ^ 2)) ≤ … * (π * Bf (UU k l) 0)
          exact mul_le_mul (le_abs_self _) (mul_le_mul_of_nonneg_left (Bf_le (UU_pos _ _) (le_add_of_nonneg_left (UU_pos _ _).le) (sq_nonneg _)) Real.pi_pos.le)
            (mul_nonneg Real.pi_pos.le (Bf_nn _ _)) (abs_nonneg _)
        --> h✝ : ¬|(4 * UD i j * UD k l - UD i k * UD j l - UD i l * UD j k) * US i j * US k l| < 523e-11
        --> ⊢ (4 * UD i j * UD k l - UD i k * UD j l - UD i l * UD j k) * US i j * US k l * phi (UU i j + UU k l) (‖upp (i, j) - upp (k, l)‖ ^ 2) ≤ (4 * UD i j * UD k l - UD i k * UD j l - UD i l * UD j k) * US i j * US k l * phi (UU i j + UU k l) ((UZ i j 0 - UZ k l 0) ^ 2 + (UZ i j 1 - UZ k l 1) ^ 2 + (UZ i j 2 - UZ k l 2) ^ 2)
        · rw [nsq]; /-> ⊢ … * phi (UU i j + UU k l) (((upp (i, j)).ofLp 0 - (upp (k, l)).ofLp 0) ^ 2 + ((upp (i, j)).ofLp 1 - (upp (k, l)).ofLp 1) ^ 2 + ((upp (i, j)).ofLp 2 - (upp (k, l)).ofLp 2) ^ 2) ≤ … -/ exact le_rfl
lemma upper (F : Fx) {E} (h : UPP < E) : ∃ P : St 42 21,
    ∫ x, (kinetic (fun _ => 1) P.f x + (coulomb nuclei x + nuclearRepulsion nuclei) * P.f x ^ 2) < E := by
  have N0 : ∀ n m, (0:ℝ) < #(SP n m) := fun n m => Nat.cast_pos.2 (card_pos.2 ⟨1, by simp [SP]⟩)
  have hN := Psi_nm 21 (up_orth F)
  --> hN : HI (fun x => Psi 21 up x ^ 2) ↑(#(SP 42 21))
  refine cutoff 21 ?_ (Psi_pauli 21 up) hN (N0 _ _) (Psi_kin 21 (up_orth F))
    ((((up_rep F).add ((HI.sum (range 15) fun A _ => (up_att F A).smul (zc A)).smul (-1))).add (hN.smul ENN)).congr (fun x => ?_) rfl) ?_
  --> ⊢ ContDiff ℝ (↑⊤) (Psi 21 up)
  · refine ContDiff.sum fun s _ => contDiff_const.mul (contDiff_prod fun i _ => ?_)
    --> s : Equiv.Perm (Fin 42);  x✝¹ : s ∈ SP 42 21;  i : Fin 42;  x✝ : i ∈ univ
    --> ⊢ ContDiff ℝ ↑⊤ fun x => ↑(up (s i)) (x i)
    simp only [up, uf, lin, Sm.sum_ap, Sm.smul_ap, G_ap, ga]
    --> ⊢ ContDiff ℝ ↑⊤ fun x => ∑ i_1 ∈ range NU, UQ (↑(s i) % 21) i_1 * rexp (-ea (UO + i_1) * ‖x i - zz (UO + i_1)‖ ^ 2)
    exact ContDiff.sum fun j _ => contDiff_const.mul (contDiff_const.mul (((contDiff_apply ℝ Space i).sub contDiff_const).norm_sq ℝ)).exp
  --> x : Fin 42 → Space
  --> ⊢ (∑ i, ∑ l < i, 1 / ‖x i - x l‖) * Psi 21 up x ^ 2 + -1 * ∑ i ∈ range 15, zc i * ((∑ i_1, 1 / ‖x i_1 - rr i‖) * Psi 21 up x ^ 2) + ENN * Psi 21 up x ^ 2 = … * Psi 21 up x ^ 2
  · rw [pot_eq F, sum_comm (t := range 15)]; simp only [← mul_sum, ← mul_assoc, ← sum_mul]; /-> ⊢ … + (-1 * ∑ i ∈ range 15, zc i * ∑ i_1, 1 / ‖x i_1 - rr i‖) * Psi 21 up x ^ 2 + ENN * Psi 21 up x ^ 2 = (∑ i, ∑ l < i, 1 / ‖x i - x l‖ - ∑ x_1 ∈ range 15, zc x_1 * ∑ i, 1 / ‖x i - rr x_1‖ + ENN) * Psi 21 up x ^ 2 -/ ring
  --> ⊢ ↑(#(SP 42 21)) * ∑ a, (kin (up a)) (up a) + (↑(#(SP 42 21)) * ∑ t ∈ US2, ∑ s ∈ US2, uw s t * phi (UU s.1 s.2 + UU t.1 t.2) (‖upp s - upp t‖ ^ 2) + -1 * ∑ i ∈ range 15, zc i * (↑(#(SP 42 21)) * (2 * ∑ s ∈ US2, UD s.1 s.2 * (US s.1 s.2 * phi (UU s.1 s.2) (‖upp s - rr i‖ ^ 2)))) + ENN * ↑(#(SP 42 21))) < ↑(#(SP 42 21)) * E
  have k : ∑ a, kin (up a) (up a) = 2 * ∑ i ∈ range NU, ∑ j ∈ range NU, UD i j * ki (UO + i) (UO + j) := by
    refine (sum42 fun k _ => kin (uf k) (uf k)).trans ?_
    --> ⊢ ∑ k ∈ range 21, ((kin (uf k)) (uf k) + (kin (uf k)) (uf k)) = …
    rw [sum_add_distrib, ← two_mul]; congr 1; simp only [uf, lin_q, qf, ki_eq, UD, sum_mul]
    --> ⊢ ∑ x ∈ range 21, ∑ x_1 ∈ range NU, ∑ x_2 ∈ range NU, UQ x x_1 * ki (UO + x_1) (UO + x_2) * UQ x x_2 = ∑ x ∈ range NU, ∑ j ∈ range NU, ∑ i ∈ range 21, UQ i x * UQ i j * ki (UO + x) (UO + j)
    rw [sum_comm]; refine scg fun _ _ => ?_; rw [sum_comm]; /-> x✝¹ : ℕ;  x✝ : x✝¹ < NU  ⊢ ∑ y ∈ range NU, ∑ x ∈ range 21, UQ x x✝¹ * ki (UO + x✝¹) (UO + y) * UQ x y = ∑ j ∈ range NU, ∑ i ∈ range 21, UQ i x✝¹ * UQ i j * ki (UO + x✝¹) (UO + j) -/ exact scg fun _ _ => scg fun _ _ => by ring
  have a : ∀ i j A, (UZ i j 0 - rc A 0)^2 + (UZ i j 1 - rc A 1)^2 + (UZ i j 2 - rc A 2)^2 = ‖upp (i, j) - rr A‖^2 := fun i j A => (nsq (upp (i, j)) (rr A)).symm
  simp only [mul_left_comm (zc _) (Nat.cast _), mul_left_comm (zc _) 2, ← mul_sum]
  --> ⊢ … + (… + -1 * (↑(#(SP 42 21)) * (2 * ∑ i ∈ range 15, zc i * …)) + ENN * ↑(#(SP 42 21))) < ↑(#(SP 42 21)) * E
  have e := mul_le_mul_of_nonneg_left eri_le (N0 42 21).le
  --> e : ↑(#(SP 42 21)) * ∑ t ∈ US2, ∑ s ∈ US2, uw s t * phi (UU s.1 s.2 + UU t.1 t.2) (‖upp s - upp t‖ ^ 2) ≤ ↑(#(SP 42 21)) * ((∑ i ∈ range NU, ∑ k ∈ range (i + 1), wg i k * UE i k) / 2)
  replace h := mul_lt_mul_of_pos_left h (N0 42 21)
  --> h : ↑(#(SP 42 21)) * UPP < ↑(#(SP 42 21)) * E
  simp only [UPP, a] at h; simp only [k, US2, sum_product] at e ⊢
  --> h : ↑(#(SP 42 21)) * (ENN + 2 * ∑ i ∈ range NU, ∑ j ∈ range NU, UD i j * ki (UO + i) (UO + j) - 2 * ∑ x ∈ range 15, zc x * ∑ x_1 ∈ range NU, ∑ x_2 ∈ range NU, UD x_1 x_2 * (US x_1 x_2 * phi (UU x_1 x_2) (‖upp (x_1, x_2) - rr x‖ ^ 2)) + (∑ i ∈ range NU, ∑ k ∈ range (i + 1), wg i k * UE i k) / 2) < ↑(#(SP 42 21)) * E
  --> e : ↑(#(SP 42 21)) * ∑ x ∈ range NU, ∑ x_1 ∈ range NU, ∑ x_2 ∈ range NU, ∑ x_3 ∈ range NU, uw (x_2, x_3) (x, x_1) * phi (UU x_2 x_3 + UU x x_1) (‖upp (x_2, x_3) - upp (x, x_1)‖ ^ 2) ≤ …
  --> ⊢ (long)
  linarith
end

/-! ## Pointwise bounds on the Coulomb potential -/
section
open Numerics
lemma locate (g : ℕ → ℝ) {x : ℝ} (h : g 0 ≤ x) : ∀ n, x < g n → ∃ j < n, g j ≤ x ∧ x ≤ g (j + 1) := by
  intro n; induction n with
  | zero => intro k; linarith
  | succ n ih =>
    intro k; rcases lt_or_ge x (g n) with l | l
    · obtain ⟨j, a, b⟩ := ih l; exact ⟨j, by omega, b⟩
    · exact ⟨n, by omega, l, k.le⟩
lemma affine {f : ℝ → ℝ} {r s x : ℝ} (l : r < s) (a : r ≤ x) (b : x ≤ s) (h : f r ≤ 0 ∧ f s ≤ 0)
    (e : (s - r) * f x = (s - x) * f r + (x - r) * f s) : f x ≤ 0 := by nlinarith [h.1, h.2]
lemma aff_sum {a b c : ℝ} {n} {f g h : ℕ → ℝ} (e : ∀ i, a * f i = b * g i + c * h i) :
    a * ∑ i ∈ range n, f i = b * ∑ i ∈ range n, g i + c * ∑ i ∈ range n, h i := by simp only [mul_sum, e, sum_add_distrib]
lemma ker_le (F : Fx) {x : ℝ} (hx : 0 < x) : ∑ b ∈ range (NB + NP), kc b * exp (-(bb b / 2) * x^2) ≤ 1 / x := by
  obtain ⟨p, h0, h1, h⟩ := F.ker
  --> p : ∀ b < NB + NP, 0 ≤ kc b;  h0 : ∑ b ∈ range (NB + NP), kc b ≤ 1 / rg 0
  --> h1 : ∑ b ∈ range (NB + NP), kc b / (bb b / 2) ≤ rg NR
  --> h : ∀ j < NR, kup (rg j) (rg (j + 1)) (rg j) ≤ 0 ∧ kup (rg j) (rg (j + 1)) (rg (j + 1)) ≤ 0
  rcases lt_or_ge x (rg 0) with a | a
  --> a : x < rg 0
  · refine le_trans (sle fun b hb => mul_le_of_le_one_right (p b hb) ?_) (h0.trans (by gcongr))
    --> b : ℕ;  hb : b < NB + NP  ⊢ rexp (-(bb b / 2) * x ^ 2) ≤ 1
    have := (F.band b hb).1; simp; /-> this : 0 < bb b  ⊢ 0 ≤ bb b / 2 * x ^ 2 -/ positivity
  --> a : rg 0 ≤ x
  rcases lt_or_ge x (rg NR) with c | c
  swap
  --> c : rg NR ≤ x
  · calc _ ≤ ∑ b ∈ range (NB + NP), kc b / (bb b / 2) / x^2 := sle fun b hb => by
          --> b : ℕ;  hb : b < NB + NP  ⊢ kc b * rexp (-(bb b / 2) * x ^ 2) ≤ kc b / (bb b / 2) / x ^ 2
          have := (F.band b hb).1; have := p b hb
          --> this✝ : 0 < bb b;  this : 0 ≤ kc b
          rw [neg_mul, Real.exp_neg, div_div (kc b), div_eq_mul_inv (kc b)]; gcongr; /-> ⊢ bb b / 2 * x ^ 2 ≤ rexp (bb b / 2 * x ^ 2) -/ linarith [Real.add_one_le_exp (bb b / 2 * x^2)]
      _ ≤ x / x^2 := by rw [← sum_div]; gcongr; /-> ⊢ ∑ i ∈ range (NB + NP), kc i / (bb i / 2) ≤ x -/ exact h1.trans c
      _ = _ := by field_simp
  --> c : x < rg NR
  obtain ⟨j, hj, a, c⟩ := locate rg a _ c
  --> j : ℕ;  hj : j < NR;  a : rg j ≤ x;  c : x ≤ rg (j + 1)
  obtain ⟨r0, l⟩ := F.rg.2 j hj; replace h := h j hj
  --> r0 : 0 < rg j;  l : rg j < rg (j + 1)
  --> h : kup (rg j) (rg (j + 1)) (rg j) ≤ 0 ∧ kup (rg j) (rg (j + 1)) (rg (j + 1)) ≤ 0
  generalize rg j = r, rg (j + 1) = s at *
  --> r s : ℝ;  a : r ≤ x;  c : x ≤ s;  r0 : 0 < r;  l : r < s;  h : kup r s r ≤ 0 ∧ kup r s s ≤ 0
  have k := affine (f := kup r s) l a c h (by
    --> ⊢ (s - r) * kup r s x = (s - x) * kup r s r + (x - r) * kup r s s
    simp only [kup, mul_sub (_ - _) (∑ _ ∈ _, _)]; rw [sub_add_sub_comm]; congr 1; /-> ⊢ (s - r) * ∑ b ∈ range (NB + NP), kc b * (rexp (-(bb b / 2) * r ^ 2) * (1 - bb b * r * (x - r) + (bb b * r * (s - r)) ^ 2)) = (s - x) * ∑ b ∈ range (NB + NP), kc b * (rexp (-(bb b / 2) * r ^ 2) * (1 - bb b * r * (r - r) + (bb b * r * (s - r)) ^ 2)) + (x - r) * ∑ b ∈ range (NB + NP), kc b * (rexp (-(bb b / 2) * r ^ 2) * (1 - bb b * r * (s - r) + (bb b * r * (s - r)) ^ 2)) -/ exacts [aff_sum fun _ => by ring, by ring])
  --> k : kup r s x ≤ 0
  rw [kup, sub_nonpos] at k
  --> k : ∑ b ∈ range (NB + NP), kc b * (rexp (-(bb b / 2) * r ^ 2) * (1 - bb b * r * (x - r) + (bb b * r * (s - r)) ^ 2)) ≤ (2 * r - x) / r ^ 2
  refine le_trans (sle fun b hb => mul_le_mul_of_nonneg_left ?_ (p b hb)) (k.trans (by rw [div_le_div_iff₀ (by positivity) hx]; /-> ⊢ (2 * r - x) * x ≤ 1 * r ^ 2 -/ nlinarith [sq_nonneg (x - r)]))
  --> b : ℕ;  hb : b < NB + NP
  --> ⊢ rexp (-(bb b / 2) * x ^ 2) ≤ rexp (-(bb b / 2) * r ^ 2) * (1 - bb b * r * (x - r) + (bb b * r * (s - r)) ^ 2)
  have b0 := (F.band b hb).1; have d := sub_nonneg.2 a
  --> b0 : 0 < bb b;  d : 0 ≤ x - r
  have y0 : 0 ≤ bb b * r * (x - r) := by positivity
  have y1 : (bb b * r * (x - r))^2 ≤ (bb b * r * (s - r))^2 := by gcongr
  calc _ ≤ exp (-(bb b / 2) * r^2) * exp (-(bb b * r * (x - r))) := by rw [← Real.exp_add]; gcongr; /-> ⊢ -(bb b / 2) * x ^ 2 ≤ -(bb b / 2) * r ^ 2 + -(bb b * r * (x - r)) -/ nlinarith [mul_nonneg b0.le (sq_nonneg (x - r))]
    _ ≤ _ := by
      gcongr; generalize bb b * r * (x - r) = y at *
      --> y : ℝ;  y0 : 0 ≤ y;  y1 : y ^ 2 ≤ (bb b * r * (s - r)) ^ 2
      --> ⊢ rexp (-y) ≤ 1 - y + (bb b * r * (s - r)) ^ 2
      refine le_trans (b := 1 - y + y^2) ?_ (by linarith)
      --> ⊢ rexp (-y) ≤ 1 - y + y ^ 2
      rw [Real.exp_neg, inv_le_iff_one_le_mul₀ (Real.exp_pos _)]
      --> ⊢ 1 ≤ (1 - y + y ^ 2) * rexp y
      linarith [mul_le_mul_of_nonneg_left (Real.add_one_le_exp y) (show 0 ≤ 1 - y + y^2 by nlinarith), pow_nonneg y0 3]
lemma att_le (F : Fx) (A) {x : ℝ} (hx : 0 < x) :
    1 / x ≤ NC0 + NH / x^2 + ∑ e ∈ range NA, nn (ty A) e * exp (-ve e * x^2) + ∑ e ∈ range 7, tc (ty A) e * exp (-ta (ty A) e * x^2) := by
  obtain ⟨h0, r1, h1, h⟩ := F.att; obtain ⟨p, q, h⟩ := h (ty A) (by unfold ty; /-> h0 : rg 0 ≤ NH;  r1 : 0 < rg NR;  h1 : 1 / rg NR ≤ NC0;  h : ∀ t < 2, (∀ e < NA, 0 ≤ nn t e ∧ 0 ≤ ve e) ∧ (∀ e < 7, 0 ≤ tc t e ∧ 0 ≤ ta t e) ∧ ∀ j < NR, nlo t (rg j) (rg (j + 1)) (rg j) ≤ 0 ∧ nlo t (rg j) (rg (j + 1)) (rg (j + 1)) ≤ 0  ⊢ (if A < 5 then 0 else 1) < 2 -/ split_ifs <;> omega)
  --> h0 : rg 0 ≤ NH;  r1 : 0 < rg NR;  h1 : 1 / rg NR ≤ NC0
  --> h✝ : ∀ t < 2, (∀ e < NA, 0 ≤ nn t e ∧ 0 ≤ ve e) ∧ (∀ e < 7, 0 ≤ tc t e ∧ 0 ≤ ta t e) ∧ ∀ j < NR, nlo t (rg j) (rg (j + 1)) (rg j) ≤ 0 ∧ nlo t (rg j) (rg (j + 1)) (rg (j + 1)) ≤ 0
  --> p : ∀ e < NA, 0 ≤ nn (ty A) e ∧ 0 ≤ ve e;  q : ∀ e < 7, 0 ≤ tc (ty A) e ∧ 0 ≤ ta (ty A) e
  --> h : ∀ j < NR, nlo (ty A) (rg j) (rg (j + 1)) (rg j) ≤ 0 ∧ nlo (ty A) (rg j) (rg (j + 1)) (rg (j + 1)) ≤ 0
  have c0 : 0 < NC0 := lt_of_lt_of_le (by positivity) h1; have n0 := F.rg.1.trans_le h0
  --> n0 : 0 < NH
  have s1 : 0 ≤ ∑ e ∈ range NA, nn (ty A) e * exp (-ve e * x^2) := sum_nonneg fun e he => mul_nonneg (p e (mem_range.1 he)).1 (Real.exp_pos _).le
  have s2 : 0 ≤ ∑ e ∈ range 7, tc (ty A) e * exp (-ta (ty A) e * x^2) := sum_nonneg fun e he => mul_nonneg (q e (mem_range.1 he)).1 (Real.exp_pos _).le
  rcases lt_or_ge x (rg 0) with a | a
  --> a : x < rg 0
  · have : 1 / x ≤ NH / x^2 := by rw [div_le_div_iff₀ hx (by positivity)]; /-> ⊢ 1 * x ^ 2 ≤ NH * x -/ nlinarith
    linarith
  --> a : rg 0 ≤ x
  rcases lt_or_ge x (rg NR) with c | c
  swap; /-> c : rg NR ≤ x -/ linarith [one_div_le_one_div_of_le r1 c, show 0 ≤ NH / x^2 by positivity]
  --> c : x < rg NR
  obtain ⟨j, hj, a, c⟩ := locate rg a _ c
  --> j : ℕ;  hj : j < NR;  a : rg j ≤ x;  c : x ≤ rg (j + 1)
  obtain ⟨r0, l⟩ := F.rg.2 j hj; replace h := h j hj
  --> r0 : 0 < rg j;  l : rg j < rg (j + 1)
  --> h : nlo (ty A) (rg j) (rg (j + 1)) (rg j) ≤ 0 ∧ nlo (ty A) (rg j) (rg (j + 1)) (rg (j + 1)) ≤ 0
  generalize rg j = r, rg (j + 1) = s at *
  --> r s : ℝ;  a : r ≤ x;  c : x ≤ s;  r0 : 0 < r;  l : r < s
  --> h : nlo (ty A) r s r ≤ 0 ∧ nlo (ty A) r s s ≤ 0
  have e : ∀ n (c a : ℕ → ℝ), (s - r) * ∑ e ∈ range n, c e * (exp (-a e * r^2) * (1 - a e * (r + s) * (x - r))) =
    (s - x) * ∑ e ∈ range n, c e * (exp (-a e * r^2) * (1 - a e * (r + s) * (r - r))) + (x - r) * ∑ e ∈ range n, c e * (exp (-a e * r^2) * (1 - a e * (r + s) * (s - r))) :=
    fun _ _ _ => aff_sum fun _ => by ring
  have k := affine (f := nlo (ty A) r s) l a c h (by simp only [nlo]; linear_combination -e NA (nn (ty A)) ve - e 7 (tc (ty A)) (ta (ty A)))
  --> k : nlo (ty A) r s x ≤ 0
  rw [nlo, sub_nonpos] at k
  --> k : (r + s - x) / (r * s) ≤ NC0 + NH / s ^ 2 + ∑ e ∈ range NA, nn (ty A) e * (rexp (-ve e * r ^ 2) * (1 - ve e * (r + s) * (x - r))) + ∑ e ∈ range 7, tc (ty A) e * (rexp (-ta (ty A) e * r ^ 2) * (1 - ta (ty A) e * (r + s) * (x - r)))
  have g : ∀ {c a : ℝ}, 0 ≤ c ∧ 0 ≤ a → c * (exp (-a * r^2) * (1 - a * (r + s) * (x - r))) ≤ c * exp (-a * x^2) := fun {u v} ⟨hu, hv⟩ => by
    --> u v : ℝ;  x✝ : 0 ≤ u ∧ 0 ≤ v;  hu : 0 ≤ u;  hv : 0 ≤ v
    --> ⊢ u * (rexp (-v * r ^ 2) * (1 - v * (r + s) * (x - r))) ≤ u * rexp (-v * x ^ 2)
    rw [show -v * x^2 = -v * r^2 + v * (r^2 - x^2) by ring, Real.exp_add]; gcongr
    --> ⊢ 1 - v * (r + s) * (x - r) ≤ rexp (v * (r ^ 2 - x ^ 2))
    linarith [Real.add_one_le_exp (v * (r^2 - x^2)), mul_nonneg hv (mul_nonneg (sub_nonneg.2 a) (sub_nonneg.2 c))]
  refine le_trans ?_ (k.trans (add_le_add (add_le_add (by gcongr) (sle fun e he => g (p e he))) (sle fun e he => g (q e he))))
  --> ⊢ 1 / x ≤ (r + s - x) / (r * s)
  rw [div_le_div_iff₀ hx (mul_pos r0 (by linarith))]; /-> ⊢ 1 * (r * s) ≤ (r + s - x) * x -/ linarith [mul_nonneg (sub_nonneg.2 a) (sub_nonneg.2 c)]

lemma lat2 {a s d : ℝ} (h : 0 < a + s) (hd : 0 < d) (hr : nrip (a + s) d < 1) (z x : Space) : ∃ e, |e| ≤ nrip3 (a + s) d ∧
    HasSum (fun k => ga a z (lp d k) * ga s (lp d k) x) (ga (a * s / (a + s)) z x * (npw (a + s) / d^3 * (1 + e))) := by
  obtain ⟨e, b, H⟩ := theta3 h hd hr (mid a s z x); refine ⟨e, b, ?_⟩
  --> e : ℝ;  b : |e| ≤ rip3 (a + s) d
  --> H : HasSum (fun k => ga (a + s) (mid a s z x) (lp d k)) (pw (a + s) / d ^ 3 * (1 + e))
  --> ⊢ HasSum (fun k => ga a z (lp d k) * ga s (lp d k) x) (ga (a * s / (a + s)) z x * (npw (a + s) / d ^ 3 * (1 + e)))
  simp only [ga_comm _ _ x, ga_mul h]; /-> ⊢ HasSum (fun k => ga (a * s / (a + s)) x z * ga (a + s) (mid a s z x) (lp d k)) (ga (a * s / (a + s)) x z * (npw (a + s) / d ^ 3 * (1 + e))) -/ exact H.mul_left _
lemma lat_le {a s d : ℝ} (h : 0 < a + s) (hd : 0 < d) (hr : nrip (a + s) d < 1) (z x : Space) {ι} (S : Finset ι) (κ : ι → Z3) (inj : Set.InjOn κ S) :
    ∑ k ∈ S, ga a z (lp d (κ k)) * ga s (lp d (κ k)) x ≤ tht (a + s) d * ga (a * s / (a + s)) z x := by
  obtain ⟨e, b, H⟩ := lat2 h hd hr z x
  --> e : ℝ;  b : |e| ≤ nrip3 (a + s) d
  --> H : HasSum (fun k => ga a z (lp d k) * ga s (lp d k) x) (ga (a * s / (a + s)) z x * (npw (a + s) / d ^ 3 * (1 + e)))
  have := sum_le_hasSum (S.image κ) (fun _ _ => (mul_pos (ga_pos _ _ _) (ga_pos _ _ _)).le) H; rw [sum_image inj] at this
  --> this : ∑ x_1 ∈ S, ga a z (lp d (κ x_1)) * ga s (lp d (κ x_1)) x ≤ ga (a * s / (a + s)) z x * (npw (a + s) / d ^ 3 * (1 + e))
  have p : 0 < npw (a + s) := pw_pos h
  refine this.trans ?_; rw [mul_comm, tht]; gcongr; /-> ⊢ 0 ≤ ga (a * s / (a + s)) z x -/ exacts [(ga_pos _ _ _).le, (abs_le.1 b).2]
lemma la_pos {e s : ℝ} (h : 0 < e) (k : e < s) : 0 < la e s ∧ 0 < la e s + s ∧ la e s * s / (la e s + s) = e := by
  have := sub_pos.2 k; have := h.trans k
  --> this✝ : 0 < s - e;  this : 0 < s
  have p : 0 < la e s := by unfold la; /-> ⊢ 0 < e * s / (s - e) -/ positivity
  refine ⟨p, by positivity, ?_⟩; rw [div_eq_iff (by positivity), la]; field_simp; /-> ⊢ s = e + (s - e) -/ ring
def XX {n} (f : Space → ℝ) (x : Fin n → Space) : ℝ := ∑ i, ∑ j ∈ Iio i, f (x i) * f (x j)
lemma XX_eq {n} (f : Space → ℝ) (x : Fin n → Space) : XX f x = ((∑ i, f (x i))^2 - ∑ i, f (x i)^2) / 2 := by
  simp only [sq, sum_mul_sum]; rw [pairs _ fun _ _ => mul_comm _ _, XX]; /-> ⊢ ∑ i, ∑ j < i, f (x i) * f (x j) = (2 * ∑ i, ∑ j < i, f (x i) * f (x j) + ∑ i, f (x i) * f (x i) - ∑ x_1, f (x x_1) * f (x x_1)) / 2 -/ ring
lemma band_le (F : Fx) {b} (hb : b < NB + NP) {ι} (S : Finset ι) (κ : ι → Z3) (inj : Set.InjOn κ S) {n} (x : Fin n → Space) :
    ∑ k ∈ S, bt b * XX (ga (bb b) (lp (bd b) (κ k))) x ≤ ∑ i, ∑ j ∈ Iio i, kc b * exp (-(bb b / 2) * ‖x i - x j‖^2) := by
  obtain ⟨h1, h2, h3, -, h4⟩ := F.band b hb
  --> h1 : 0 < bb b;  h2 : 0 < bd b;  h3 : 0 < bt b;  h4 : nrip (2 * bb b) (bd b) < 1
  simp only [XX, mul_sum]; rw [sum_comm]; refine sum_le_sum fun i _ => ?_; rw [sum_comm]; refine sum_le_sum fun j _ => ?_
  --> i : Fin n;  x✝¹ : i ∈ univ;  j : Fin n;  x✝ : j ∈ Iio i
  --> ⊢ ∑ x_1 ∈ S, bt b * (ga (bb b) (lp (bd b) (κ x_1)) (x i) * ga (bb b) (lp (bd b) (κ x_1)) (x j)) ≤ …
  rw [← mul_sum, kc, mul_assoc]; gcongr; rw [two_mul] at h4 ⊢
  --> h4 : nrip (bb b + bb b) (bd b) < 1
  --> ⊢ ∑ i_1 ∈ S, ga (bb b) (lp (bd b) (κ i_1)) (x i) * ga (bb b) (lp (bd b) (κ i_1)) (x j) ≤ tht (bb b + bb b) (bd b) * …
  have := lat_le (add_pos h1 h1) h2 h4 (x i) (x j) S κ inj
  --> this : ∑ k ∈ S, ga (bb b) (x i) (lp (bd b) (κ k)) * ga (bb b) (lp (bd b) (κ k)) (x j) ≤ tht (bb b + bb b) (bd b) * ga (bb b * bb b / (bb b + bb b)) (x i) (x j)
  rw [show bb b * bb b / (bb b + bb b) = bb b / 2 by field_simp; ring] at this
  --> this : … ≤ tht (bb b + bb b) (bd b) * ga (bb b / 2) (x i) (x j)
  simp only [ga_comm _ (x i)] at this; /-> this : ∑ x_1 ∈ S, ga (bb b) (lp (bd b) (κ x_1)) (x i) * ga (bb b) (lp (bd b) (κ x_1)) (x j) ≤ tht (bb b + bb b) (bd b) * ga (bb b / 2) (x j) (x i) -/ exact this
def bix (b : ℕ) (k : ℕ × ℕ × ℕ) : Z3 := ((k.1 : ℤ) - bn b 0, (k.2.1 : ℤ) - bn b 1, (k.2.2 : ℤ) - bn b 2)
lemma bix_inj (b) : Function.Injective (bix b) := fun ⟨_, _, _⟩ ⟨_, _, _⟩ h => by simpa [bix] using h
def bbox (b : ℕ) := range (2 * bn b 0) ×ˢ range (2 * bn b 1) ×ˢ range (2 * bn b 2)
def bpt (b k) := lp (bd b) (bix b k)
lemma bpt_eq (b k) : bpt b k = !₂[lx b 0 k.1, lx b 1 k.2.1, lx b 2 k.2.2] := by simp [bpt, lp, bix, lx]
lemma list_le (F : Fx) {l} (hl : l < 2 * NB) (s : ℝ) (x : Space) : ∑ a ∈ range (NA * NX), lc l s a * G (AO + a) x - ler l s ≤
    ∑ k ∈ bbox (l / 2), s * lv l k.1 k.2.1 k.2.2 * ga (lb l) (bpt (l / 2) k) x := by
  obtain ⟨m0, h⟩ := F.lst l hl; obtain ⟨h1, h2, -, h3, h4⟩ := F.band (l / 2) (by omega)
  --> m0 : 0 ≤ bm (l / 2)
  --> h : ∀ i < ln l, li l i < NA * NX ∧ ea (AO + li l i) < lb l ∧ nrip (lA l i + lb l) (bd (l / 2)) < 1 ∧ ∀ k < 3, |ez (AO + li l i) k| + bm (l / 2) ≤ bd (l / 2) * ↑(bn (l / 2) k)
  --> h1 : 0 < bb (l / 2);  h2 : 0 < bd (l / 2);  h3 : nrip (bb (l / 2)) (bd (l / 2)) < 1
  --> h4 : nrip (2 * bb (l / 2)) (bd (l / 2)) < 1
  have b0 : 0 < lb l ∧ nrip (lb l) (bd (l / 2)) < 1 := by unfold lb; split_ifs; /-> h✝ : l % 2 = 0  ⊢ 0 < bb (l / 2) ∧ nrip (bb (l / 2)) (bd (l / 2)) < 1 -/ exacts [⟨h1, h3⟩, ⟨by positivity, h4⟩]
  simp only [lc, ler, lv, mul_sum, sum_mul]; rw [sum_comm, sum_comm (s := bbox _), ← sum_sub_distrib]; refine sle fun i hi => ?_
  --> i : ℕ;  hi : i < ln l
  --> ⊢ ∑ x_1 ∈ range (NA * NX), (if li l i = x_1 then (s * lu l i - |s * lu l i| * nrip3 (lA l i + lb l) (bd (l / 2))) * (npw (lA l i + lb l) / bd (l / 2) ^ 3) else 0) * ↑(G (AO + x_1)) x - |s * lu l i| * rexp (-lA l i * bm (l / 2) ^ 2) * tht (lb l) (bd (l / 2)) ≤ ∑ x_1 ∈ bbox (l / 2), s * (lu l i * (l1 l 0 x_1.1 i * l1 l 1 x_1.2.1 i * l1 l 2 x_1.2.2 i)) * ga (lb l) (bpt (l / 2) x_1) x
  obtain ⟨a1, a2, a3, a4⟩ := h i hi; obtain ⟨p1, p2, p3⟩ := la_pos (ea_pos _) a2; rw [← lA] at p1 p2 p3
  --> a1 : li l i < NA * NX;  a2 : ea (AO + li l i) < lb l;  a3 : nrip (lA l i + lb l) (bd (l / 2)) < 1
  --> a4 : ∀ k < 3, |ez (AO + li l i) k| + bm (l / 2) ≤ bd (l / 2) * ↑(bn (l / 2) k);  p1 : 0 < lA l i
  --> p2 : 0 < lA l i + lb l;  p3 : lA l i * lb l / (lA l i + lb l) = ea (AO + li l i)
  have e : ∀ k : ℕ × ℕ × ℕ, l1 l 0 k.1 i * l1 l 1 k.2.1 i * l1 l 2 k.2.2 i = ga (lA l i) (zz (AO + li l i)) (bpt (l / 2) k) := fun k => by
    --> k : ℕ × ℕ × ℕ
    --> ⊢ l1 l 0 k.1 i * l1 l 1 k.2.1 i * l1 l 2 k.2.2 i = ga (lA l i) (zz (AO + li l i)) (bpt (l / 2) k)
    simp only [l1, if_pos hi, ← Real.exp_add, ← mul_add, ga, nsq, bpt_eq]; rfl
  simp only [ite_mul, zero_mul, sum_ite_eq, mem_range, a1, if_true, e]
  --> ⊢ … * ↑(G (AO + li l i)) x - … ≤ ∑ x_1 ∈ bbox (l / 2), s * (lu l i * ga (lA l i) (zz (AO + li l i)) (bpt (l / 2) x_1)) * ga (lb l) (bpt (l / 2) x_1) x
  simp only [← mul_assoc s (lu l i)]; generalize s * lu l i = u; simp only [mul_assoc u, ← mul_sum]
  --> u : ℝ
  --> ⊢ (u - |u| * nrip3 (lA l i + lb l) (bd (l / 2))) * … * ↑(G (AO + li l i)) x - |u| * rexp (-lA l i * bm (l / 2) ^ 2) * tht (lb l) (bd (l / 2)) ≤ u * ∑ i_1 ∈ bbox (l / 2), ga (lA l i) (zz (AO + li l i)) (bpt (l / 2) i_1) * ga (lb l) (bpt (l / 2) i_1) x
  obtain ⟨e, b, H⟩ := lat2 p2 h2 a3 (zz (AO + li l i)) x; rw [p3, ← G_ap] at H
  --> e : ℝ;  b : |e| ≤ nrip3 (lA l i + lb l) (bd (l / 2))
  --> H : HasSum (fun k => ga (lA l i) (zz (AO + li l i)) (lp (bd (l / 2)) k) * ga (lb l) (lp (bd (l / 2)) k) x) (↑(G (AO + li l i)) x * (npw (lA l i + lb l) / bd (l / 2) ^ 3 * (1 + e)))
  set I := (bbox (l / 2)).image (bix (l / 2)) with hI
  have t := I.hasSum_iff_compl.1 H; rw [sum_image (bix_inj _).injOn] at t
  --> t : HasSum (fun x_1 => ga (lA l i) (zz (AO + li l i)) (lp (bd (l / 2)) ↑x_1) * ga (lb l) (lp (bd (l / 2)) ↑x_1) x) (↑(G (AO + li l i)) x * (npw (lA l i + lb l) / bd (l / 2) ^ 3 * (1 + e)) - ∑ x_1 ∈ bbox (l / 2), ga (lA l i) (zz (AO + li l i)) (lp (bd (l / 2)) (bix (l / 2) x_1)) * ga (lb l) (lp (bd (l / 2)) (bix (l / 2) x_1)) x)
  have t0 := t.nonneg fun _ => (mul_pos (ga_pos _ _ _) (ga_pos _ _ _)).le
  --> t0 : 0 ≤ ↑(G (AO + li l i)) x * (npw (lA l i + lb l) / bd (l / 2) ^ 3 * (1 + e)) - ∑ x_1 ∈ bbox (l / 2), ga (lA l i) (zz (AO + li l i)) (lp (bd (l / 2)) (bix (l / 2) x_1)) * ga (lb l) (lp (bd (l / 2)) (bix (l / 2) x_1)) x
  have t1 := hasSum_le_of_sum_le (c := exp (-lA l i * bm (l / 2)^2) * tht (lb l) (bd (l / 2))) t fun S => by
    --> S : Finset { x // x ∉ I }
    --> ⊢ ∑ i_1 ∈ S, ga (lA l i) (zz (AO + li l i)) (lp (bd (l / 2)) ↑i_1) * ga (lb l) (lp (bd (l / 2)) ↑i_1) x ≤ rexp (-lA l i * bm (l / 2) ^ 2) * tht (lb l) (bd (l / 2))
    have := lat_le (a := 0) (by simpa using b0.1) h2 (by rw [zero_add]; exact b0.2) x x S Subtype.val Subtype.val_injective.injOn
    --> this : ∑ k ∈ S, ga 0 x (lp (bd (l / 2)) ↑k) * ga (lb l) (lp (bd (l / 2)) ↑k) x ≤ tht (0 + lb l) (bd (l / 2)) * ga (0 * lb l / (0 + lb l)) x x
    simp only [zero_mul, zero_div, zero_add, show ∀ z x, ga 0 z x = 1 by simp [ga], one_mul, mul_one] at this
    --> this : ∑ x_1 ∈ S, ga (lb l) (lp (bd (l / 2)) ↑x_1) x ≤ tht (lb l) (bd (l / 2))
    refine le_trans ?_ (mul_le_mul_of_nonneg_left this (Real.exp_pos _).le); rw [mul_sum]
    --> ⊢ … ≤ ∑ i_1 ∈ S, rexp (-lA l i * bm (l / 2) ^ 2) * ga (lb l) (lp (bd (l / 2)) ↑i_1) x
    refine sum_le_sum fun ⟨k, hk⟩ _ => mul_le_mul_of_nonneg_right (Real.exp_le_exp.2 (mul_le_mul_of_nonpos_left ?_ (by linarith))) (ga_pos _ _ _).le
    --> x✝¹ : { x // x ∉ I };  k : Z3;  hk : k ∉ I;  x✝ : ⟨k, hk⟩ ∈ S
    --> ⊢ bm (l / 2) ^ 2 ≤ ‖lp (bd (l / 2)) ↑⟨k, hk⟩ - zz (AO + li l i)‖ ^ 2
    by_contra! c; rw [nsq] at c; apply hk
    --> c : ((lp (bd (l / 2)) ↑⟨k, hk⟩).ofLp 0 - (zz (AO + li l i)).ofLp 0) ^ 2 + ((lp (bd (l / 2)) ↑⟨k, hk⟩).ofLp 1 - (zz (AO + li l i)).ofLp 1) ^ 2 + ((lp (bd (l / 2)) ↑⟨k, hk⟩).ofLp 2 - (zz (AO + li l i)).ofLp 2) ^ 2 < bm (l / 2) ^ 2
    --> ⊢ k ∈ I
    have q : ∀ a < 3, ∀ j : ℤ, (bd (l / 2) * j - ez (AO + li l i) a)^2 < bm (l / 2)^2 → ∃ t < 2 * bn (l / 2) a, (t : ℤ) - bn (l / 2) a = j := fun a ha j w => by
      --> a : ℕ;  ha : a < 3;  j : ℤ;  w : (bd (l / 2) * ↑j - ez (AO + li l i) a) ^ 2 < bm (l / 2) ^ 2
      --> ⊢ ∃ t < 2 * bn (l / 2) a, ↑t - ↑(bn (l / 2) a) = j
      have w := abs_lt_of_sq_lt_sq w m0
      --> w : |bd (l / 2) * ↑j - ez (AO + li l i) a| < bm (l / 2)
      have : |bd (l / 2) * j| < bd (l / 2) * bn (l / 2) a := by linarith [a4 a ha, abs_sub_abs_le_abs_sub (bd (l / 2) * j) (ez (AO + li l i) a)]
      rw [abs_mul, abs_of_pos h2, mul_lt_mul_iff_right₀ h2] at this
      --> this : |↑j| < ↑(bn (l / 2) a)
      have : |j| < bn (l / 2) a := by exact_mod_cast this
      rw [abs_lt] at this; /-> this : -↑(bn (l / 2) a) < j ∧ j < ↑(bn (l / 2) a) -/ exact ⟨(j + bn (l / 2) a).toNat, by omega, by omega⟩
    change (bd (l / 2) * k.1 - ez _ 0)^2 + (bd (l / 2) * k.2.1 - ez _ 1)^2 + (bd (l / 2) * k.2.2 - ez _ 2)^2 < _ at c
    --> c : (bd (l / 2) * ↑k.1 - ez (AO + li l i) 0) ^ 2 + (bd (l / 2) * ↑k.2.1 - ez (AO + li l i) 1) ^ 2 + (bd (l / 2) * ↑k.2.2 - ez (AO + li l i) 2) ^ 2 < bm (l / 2) ^ 2
    have w : ∀ {a b c d : ℝ}, a^2 + b^2 + c^2 < d → a^2 < d ∧ b^2 < d ∧ c^2 < d := fun {a b c d} h => by
      --> a b c d : ℝ;  h : a ^ 2 + b ^ 2 + c ^ 2 < d  ⊢ a ^ 2 < d ∧ b ^ 2 < d ∧ c ^ 2 < d
      refine ⟨?_, ?_, ?_⟩ <;> linarith only [h, sq_nonneg a, sq_nonneg b, sq_nonneg c]
    obtain ⟨x, x1, x2⟩ := q 0 (by omega) _ (w c).1; obtain ⟨y, y1, y2⟩ := q 1 (by omega) _ (w c).2.1; obtain ⟨z, z1, z2⟩ := q 2 (by omega) _ (w c).2.2
    --> H : HasSum (fun k => … * ga (lb l) (lp (bd (l / 2)) k) x✝²) (↑(G (AO + li l i)) x✝² * …)
    --> t : HasSum (fun x => ga (lA l i) (zz (AO + li l i)) (lp (bd (l / 2)) ↑x) * ga (lb l) (lp (bd (l / 2)) ↑x) x✝²) (↑(G (AO + li l i)) x✝² * … - ∑ x ∈ bbox (l / 2), ga (lA l i) (zz (AO + li l i)) (lp (bd (l / 2)) (bix (l / 2) x)) * ga (lb l) (lp (bd (l / 2)) (bix (l / 2) x)) x✝²)
    --> t0 : 0 ≤ ↑(G (AO + li l i)) x✝² * … - ∑ x ∈ bbox (l / 2), ga (lA l i) (zz (AO + li l i)) (lp (bd (l / 2)) (bix (l / 2) x)) * ga (lb l) (lp (bd (l / 2)) (bix (l / 2) x)) x✝²
    --> this : ∑ x ∈ S, ga (lb l) (lp (bd (l / 2)) ↑x) x✝² ≤ tht (lb l) (bd (l / 2));  x : ℕ
    --> x1 : x < 2 * bn (l / 2) 0;  x2 : ↑x - ↑(bn (l / 2) 0) = k.1;  y : ℕ;  y1 : y < 2 * bn (l / 2) 1
    --> y2 : ↑y - ↑(bn (l / 2) 1) = k.2.1;  z : ℕ;  z1 : z < 2 * bn (l / 2) 2
    --> z2 : ↑z - ↑(bn (l / 2) 2) = k.2.2
    exact mem_image.2 ⟨(x, y, z), by simp [bbox, x1, y1, z1], by simp only [bix, x2, y2, z2]⟩
  --> t1 : ↑(G (AO + li l i)) x * (npw (lA l i + lb l) / bd (l / 2) ^ 3 * (1 + e)) - ∑ x_1 ∈ bbox (l / 2), ga (lA l i) (zz (AO + li l i)) (lp (bd (l / 2)) (bix (l / 2) x_1)) * ga (lb l) (lp (bd (l / 2)) (bix (l / 2) x_1)) x ≤ rexp (-lA l i * bm (l / 2) ^ 2) * tht (lb l) (bd (l / 2))
  have w : ∀ {v V : ℝ}, |v| ≤ V → |u * v| ≤ |u| * V := fun h => by rw [abs_mul]; /-> h : |v✝| ≤ V✝  ⊢ |u| * |v✝| ≤ |u| * V✝ -/ gcongr
  have p : 0 < npw (lA l i + lb l) := pw_pos p2; have g := G_pos (AO + li l i) x
  --> g : 0 < ↑(G (AO + li l i)) x
  have k1 := mul_le_mul_of_nonneg_left (abs_le.1 (w b)).1 (show 0 ≤ npw (lA l i + lb l) / bd (l / 2)^3 * G (AO + li l i) x by positivity)
  --> k1 : npw (lA l i + lb l) / bd (l / 2) ^ 3 * ↑(G (AO + li l i)) x * -(|u| * nrip3 (lA l i + lb l) (bd (l / 2))) ≤ npw (lA l i + lb l) / bd (l / 2) ^ 3 * ↑(G (AO + li l i)) x * (u * e)
  have k2 := (abs_le.1 (w ((abs_of_nonneg t0).trans_le t1))).2
  --> k2 : u * (↑(G (AO + li l i)) x * (npw (lA l i + lb l) / bd (l / 2) ^ 3 * (1 + e)) - ∑ x_1 ∈ bbox (l / 2), ga (lA l i) (zz (AO + li l i)) (lp (bd (l / 2)) (bix (l / 2) x_1)) * ga (lb l) (lp (bd (l / 2)) (bix (l / 2) x_1)) x) ≤ |u| * (rexp (-lA l i * bm (l / 2) ^ 2) * tht (lb l) (bd (l / 2)))
  simp only [bpt]; /-> ⊢ … ≤ u * ∑ i_1 ∈ bbox (l / 2), ga (lA l i) (zz (AO + li l i)) (lp (bd (l / 2)) (bix (l / 2) i_1)) * ga (lb l) (lp (bd (l / 2)) (bix (l / 2) i_1)) x -/ linarith only [k1, k2]
def sqs {n} (b : ℕ) (k : ℕ × ℕ × ℕ) (x : Fin n → Space) : ℝ :=
  sth b k.1 k.2.1 k.2.2 / 2 * (∑ i, ga (bb b) (bpt b k) (x i) - lv (2 * b) k.1 k.2.1 k.2.2 / sth b k.1 k.2.1 k.2.2)^2
def Ub (b : ℕ) (x : Space) : ℝ := ∑ a ∈ range (NA * NX), (lc (2 * b) 1 a + lc (2 * b + 1) (-1 / 2) a) * G (AO + a) x -
  (ler (2 * b) 1 + ler (2 * b + 1) (-1 / 2) + be b / 2 * tht (2 * bb b) (bd b))
lemma gband (F : Fx) {b} (hb : b < NB) {n} (x : Fin n → Space) :
    ∑ k ∈ bbox b, sqs b k x + ∑ i, Ub b (x i) - ∑ k ∈ bbox b, lv (2 * b) k.1 k.2.1 k.2.2 ^ 2 / (2 * sth b k.1 k.2.1 k.2.2) ≤
      ∑ k ∈ bbox b, bt b * XX (ga (bb b) (bpt b k)) x := by
  obtain ⟨h1, h2, h3, -, h4⟩ := F.band b (by omega); obtain ⟨e0, tp⟩ := F.sth b hb
  --> h1 : 0 < bb b;  h2 : 0 < bd b;  h3 : 0 < bt b;  h4 : nrip (2 * bb b) (bd b) < 1;  e0 : 0 ≤ be b
  --> tp : ∀ x < 2 * bn b 0, ∀ y < 2 * bn b 1, ∀ z < 2 * bn b 2, 0 < sth b x y z
  have u : ∀ y, Ub b y ≤ ∑ k ∈ bbox b, (lv (2 * b) k.1 k.2.1 k.2.2 * ga (bb b) (bpt b k) y - sth b k.1 k.2.1 k.2.2 / 2 * ga (bb b) (bpt b k) y ^ 2) := fun y => by
    --> y : Space
    --> ⊢ Ub b y ≤ ∑ k ∈ bbox b, (lv (2 * b) k.1 k.2.1 k.2.2 * ga (bb b) (bpt b k) y - sth b k.1 k.2.1 k.2.2 / 2 * ga (bb b) (bpt b k) y ^ 2)
    have a1 := list_le F (l := 2 * b) (by omega) 1 y; have a2 := list_le F (l := 2 * b + 1) (by omega) (-1 / 2) y
    --> a1 : ∑ a ∈ range (NA * NX), lc (2 * b) 1 a * ↑(G (AO + a)) y - ler (2 * b) 1 ≤ ∑ k ∈ bbox (2 * b / 2), 1 * lv (2 * b) k.1 k.2.1 k.2.2 * ga (lb (2 * b)) (bpt (2 * b / 2) k) y
    --> a2 : ∑ a ∈ range (NA * NX), lc (2 * b + 1) (-1 / 2) a * ↑(G (AO + a)) y - ler (2 * b + 1) (-1 / 2) ≤ ∑ k ∈ bbox ((2 * b + 1) / 2), -1 / 2 * lv (2 * b + 1) k.1 k.2.1 k.2.2 * ga (lb (2 * b + 1)) (bpt ((2 * b + 1) / 2) k) y
    simp only [lb, show 2 * b / 2 = b by omega, show (2 * b + 1) / 2 = b by omega, show 2 * b % 2 = 0 by omega, show (2 * b + 1) % 2 ≠ 0 by omega, if_true, if_false] at a1 a2
    --> a1 : … ≤ ∑ x ∈ bbox b, 1 * lv (2 * b) x.1 x.2.1 x.2.2 * ga (bb b) (bpt b x) y
    --> a2 : … ≤ ∑ x ∈ bbox b, -1 / 2 * lv (2 * b + 1) x.1 x.2.1 x.2.2 * ga (2 * bb b) (bpt b x) y
    have a3 := lat_le (a := 0) (s := 2 * bb b) (by positivity) h2 (by rwa [zero_add]) y y (bbox b) _ (bix_inj b).injOn
    --> a3 : ∑ k ∈ bbox b, ga 0 y (lp (bd b) (bix b k)) * ga (2 * bb b) (lp (bd b) (bix b k)) y ≤ tht (0 + 2 * bb b) (bd b) * ga (0 * (2 * bb b) / (0 + 2 * bb b)) y y
    simp only [zero_mul, zero_div, zero_add, show ∀ z x, ga 0 z x = 1 by simp [ga], one_mul, mul_one, ← bpt.eq_1] at a3
    --> a3 : ∑ x ∈ bbox b, ga (2 * bb b) (bpt b x) y ≤ tht (2 * bb b) (bd b)
    replace a3 := mul_le_mul_of_nonneg_left a3 (show 0 ≤ be b / 2 by positivity)
    --> a3 : be b / 2 * ∑ x ∈ bbox b, ga (2 * bb b) (bpt b x) y ≤ be b / 2 * tht (2 * bb b) (bd b)
    refine le_trans (le_of_eq_of_le ?_ (sub_le_sub (add_le_add a1 a2) a3)) ?_
    --> ⊢ Ub b y = ∑ a ∈ range (NA * NX), lc (2 * b) 1 a * ↑(G (AO + a)) y - ler (2 * b) 1 + (∑ a ∈ range (NA * NX), lc (2 * b + 1) (-1 / 2) a * ↑(G (AO + a)) y - ler (2 * b + 1) (-1 / 2)) - be b / 2 * tht (2 * bb b) (bd b)
    · simp only [Ub, add_mul, sum_add_distrib]; /-> ⊢ ∑ x ∈ range (NA * NX), lc (2 * b) 1 x * ↑(G (AO + x)) y + ∑ x ∈ range (NA * NX), lc (2 * b + 1) (-1 / 2) x * ↑(G (AO + x)) y - (ler (2 * b) 1 + ler (2 * b + 1) (-1 / 2) + be b / 2 * tht (2 * bb b) (bd b)) = ∑ x ∈ range (NA * NX), lc (2 * b) 1 x * ↑(G (AO + x)) y - ler (2 * b) 1 + … - be b / 2 * tht (2 * bb b) (bd b) -/ ring
    --> ⊢ ∑ x ∈ bbox b, 1 * lv (2 * b) x.1 x.2.1 x.2.2 * ga (bb b) (bpt b x) y + ∑ x ∈ bbox b, -1 / 2 * lv (2 * b + 1) x.1 x.2.1 x.2.2 * ga (2 * bb b) (bpt b x) y - be b / 2 * ∑ x ∈ bbox b, ga (2 * bb b) (bpt b x) y ≤ …
    rw [mul_sum, ← sum_add_distrib, ← sum_sub_distrib]; refine sum_le_sum fun k _ => ?_
    --> k : ℕ × ℕ × ℕ;  x✝ : k ∈ bbox b
    --> ⊢ 1 * lv (2 * b) k.1 k.2.1 k.2.2 * ga (bb b) (bpt b k) y + -1 / 2 * lv (2 * b + 1) k.1 k.2.1 k.2.2 * ga (2 * bb b) (bpt b k) y - be b / 2 * ga (2 * bb b) (bpt b k) y ≤ … - …
    rw [show ga (2 * bb b) (bpt b k) y = ga (bb b) (bpt b k) y ^ 2 by rw [ga, ga, ← Real.exp_nat_mul]; congr 1; push_cast; /-> ⊢ -(2 * bb b) * ‖y - bpt b k‖ ^ 2 = 2 * (-bb b * ‖y - bpt b k‖ ^ 2) -/ ring]
    --> ⊢ … + … * ga (bb b) (bpt b k) y ^ 2 - be b / 2 * ga (bb b) (bpt b k) y ^ 2 ≤ …
    have : sth b k.1 k.2.1 k.2.2 ≤ _ := min_le_right _ _
    --> this : sth b k.1 k.2.1 k.2.2 ≤ lv (2 * b + 1) k.1 k.2.1 k.2.2 + be b
    linarith only [mul_le_mul_of_nonneg_right this (sq_nonneg (ga (bb b) (bpt b k) y))]
  grw [sum_le_sum fun i _ => u (x i)]; rw [sum_comm, ← sum_add_distrib, ← sum_sub_distrib]; refine sum_le_sum fun k hk => ?_
  --> k : ℕ × ℕ × ℕ;  hk : k ∈ bbox b
  --> ⊢ sqs b k x + ∑ x_1, (lv (2 * b) k.1 k.2.1 k.2.2 * ga (bb b) (bpt b k) (x x_1) - sth b k.1 k.2.1 k.2.2 / 2 * ga (bb b) (bpt b k) (x x_1) ^ 2) - … ≤ bt b * XX (ga (bb b) (bpt b k)) x
  simp only [bbox, mem_product, mem_range] at hk; have := tp _ hk.1 _ hk.2.1 _ hk.2.2
  --> hk : k.1 < 2 * bn b 0 ∧ k.2.1 < 2 * bn b 1 ∧ k.2.2 < 2 * bn b 2;  this : 0 < sth b k.1 k.2.1 k.2.2
  refine le_of_eq_of_le ?_ (mul_le_mul_of_nonneg_right (show sth b k.1 k.2.1 k.2.2 ≤ bt b from min_le_left _ _)
    (sum_nonneg fun _ _ => sum_nonneg fun _ _ => (mul_pos (ga_pos _ _ _) (ga_pos _ _ _)).le))
  --> ⊢ … = sth b k.1 k.2.1 k.2.2 * XX (ga (bb b) (bpt b k)) x
  rw [XX_eq, sqs, sum_sub_distrib, ← mul_sum, ← mul_sum]; field_simp; /-> ⊢ (sth b k.1 k.2.1 k.2.2 * ∑ i, ga (bb b) (bpt b k) (x i) - lv (2 * b) k.1 k.2.1 k.2.2) ^ 2 + sth b k.1 k.2.1 k.2.2 * ((2 * ∑ i, ga (bb b) (bpt b k) (x i)) * lv (2 * b) k.1 k.2.1 k.2.2 - sth b k.1 k.2.1 k.2.2 * ∑ x_1, ga (bb b) (bpt b k) (x x_1) ^ 2) - lv (2 * b) k.1 k.2.1 k.2.2 ^ 2 = sth b k.1 k.2.1 k.2.2 ^ 2 * ((∑ i, ga (bb b) (bpt b k) (x i)) ^ 2 - ∑ x_1, ga (bb b) (bpt b k) (x x_1) ^ 2) -/ ring
def sik (s : ℕ) := (si s 0, si s 1, si s 2)
lemma site_eq (F : Fx) {s} (h : s < NK + NS) : zz (SO + s) = bpt (sb s) (sik s) ∧ (G (SO + s)).fn = ga (bb (sb s)) (bpt (sb s) (sik s)) := by
  obtain ⟨a, b⟩ := F.site s h
  --> a : ea (SO + s) = bb (sb s);  b : ∀ k < 3, b0 (SO + s) k = bb (sb s) * lx (sb s) k (si s k)
  have : zz (SO + s) = bpt (sb s) (sik s) := by
    simp (disch := omega) only [bpt_eq, zz, ez, b, ← a, mul_div_cancel_left₀ _ (ea_pos _).ne', sik]
  exact ⟨this, by ext x; /-> x : Space  ⊢ ↑(G (SO + s)) x = ga (bb (sb s)) (bpt (sb s) (sik s)) x -/ rw [G_ap, a, this]⟩
lemma mono_inj {f : ℕ → ℕ} {n} (h : ∀ s < n - 1, f s < f (s + 1)) : Set.InjOn f (range n) := by
  have : ∀ a b, a < b → b < n → f a < f b := fun a b l => by
    induction b, l using Nat.le_induction with
    | base => exact fun k => h a (by omega)
    | succ b _ ih => exact fun k => (ih (by omega)).trans (h b (by omega))
  intro a ha b hb e; simp at ha hb; have := this a b; have := ‹∀ a b, a < b → _› b a; omega
lemma code_eq {s t} (h : sb s = sb t) (k : sik s = sik t) : code s = code t := by
  simp only [sik, Prod.mk.injEq] at k; /-> k : si s 0 = si t 0 ∧ si s 1 = si t 1 ∧ si s 2 = si t 2 -/ simp only [code, h, k]
lemma pinj (F : Fx) (b) : Set.InjOn (fun s => bix b (sik (NK + s))) ((range NS).filter fun s => sb (NK + s) = b) := fun s hs t ht e =>
  mono_inj (f := fun s => code (NK + s)) F.psite.2 (mem_filter.1 hs).1 (mem_filter.1 ht).1 (code_eq ((mem_filter.1 hs).2.trans (mem_filter.1 ht).2.symm) (bix_inj b e))
lemma psplit (F : Fx) (f : ℕ → ℕ → ℝ) : ∑ s ∈ range NS, f (sb (NK + s)) s = ∑ b ∈ range NP, ∑ s ∈ range NS with sb (NK + s) = NB + b, f (NB + b) s := by
  simp only [sum_filter]; rw [sum_comm]; refine scg fun s hs => ?_
  --> s : ℕ;  hs : s < NS
  --> ⊢ f (sb (NK + s)) s = ∑ x ∈ range NP, if sb (NK + s) = NB + x then f (NB + x) s else 0
  have := F.psite.1 s hs; obtain ⟨b, e⟩ := Nat.exists_eq_add_of_le this.1
  --> this : NB ≤ sb (NK + s) ∧ sb (NK + s) < NB + NP;  b : ℕ;  e : sb (NK + s) = NB + b
  simp [e, show b < NP by omega]
lemma rep_le (F : Fx) {n} (x : Fin n → Space) (hx : ∀ i j, i ≠ j → 0 < ‖x i - x j‖) :
    ∑ s ∈ range NK, sqs (sb s) (sik s) x + ∑ i, ∑ b ∈ range NB, Ub b (x i) - EH + ∑ s ∈ range NS, bt (sb (NK + s)) * XX (G (SO + (NK + s))) x ≤
      ∑ i, ∑ j ∈ Iio i, 1 / ‖x i - x j‖ := by
  refine le_trans ?_ (sum_le_sum fun i _ => sum_le_sum fun j h => ker_le F (hx i j (mem_Iio.1 h).ne'))
  --> ⊢ … ≤ ∑ i, ∑ i_1 < i, ∑ b ∈ range (NB + NP), kc b * rexp (-(bb b / 2) * ‖x i - x i_1‖ ^ 2)
  simp only [sum_comm (t := range (NB + NP)) (s := Iio (_ : Fin n))]; rw [sum_comm (t := range (NB + NP)), sum_range_add]; refine add_le_add ?_ ?_
  --> ⊢ … ≤ ∑ x_1 ∈ range NB, ∑ x_2, ∑ x_3 < x_2, kc x_1 * rexp (-(bb x_1 / 2) * ‖x x_2 - x x_3‖ ^ 2)
  · refine le_trans ?_ (sle fun b hb => (gband F hb x).trans (band_le F (by omega) _ _ (bix_inj b).injOn x))
    --> ⊢ … ≤ ∑ i ∈ range NB, (∑ k ∈ bbox i, sqs i k x + ∑ i_1, Ub i (x i_1) - ∑ k ∈ bbox i, lv (2 * i) k.1 k.2.1 k.2.2 ^ 2 / (2 * sth i k.1 k.2.1 k.2.2))
    rw [sum_sub_distrib, sum_add_distrib, sum_comm (t := range NB)]; refine sub_le_sub (add_le_add ?_ le_rfl) (by simp only [EH, bbox, sum_product, le_rfl])
    --> ⊢ ∑ s ∈ range NK, sqs (sb s) (sik s) x ≤ ∑ x_1 ∈ range NB, ∑ k ∈ bbox x_1, sqs x_1 k x
    rw [sum_sigma', ← sum_image (f := fun k : (_ : ℕ) × _ => sqs k.1 k.2 x) (g := fun s => ⟨sb s, sik s⟩)]
    --> ⊢ ∑ x_1 ∈ image (fun s => ⟨sb s, sik s⟩) (range NK), sqs x_1.fst x_1.snd x ≤ ∑ x_1 ∈ (range NB).sigma bbox, sqs x_1.fst x_1.snd x
    · refine sum_le_sum_of_subset_of_nonneg (image_subset_iff.2 fun s hs => ?_) fun k hk _ => ?_
      --> s : ℕ;  hs : s ∈ range NK  ⊢ ⟨sb s, sik s⟩ ∈ (range NB).sigma bbox
      · obtain ⟨a, b, -⟩ := F.ksite s (mem_range.1 hs); /-> a : sb s < NB;  b : ∀ k < 3, si s k < 2 * bn (sb s) k -/ simp [bbox, sik, a, b]
      --> k : (_ : ℕ) × ℕ × ℕ × ℕ;  hk : k ∈ (range NB).sigma bbox
      --> x✝ : k ∉ image (fun s => ⟨sb s, sik s⟩) (range NK)  ⊢ 0 ≤ sqs k.fst k.snd x
      · simp only [mem_sigma, bbox, mem_product, mem_range] at hk; have := (F.sth _ hk.1).2 _ hk.2.1 _ hk.2.2.1 _ hk.2.2.2; unfold sqs; /-> hk : k.fst < NB ∧ k.snd.1 < 2 * bn k.fst 0 ∧ k.snd.2.1 < 2 * bn k.fst 1 ∧ k.snd.2.2 < 2 * bn k.fst 2;  this : 0 < sth k.fst k.snd.1 k.snd.2.1 k.snd.2.2  ⊢ 0 ≤ sth k.fst k.snd.1 k.snd.2.1 k.snd.2.2 / 2 * (∑ i, ga (bb k.fst) (bpt k.fst k.snd) (x i) - lv (2 * k.fst) k.snd.1 k.snd.2.1 k.snd.2.2 / sth k.fst k.snd.1 k.snd.2.1 k.snd.2.2) ^ 2 -/ positivity
    --> ⊢ Set.InjOn (fun s => ⟨sb s, sik s⟩) ↑(range NK)
    · intro s hs t ht e; simp at hs ht e; have := code_eq e.1 e.2
      --> s t : ℕ;  hs : s < NK;  ht : t < NK;  e : sb s = sb t ∧ sik s = sik t;  this : code s = code t
      --> ⊢ s = t
      have := (F.ksite s hs).2.2 t; have := (F.ksite t ht).2.2 s; /-> this✝ : t < s → code t ≠ code s;  this : s < t → code s ≠ code t -/ omega
  --> ⊢ … ≤ ∑ x_1 ∈ range NP, ∑ x_2, ∑ x_3 < x_2, kc (NB + x_1) * rexp (-(bb (NB + x_1) / 2) * ‖x x_2 - x x_3‖ ^ 2)
  · rw [scg fun s hs => by rw [(site_eq F (s := NK + s) (by omega)).2], psplit F fun b s => bt b * XX (ga (bb b) (bpt b (sik (NK + s)))) x]
    --> ⊢ ∑ b ∈ range NP, ∑ s ∈ range NS with sb (NK + s) = NB + b, bt (NB + b) * XX (ga (bb (NB + b)) (bpt (NB + b) (sik (NK + s)))) x ≤ …
    exact sle fun b hb => band_le F (by omega) _ _ (pinj F _) x
lemma pen_le (F : Fx) {A} (hA : A < 5) (x) :
    ∑ s ∈ range NS, (if sa s = A then sk s else 0) * G (SO + (NK + s)) x ≤ ∑ e ∈ range 3, mc A e * G (AO + mi A e) x := by
  refine le_trans (b := ∑ e ∈ range 3, ∑ s ∈ range NS, (fun b s => pu b A e * (ga (la (ea (AO + mi A e)) (bb b)) (zz (AO + mi A e)) (bpt b (sik (NK + s))) *
    ga (bb b) (bpt b (sik (NK + s))) x)) (sb (NK + s)) s) ?_ (sle fun e he => ?_)
  --> ⊢ … ≤ ∑ e ∈ range 3, ∑ s ∈ range NS, (fun b s => pu b A e * (ga (la (ea (AO + mi A e)) (bb b)) (zz (AO + mi A e)) (bpt b (sik (NK + s))) * ga (bb b) (bpt b (sik (NK + s))) x)) (sb (NK + s)) s
  · rw [sum_comm]; refine sle fun s hs => ?_; split_ifs with h
    --> s : ℕ;  hs : s < NS;  h : sa s = A
    --> ⊢ sk s * ↑(G (SO + (NK + s))) x ≤ ∑ x_1 ∈ range 3, (fun b s => pu b A x_1 * (ga (la (ea (AO + mi A x_1)) (bb b)) (zz (AO + mi A x_1)) (bpt b (sik (NK + s))) * ga (bb b) (bpt b (sik (NK + s))) x)) (sb (NK + s)) s
    · simp only [sk, h, sum_mul, dd_eq, ← ga.eq_1, site_eq F (s := NK + s) (by omega), mul_assoc, le_rfl]
    --> s : ℕ;  hs : s < NS;  h : ¬sa s = A
    --> ⊢ 0 * ↑(G (SO + (NK + s))) x ≤ ∑ x_1 ∈ range 3, (fun b s => pu b A x_1 * (ga (la (ea (AO + mi A x_1)) (bb b)) (zz (AO + mi A x_1)) (bpt b (sik (NK + s))) * ga (bb b) (bpt b (sik (NK + s))) x)) (sb (NK + s)) s
    · have := F.psite.1 s hs; obtain ⟨b, k⟩ := Nat.exists_eq_add_of_le this.1; rw [k, zero_mul]
      --> this : NB ≤ sb (NK + s) ∧ sb (NK + s) < NB + NP;  b : ℕ;  k : sb (NK + s) = NB + b
      --> ⊢ 0 ≤ ∑ x_1 ∈ range 3, … (NB + b) s
      exact sum_nonneg fun e he => mul_nonneg ((F.pu A hA e (mem_range.1 he)).2 b (by omega)).1 (mul_pos (ga_pos _ _ _) (ga_pos _ _ _)).le
  --> e : ℕ;  he : e < 3
  --> ⊢ ∑ s ∈ range NS, (fun b s => pu b A e * (ga (la (ea (AO + mi A e)) (bb b)) (zz (AO + mi A e)) (bpt b (sik (NK + s))) * ga (bb b) (bpt b (sik (NK + s))) x)) (sb (NK + s)) s ≤ mc A e * ↑(G (AO + mi A e)) x
  rw [psplit F fun b s => pu b A e * (ga (la (ea (AO + mi A e)) (bb b)) (zz (AO + mi A e)) (bpt b (sik (NK + s))) * ga (bb b) (bpt b (sik (NK + s))) x), mc, sum_mul]
  --> ⊢ ∑ b ∈ range NP, ∑ s ∈ range NS with sb (NK + s) = NB + b, pu (NB + b) A e * (ga (la (ea (AO + mi A e)) (bb (NB + b))) (zz (AO + mi A e)) (bpt (NB + b) (sik (NK + s))) * ga (bb (NB + b)) (bpt (NB + b) (sik (NK + s))) x) ≤ ∑ i ∈ range NP, pu (NB + i) A e * tht (la (ea (AO + mi A e)) (bb (NB + i)) + bb (NB + i)) (bd (NB + i)) * ↑(G (AO + mi A e)) x
  refine sle fun b hb => ?_
  --> b : ℕ;  hb : b < NP
  --> ⊢ … ≤ pu (NB + b) A e * tht (la (ea (AO + mi A e)) (bb (NB + b)) + bb (NB + b)) (bd (NB + b)) * ↑(G (AO + mi A e)) x
  obtain ⟨a1, a2, a3⟩ := (F.pu A hA e he).2 b hb; obtain ⟨p1, p2, p3⟩ := la_pos (ea_pos _) a2
  --> a1 : 0 ≤ pu (NB + b) A e;  a2 : ea (AO + mi A e) < bb (NB + b)
  --> a3 : nrip (la (ea (AO + mi A e)) (bb (NB + b)) + bb (NB + b)) (bd (NB + b)) < 1
  --> p1 : 0 < la (ea (AO + mi A e)) (bb (NB + b))
  --> p2 : 0 < la (ea (AO + mi A e)) (bb (NB + b)) + bb (NB + b)
  --> p3 : la (ea (AO + mi A e)) (bb (NB + b)) * bb (NB + b) / (la (ea (AO + mi A e)) (bb (NB + b)) + bb (NB + b)) = ea (AO + mi A e)
  have := lat_le p2 (F.band (NB + b) (by omega)).2.1 a3 (zz (AO + mi A e)) x _ _ (pinj F (NB + b)); rw [p3, ← G_ap] at this
  --> this : ∑ k ∈ range NS with sb (NK + k) = NB + b, ga (la (ea (AO + mi A e)) (bb (NB + b))) (zz (AO + mi A e)) (lp (bd (NB + b)) (bix (NB + b) (sik (NK + k)))) * ga (bb (NB + b)) (lp (bd (NB + b)) (bix (NB + b) (sik (NK + k)))) x ≤ tht (la (ea (AO + mi A e)) (bb (NB + b)) + bb (NB + b)) (bd (NB + b)) * ↑(G (AO + mi A e)) x
  rw [← mul_sum, mul_assoc]; /-> ⊢ pu (NB + b) A e * ∑ i ∈ range NS with sb (NK + i) = NB + b, ga … (zz (AO + mi A e)) (bpt (NB + b) (sik (NK + i))) * ga (bb (NB + b)) (bpt (NB + b) (sik (NK + i))) x ≤ pu (NB + b) A e * (… * ↑(G (AO + mi A e)) x) -/ exact mul_le_mul_of_nonneg_left this a1
def VS : Sm := ∑ e ∈ range NE, lin (nv e) (vc e) fun C => G (vi e C)
def MS (A : ℕ) : Sm := lin 3 (mc A) fun e => G (AO + mi A e)
def TS : Sm := lin 105 tz fun t => G (TO + t)
lemma sum_lt {i n : ℕ} (h : i ≤ n) (f : ℕ → ℝ) : ∑ j ∈ range n, (if j < i then f j else 0) = ∑ j ∈ range i, f j := by
  rw [← sum_filter]; congr 1; ext j; simp; omega
lemma lin_ap (n c) (f : ℕ → Sm) (x) : (lin n c f).fn x = ∑ i ∈ range n, c i * f i x := by simp [lin]
lemma loc_le (F : Fx) {x} (hx : ∀ A, 0 < ‖x - rr A‖) :
    (VS + ∑ A ∈ range 5, MS A - TS) x - VAC - ∑ A ∈ range 15, zc A * NH * (‖x - rr A‖^2)⁻¹ ≤ ∑ b ∈ range NB, Ub b x - ∑ A ∈ range 15, zc A * (1 / ‖x - rr A‖) := by
  have h1 := sle fun A hA => mul_le_mul_of_nonneg_left (att_le F A (hx A)) (F.tz.2.1 A hA)
  --> h1 : ∑ i ∈ range 15, zc i * (1 / ‖x - rr i‖) ≤ ∑ i ∈ range 15, zc i * (NC0 + NH / ‖x - rr i‖ ^ 2 + ∑ e ∈ range NA, nn (ty i) e * rexp (-ve e * ‖x - rr i‖ ^ 2) + ∑ e ∈ range 7, tc (ty i) e * rexp (-ta (ty i) e * ‖x - rr i‖ ^ 2))
  have h2 : TS x = ∑ A ∈ range 15, zc A * ∑ e ∈ range 7, tc (ty A) e * exp (-ta (ty A) e * ‖x - rr A‖^2) := by
    rw [TS, lin_ap, flat 15 7]; refine scg fun A hA => ?_; rw [mul_sum]; refine scg fun e he => ?_
    --> A : ℕ;  hA : A < 15;  e : ℕ;  he : e < 7
    --> ⊢ tz (A * 7 + e) * ↑(G (TO + (A * 7 + e))) x = zc A * (tc (ty A) e * rexp (-ta (ty A) e * ‖x - rr A‖ ^ 2))
    rw [tz, (dvm he A).1, (dvm he A).2, G_ap, at_rr (F.tg A hA e he), (F.tg A hA e he).1, ga, mul_assoc]
  have h3 : VS x ≤ ∑ e ∈ range NA, ∑ C ∈ range NX, vc e C * G (vi e C) x := by
    rw [VS, Sm.sum_ap, ← sum_lt F.vc.1]; refine sle fun e he => ?_; split_ifs with h
    --> e : ℕ;  he : e < NA;  h : e < NE
    --> ⊢ ↑(lin (nv e) (vc e) fun C => G (vi e C)) x ≤ ∑ C ∈ range NX, vc e C * ↑(G (vi e C)) x
    · rw [lin_ap, ← sum_lt (F.vc.2.1 e h)]; refine sle fun C hC => ?_; split_ifs with k
      --> C : ℕ;  hC : C < NX;  k : C < nv e  ⊢ vc e C * ↑(G (vi e C)) x ≤ vc e C * ↑(G (vi e C)) x
      exacts [le_rfl, mul_nonneg ((F.vc.2.2 e he C hC).resolve_left (by omega)) (G_pos _ _).le]
    --> e : ℕ;  he : e < NA;  h : ¬e < NE  ⊢ 0 ≤ ∑ C ∈ range NX, vc e C * ↑(G (vi e C)) x
    · exact sum_nonneg fun C hC => mul_nonneg ((F.vc.2.2 e he C (mem_range.1 hC)).resolve_left (by omega)) (G_pos _ _).le
  simp only [vc, sub_mul, sum_sub_distrib] at h3
  --> h3 : ↑VS x ≤ ∑ x_1 ∈ range NA, ∑ x_2 ∈ range NX, (∑ b ∈ range NB, (lc (2 * b) 1 (x_1 * NX + x_2) + lc (2 * b + 1) (-1 / 2) (x_1 * NX + x_2))) * ↑(G (vi x_1 x_2)) x - ∑ x_1 ∈ range NA, ∑ x_2 ∈ range NX, (∑ A ∈ range 5, ∑ f ∈ range 3, if mi A f = x_1 * NX + x_2 then mc A f else 0) * ↑(G (vi x_1 x_2)) x - ∑ x_1 ∈ range NA, ∑ x_2 ∈ range NX, (if x_2 < 15 then zc x_2 * nn (ty x_2) x_1 else 0) * ↑(G (vi x_1 x_2)) x
  have h4 : ∑ e ∈ range NA, ∑ C ∈ range NX, (if C < 15 then zc C * nn (ty C) e else 0) * G (vi e C) x =
      ∑ A ∈ range 15, zc A * ∑ e ∈ range NA, nn (ty A) e * exp (-ve e * ‖x - rr A‖^2) := by
    simp only [ite_mul, zero_mul, sum_lt F.tz.2.2, mul_sum]; rw [sum_comm]; refine scg fun A hA => scg fun e he => ?_
    --> A : ℕ;  hA : A < 15;  e : ℕ;  he : e < NA
    --> ⊢ zc A * nn (ty A) e * ↑(G (vi e A)) x = zc A * (nn (ty A) e * rexp (-ve e * ‖x - rr A‖ ^ 2))
    have := F.vg e he A (hA.trans_le F.tz.2.2); /-> this : ea (vi e A) = ve e ∧ ∀ k < 3, 1000 * b0 (vi e A) k = ve e * rc0 A k -/ rw [G_ap, at_rr this, this.1, ga, mul_assoc]
  have h5 : ∑ a ∈ range (NA * NX), (∑ A ∈ range 5, ∑ f ∈ range 3, if mi A f = a then mc A f else 0) * G (AO + a) x = ∑ A ∈ range 5, MS A x := by
    simp only [sum_mul]; rw [sum_comm]; refine scg fun A hA => ?_; rw [sum_comm, MS, lin_ap]; /-> A : ℕ;  hA : A < 5  ⊢ ∑ y ∈ range 3, ∑ x_1 ∈ range (NA * NX), (if mi A y = x_1 then mc A y else 0) * ↑(G (AO + x_1)) x = ∑ i ∈ range 3, mc A i * ↑(G (AO + mi A i)) x -/ exact scg fun e he => by simp [(F.pu A hA e he).1]
  have h6 : ∑ b ∈ range NB, Ub b x + VAC = ∑ a ∈ range (NA * NX), (∑ b ∈ range NB, (lc (2 * b) 1 a + lc (2 * b + 1) (-1 / 2) a)) * G (AO + a) x + ∑ A ∈ range 15, zc A * NC0 := by
    simp only [Ub, VAC, sum_sub_distrib, sum_mul]; rw [sum_comm]; ring
  rw [flat] at h5 h6; simp only [← vi.eq_1] at h5 h6
  --> h5 : ∑ x_1 ∈ range NA, ∑ x_2 ∈ range NX, (∑ A ∈ range 5, ∑ f ∈ range 3, if mi A f = x_1 * NX + x_2 then mc A f else 0) * ↑(G (vi x_1 x_2)) x = ∑ A ∈ range 5, ↑(MS A) x
  --> h6 : ∑ b ∈ range NB, Ub b x + VAC = ∑ x_1 ∈ range NA, ∑ x_2 ∈ range NX, (∑ b ∈ range NB, (lc (2 * b) 1 (x_1 * NX + x_2) + lc (2 * b + 1) (-1 / 2) (x_1 * NX + x_2))) * ↑(G (vi x_1 x_2)) x + ∑ A ∈ range 15, zc A * NC0
  simp only [mul_add, sum_add_distrib, div_eq_mul_inv NH, ← mul_assoc (zc _) NH] at h1
  --> h1 : … ≤ ∑ x ∈ range 15, zc x * NC0 + ∑ x_1 ∈ range 15, zc x_1 * NH * (‖x - rr x_1‖ ^ 2)⁻¹ + ∑ x_1 ∈ range 15, zc x_1 * ∑ e ∈ range NA, nn (ty x_1) e * rexp (-ve e * ‖x - rr x_1‖ ^ 2) + ∑ x_1 ∈ range 15, zc x_1 * ∑ e ∈ range 7, tc (ty x_1) e * rexp (-ta (ty x_1) e * ‖x - rr x_1‖ ^ 2)
  simp only [Sm.sub_ap, Sm.add_ap, Sm.sum_ap]; /-> ⊢ ↑VS x + ∑ i ∈ range 5, ↑(MS i) x - ↑TS x - VAC - … ≤ … -/ linarith
end

/-! ## The octree -/
section
open Numerics
lemma hoeff {t : ℝ} (h0 : 0 ≤ t) (h1 : t ≤ 1) (y : ℝ) : 1 - t + t * exp y ≤ exp (t * y + y^2 / 8) := …  -- left out, as it's proved elsewhere
lemma nod_up {c a t : ℝ} (hc : 0 < c) (ha : 0 < a) (h0 : 0 ≤ t) (h1 : t ≤ 1) (u h : ℝ) :
    exp (-a * (u + t * h)^2) ≤ (1 - t) * nod c a u h + t * nod c a (u + h) h := by
  simp only [nod, if_pos hc]
  --> ⊢ rexp (-a * (u + t * h) ^ 2) ≤ (1 - t) * rexp (-a * u ^ 2 + a * h ^ 2 / 4) + t * rexp (-a * (u + h) ^ 2 + a * h ^ 2 / 4)
  refine le_trans ?_ (convexOn_exp.2 trivial trivial (sub_nonneg.2 h1) h0 (by ring))
  --> ⊢ rexp (-a * (u + t * h) ^ 2) ≤ rexp ((1 - t) • (-a * u ^ 2 + a * h ^ 2 / 4) + t • (-a * (u + h) ^ 2 + a * h ^ 2 / 4))
  simp only [smul_eq_mul, Real.exp_le_exp]; /-> ⊢ -a * (u + t * h) ^ 2 ≤ (1 - t) * (-a * u ^ 2 + a * h ^ 2 / 4) + t * (-a * (u + h) ^ 2 + a * h ^ 2 / 4) -/ linarith [show 0 ≤ a * h^2 * (t - 1/2)^2 by positivity]
lemma nod_lo {c a t h : ℝ} (hc : ¬0 < c) (ha : 0 < a) (h0 : 0 ≤ t) (h1 : t ≤ 1) (hh : 0 < h) (u : ℝ) :
    (1 - t) * nod c a u h + t * nod c a (u + h) h ≤ exp (-a * (u + t * h)^2) := by
  have k : ∀ v w : ℝ, |w - v| ≤ h → nod c a v h ≤ exp (-a * w^2 - 2 * a * w * (v - w) - (a * h * w)^2 / 2) := fun v w l => by
    --> v w : ℝ;  l : |w - v| ≤ h
    --> ⊢ nod c a v h ≤ rexp (-a * w ^ 2 - 2 * a * w * (v - w) - (a * h * w) ^ 2 / 2)
    simp only [nod, if_neg hc, Real.exp_le_exp]
    --> ⊢ -a * v ^ 2 + -(a * h * (|v| + h)) ^ 2 / 2 ≤ -a * w ^ 2 - 2 * a * w * (v - w) - (a * h * w) ^ 2 / 2
    have : (a * h * |w|)^2 ≤ (a * h * (|v| + h))^2 := by gcongr; /-> ⊢ |w| ≤ |v| + h -/ linarith [abs_sub_abs_le_abs_sub w v]
    rw [mul_pow _ |w|, sq_abs] at this; /-> this : (a * h) ^ 2 * w ^ 2 ≤ (a * h * (|v| + h)) ^ 2 -/ linarith [show 0 ≤ a * (v - w)^2 by positivity]
  have t1 := sub_nonneg.2 h1
  --> t1 : 0 ≤ 1 - t
  grw [k u (u + t * h) (by rw [abs_le]; constructor <;> nlinarith), k (u + h) (u + t * h) (by rw [abs_le]; /-> ⊢ -h ≤ u + t * h - (u + h) ∧ u + t * h - (u + h) ≤ h -/ constructor <;> nlinarith)]
  --> ⊢ (1 - t) * rexp (-a * (u + t * h) ^ 2 - 2 * a * (u + t * h) * (u - (u + t * h)) - (a * h * (u + t * h)) ^ 2 / 2) + t * rexp (-a * (u + t * h) ^ 2 - 2 * a * (u + t * h) * (u + h - (u + t * h)) - (a * h * (u + t * h)) ^ 2 / 2) ≤ rexp (-a * (u + t * h) ^ 2)
  have := mul_le_mul_of_nonneg_right (hoeff h0 h1 (-2 * a * (u + t * h) * h)) (Real.exp_pos (-a * (u + t * h)^2 - 2 * a * (u + t * h) * (u - (u + t * h)) - (a * h * (u + t * h))^2 / 2)).le
  --> this : (1 - t + t * rexp (-2 * a * (u + t * h) * h)) * rexp (-a * (u + t * h) ^ 2 - 2 * a * (u + t * h) * (u - (u + t * h)) - (a * h * (u + t * h)) ^ 2 / 2) ≤ rexp (t * (-2 * a * (u + t * h) * h) + (-2 * a * (u + t * h) * h) ^ 2 / 8) * rexp (-a * (u + t * h) ^ 2 - 2 * a * (u + t * h) * (u - (u + t * h)) - (a * h * (u + t * h)) ^ 2 / 2)
  rw [add_mul, mul_assoc t, ← Real.exp_add, ← Real.exp_add] at this
  --> this : (1 - t) * … + t * rexp (-2 * a * (u + t * h) * h + …) ≤ rexp (t * (-2 * a * (u + t * h) * h) + (-2 * a * (u + t * h) * h) ^ 2 / 8 + (-a * (u + t * h) ^ 2 - 2 * a * (u + t * h) * (u - (u + t * h)) - (a * h * (u + t * h)) ^ 2 / 2))
  refine le_of_eq_of_le ?_ (this.trans_eq ?_)
  --> ⊢ … = (1 - t) * rexp (-a * (u + t * h) ^ 2 - 2 * a * (u + t * h) * (u - (u + t * h)) - (a * h * (u + t * h)) ^ 2 / 2) + t * rexp (-2 * a * (u + t * h) * h + (-a * (u + t * h) ^ 2 - 2 * a * (u + t * h) * (u - (u + t * h)) - (a * h * (u + t * h)) ^ 2 / 2))
  · congr 3; /-> ⊢ … - (a * h * (u + t * h)) ^ 2 / 2 = -2 * a * (u + t * h) * h + … -/ ring
  --> ⊢ rexp (t * (-2 * a * (u + t * h) * h) + (-2 * a * (u + t * h) * h) ^ 2 / 8 + …) = rexp (-a * (u + t * h) ^ 2)
  · congr 1; /-> ⊢ … + … = -a * (u + t * h) ^ 2 -/ ring
def inb (o : ℕ) (x : Space) : Prop := ∀ k : Fin 3, ox o k ≤ x k ∧ x k < ox o k + os o
lemma leaf_ok {o x} (hs : 0 < os o) (hg : 0 < og o) (h1 : ∀ i < om o, ol o i < qn (ow o)) (h2 : ∀ i < om o - 1, ol o i < ol o (i + 1))
    (h3 : leaf o = 0) (hx : inb o x) : ∑ i ∈ range (qn (ow o)), qc (ow o) i * G (qi (ow o) i) x ≤ qk (ow o) := by
  have f : ∀ i, qc (ow o) i * G (qi (ow o) i) x ≤ far o i := fun i => by
    --> i : ℕ  ⊢ qc (ow o) i * ↑(G (qi (ow o) i)) x ≤ far o i
    simp only [far]; split_ifs with h
    swap; /-> h : ¬0 < qc (ow o) i  ⊢ qc (ow o) i * ↑(G (qi (ow o) i)) x ≤ 0 -/ exact mul_nonpos_of_nonpos_of_nonneg (not_lt.1 h) (G_pos _ _).le
    --> h : 0 < qc (ow o) i
    --> ⊢ qc (ow o) i * ↑(G (qi (ow o) i)) x ≤ qc (ow o) i * rexp (-ea (qi (ow o) i) * ∑ k ∈ range 3, max 0 (max (ox o k - ez (qi (ow o) i) k) (ez (qi (ow o) i) k - (ox o k + os o))) ^ 2)
    rw [G_ap, ga]; refine mul_le_mul_of_nonneg_left (Real.exp_le_exp.2 (mul_le_mul_of_nonpos_left ?_ (neg_nonpos.2 (ea_pos _).le))) h.le
    --> ⊢ … ≤ ‖x - zz (qi (ow o) i)‖ ^ 2
    rw [sum_range, EuclideanSpace.norm_sq_eq]; refine sum_le_sum fun k _ => pow_le_pow_left₀ (le_max_left _ _) ?_ 2
    --> k : Fin 3;  x✝ : k ∈ univ
    --> ⊢ max 0 (max (ox o ↑k - ez (qi (ow o) i) ↑k) (ez (qi (ow o) i) ↑k - (ox o ↑k + os o))) ≤ ‖(x - zz (qi (ow o) i)).ofLp k‖
    have := hx k; rw [PiLp.sub_apply, zz_ap, Real.norm_eq_abs]
    --> this : ox o ↑k ≤ x.ofLp k ∧ x.ofLp k < ox o ↑k + os o  ⊢ … ≤ |x.ofLp k - ez (qi (ow o) i) ↑k|
    exact max_le (abs_nonneg _) (max_le (le_trans (by linarith) (le_abs_self _)) (le_trans (by linarith) (neg_le_abs _)))
  have s := sum_le_sum_of_subset_of_nonneg (s := (range (om o)).image (ol o)) (t := range (qn (ow o))) (image_subset_iff.2 (by simpa using h1)) fun i _ _ => sub_nonneg.2 (f i)
  --> s : ∑ i ∈ image (ol o) (range (om o)), (far o i - qc (ow o) i * ↑(G (qi (ow o) i)) x) ≤ ∑ i ∈ range (qn (ow o)), (far o i - qc (ow o) i * ↑(G (qi (ow o) i)) x)
  rw [sum_image (mono_inj h2), sum_sub_distrib, sum_sub_distrib] at s
  --> s : ∑ x ∈ range (om o), far o (ol o x) - ∑ x_1 ∈ range (om o), qc (ow o) (ol o x_1) * ↑(G (qi (ow o) (ol o x_1))) x ≤ ∑ x ∈ range (qn (ow o)), far o x - ∑ x_1 ∈ range (qn (ow o)), qc (ow o) x_1 * ↑(G (qi (ow o) x_1)) x
  simp only [leaf, sum_eq_zero_iff, ite_eq_left_iff, one_ne_zero, imp_false, not_not, mem_range] at h3
  generalize hR : qk (ow o) - (∑ i ∈ range (qn (ow o)), far o i - ∑ i ∈ range (om o), far o (ol o i)) = R at h3
  --> R : ℝ;  hR : qk (ow o) - (∑ i ∈ range (qn (ow o)), far o i - ∑ i ∈ range (om o), far o (ol o i)) = R
  suffices ∑ i ∈ range (om o), qc (ow o) (ol o i) * G (qi (ow o) (ol o i)) x ≤ R by linarith
  have hh : 0 < os o / og o := by positivity
  have : ∀ k : Fin 3, ∃ j < og o, ∃ t : ℝ, 0 ≤ t ∧ t ≤ 1 ∧ x k = ox o k + j * (os o / og o) + t * (os o / og o) := fun k => by
    --> k : Fin 3
    --> ⊢ ∃ j < og o, ∃ t, 0 ≤ t ∧ t ≤ 1 ∧ x.ofLp k = ox o ↑k + ↑j * (os o / ↑(og o)) + t * (os o / ↑(og o))
    obtain ⟨j, hj, a, b⟩ := locate (fun j => ox o k + j * (os o / og o)) (x := x k) (by simpa using (hx k).1) (og o) (by rw [mul_div_cancel₀ _ (by positivity)]; /-> ⊢ x.ofLp k < ox o ↑k + os o -/ exact (hx k).2)
    --> j : ℕ;  hj : j < og o;  a : ox o ↑k + ↑j * (os o / ↑(og o)) ≤ x.ofLp k
    --> b : x.ofLp k ≤ ox o ↑k + ↑(j + 1) * (os o / ↑(og o))
    refine ⟨j, hj, _, div_nonneg (sub_nonneg.2 a) hh.le, (div_le_one hh).2 (by push_cast at b; linarith), by rw [div_mul_cancel₀ _ hh.ne']; /-> ⊢ x.ofLp k = ox o ↑k + ↑j * (os o / ↑(og o)) + (x.ofLp k - (ox o ↑k + ↑j * (os o / ↑(og o)))) -/ ring⟩
  obtain ⟨h, hE⟩ : ∃ h : ℝ, os o / og o = h := ⟨_, rfl⟩
  simp only [hE] at this hh h3
  --> this : ∀ (k : Fin 3), ∃ j < og o, ∃ t, 0 ≤ t ∧ t ≤ 1 ∧ x.ofLp k = ox o ↑k + ↑j * h + t * h
  --> hh : 0 < h
  --> h3 : ∀ i < og o + 1, ∀ i_1 < og o + 1, ∀ i_2 < og o + 1, ∑ x ∈ range (om o), qc (ow o) (ol o x) * nod (qc (ow o) (ol o x)) (ea (qi (ow o) (ol o x))) (ox o 0 + ↑i * h - ez (qi (ow o) (ol o x)) 0) h * nod (qc (ow o) (ol o x)) (ea (qi (ow o) (ol o x))) (ox o 1 + ↑i_1 * h - ez (qi (ow o) (ol o x)) 1) h * nod (qc (ow o) (ol o x)) (ea (qi (ow o) (ol o x))) (ox o 2 + ↑i_2 * h - ez (qi (ow o) (ol o x)) 2) h ≤ R
  choose j hj t t0 t1 e using this
  --> j : Fin 3 → ℕ;  hj : ∀ (k : Fin 3), j k < og o;  t : Fin 3 → ℝ;  t0 : ∀ (k : Fin 3), 0 ≤ t k
  --> t1 : ∀ (k : Fin 3), t k ≤ 1;  e : ∀ (k : Fin 3), x.ofLp k = ox o ↑k + ↑(j k) * h + t k * h
  obtain ⟨N, hN⟩ : ∃ N : ℕ → ℕ → ℕ → ℝ, ∀ (k j i : ℕ), nod (qc (ow o) (ol o i)) (ea (qi (ow o) (ol o i))) (ox o k + j * h - ez (qi (ow o) (ol o i)) k) h = N k j i := ⟨_, fun _ _ _ => rfl⟩
  simp only [hN] at h3
  --> h3 : ∀ i < og o + 1, ∀ i_1 < og o + 1, ∀ i_2 < og o + 1, ∑ x ∈ range (om o), qc (ow o) (ol o x) * N 0 i x * N 1 i_1 x * N 2 i_2 x ≤ R
  set L := fun (k : Fin 3) i => (1 - t k) * N k (j k) i + t k * N k (j k + 1) i
  have cv : ∀ (k : Fin 3) (c : ℕ → ℝ), (∀ j < og o + 1, ∑ i ∈ range (om o), c i * N k j i ≤ R) → ∑ i ∈ range (om o), c i * L k i ≤ R := fun k c H => by
    --> k : Fin 3;  c : ℕ → ℝ;  H : ∀ j < og o + 1, ∑ i ∈ range (om o), c i * N (↑k) j i ≤ R
    --> ⊢ ∑ i ∈ range (om o), c i * L k i ≤ R
    simp only [L, mul_add, sum_add_distrib, mul_left_comm (c _), ← mul_sum]; have := hj k
    --> this : j k < og o
    --> ⊢ (1 - t k) * ∑ i ∈ range (om o), c i * N (↑k) (j k) i + t k * ∑ i ∈ range (om o), c i * N (↑k) (j k + 1) i ≤ R
    linarith [mul_le_mul_of_nonneg_left (H (j k) (by omega)) (sub_nonneg.2 (t1 k)), mul_le_mul_of_nonneg_left (H (j k + 1) (by omega)) (t0 k)]
  refine le_trans (sle fun i _ => ?_) (cv 0 (fun i => qc (ow o) (ol o i) * L 2 i * L 1 i) fun a ha => le_of_eq_of_le (scg fun _ _ => by ring)
    (cv 1 (fun i => qc (ow o) (ol o i) * N (0 : Fin 3) a i * L 2 i) fun b hb => le_of_eq_of_le (scg fun _ _ => by ring)
    (cv 2 (fun i => qc (ow o) (ol o i) * N (0 : Fin 3) a i * N (1 : Fin 3) b i) (h3 a ha b hb))))
  --> i : ℕ;  x✝ : i < om o
  --> ⊢ qc (ow o) (ol o i) * ↑(G (qi (ow o) (ol o i))) x ≤ qc (ow o) (ol o i) * L 2 i * L 1 i * L 0 i
  have l : ∀ c : ℝ, c * L 2 i * L 1 i * L 0 i = c * ∏ k, L k i := fun c => by rw [Fin.prod_univ_three]; /-> c : ℝ  ⊢ c * L 2 i * L 1 i * L 0 i = c * (L 0 i * L 1 i * L 2 i) -/ ring
  have u : ∀ a b c : ℝ, a + (b + 1) * h - c = a + b * h - c + h := fun _ _ _ => by ring
  rw [l, G_ap, ga, EuclideanSpace.real_norm_sq_eq, mul_sum, Real.exp_sum]
  --> ⊢ qc (ow o) (ol o i) * ∏ x_1, rexp (-ea (qi (ow o) (ol o i)) * (x - zz (qi (ow o) (ol o i))).ofLp x_1 ^ 2) ≤ qc (ow o) (ol o i) * ∏ k, L k i
  simp only [L, ← hN, Nat.cast_add_one, u, PiLp.sub_apply, zz_ap, e, add_sub_right_comm _ (t _ * h)]
  --> ⊢ qc (ow o) (ol o i) * ∏ x, rexp (-ea (qi (ow o) (ol o i)) * (ox o ↑x + ↑(j x) * h - ez (qi (ow o) (ol o i)) ↑x + t x * h) ^ 2) ≤ qc (ow o) (ol o i) * ∏ x, ((1 - t x) * nod (qc (ow o) (ol o i)) (ea (qi (ow o) (ol o i))) (ox o ↑x + ↑(j x) * h - ez (qi (ow o) (ol o i)) ↑x) h + t x * nod (qc (ow o) (ol o i)) (ea (qi (ow o) (ol o i))) (ox o ↑x + ↑(j x) * h - ez (qi (ow o) (ol o i)) ↑x + h) h)
  by_cases c : 0 < qc (ow o) (ol o i)
  --> c : 0 < qc (ow o) (ol o i)
  · exact mul_le_mul_of_nonneg_left (prod_le_prod (fun _ _ => (Real.exp_pos _).le) fun k _ => nod_up c (ea_pos _) (t0 k) (t1 k) _ _) c.le
  --> c : ¬0 < qc (ow o) (ol o i)
  · exact mul_le_mul_of_nonpos_left (prod_le_prod (fun k _ => add_nonneg (mul_nonneg (sub_nonneg.2 (t1 k)) (Real.exp_pos _).le) (mul_nonneg (t0 k) (Real.exp_pos _).le))
      fun k _ => nod_lo c (ea_pos _) (t0 k) (t1 k) hh _) (not_lt.1 c)
lemma tree_ok (F : Fx) (x) : ∀ n o, o < NO → NO ≤ o + n → inb o x → ∑ i ∈ range (qn (ow o)), qc (ow o) i * G (qi (ow o) i) x ≤ qk (ow o) := by
  intro n; induction n with
  --> ⊢ ∀ o < NO, NO ≤ o + 0 → inb o x → ∑ i ∈ range (qn (ow o)), qc (ow o) i * ↑(G (qi (ow o) i)) x ≤ qk (ow o)
  | zero => omega
  | succ n ih =>
    --> n : ℕ
    --> ih : ∀ o < NO, NO ≤ o + n → inb o x → ∑ i ∈ range (qn (ow o)), qc (ow o) i * ↑(G (qi (ow o) i)) x ≤ qk (ow o)
    --> ⊢ ∀ o < NO, NO ≤ o + (n + 1) → inb o x → ∑ i ∈ range (qn (ow o)), qc (ow o) i * ↑(G (qi (ow o) i)) x ≤ qk (ow o)
    intro o ho hn hx; obtain ⟨s, ⟨-, a, b, c⟩ | ⟨a, b, c, d⟩⟩ := F.tree o ho
    swap; /-> o : ℕ;  ho : o < NO;  hn : NO ≤ o + (n + 1);  hx : inb o x;  s : 0 < os o;  a : 0 < og o;  b : ∀ i < om o, ol o i < qn (ow o);  c : ∀ i < om o - 1, ol o i < ol o (i + 1);  d : leaf o = 0 -/ exact leaf_ok s a b c d hx
    --> o : ℕ;  ho : o < NO;  hn : NO ≤ o + (n + 1);  hx : inb o x;  s : 0 < os o;  a : o < oc o
    --> b : oc o + 8 ≤ NO
    --> c : ∀ c < 8, ow (oc o + c) = ow o ∧ 2 * os (oc o + c) = os o ∧ ∀ k < 3, ox (oc o + c) k = ox o k + ↑(c / 2 ^ k % 2) * os (oc o + c)
    --> ⊢ ∑ i ∈ range (qn (ow o)), qc (ow o) i * ↑(G (qi (ow o) i)) x ≤ qk (ow o)
    have : ∀ k : Fin 3, ∃ b : ℕ, b < 2 ∧ ox o k + b * (os o / 2) ≤ x k ∧ x k < ox o k + b * (os o / 2) + os o / 2 := fun k => by
      --> k : Fin 3
      --> ⊢ ∃ b < 2, ox o ↑k + ↑b * (os o / 2) ≤ x.ofLp k ∧ x.ofLp k < ox o ↑k + ↑b * (os o / 2) + os o / 2
      have := hx k; by_cases h : x k < ox o k + os o / 2
      --> this : ox o ↑k ≤ x.ofLp k ∧ x.ofLp k < ox o ↑k + os o;  h : x.ofLp k < ox o ↑k + os o / 2
      · exact ⟨0, by omega, by push_cast; /-> ⊢ ox o ↑k + 0 * (os o / 2) ≤ x.ofLp k ∧ x.ofLp k < ox o ↑k + 0 * (os o / 2) + os o / 2 -/ constructor <;> linarith⟩
      --> this : ox o ↑k ≤ x.ofLp k ∧ x.ofLp k < ox o ↑k + os o;  h : ¬x.ofLp k < ox o ↑k + os o / 2
      · exact ⟨1, by omega, by push_cast; /-> ⊢ ox o ↑k + 1 * (os o / 2) ≤ x.ofLp k ∧ x.ofLp k < ox o ↑k + 1 * (os o / 2) + os o / 2 -/ constructor <;> linarith⟩
    choose B B2 hB using this
    --> B : Fin 3 → ℕ;  B2 : ∀ (k : Fin 3), B k < 2
    --> hB : ∀ (k : Fin 3), ox o ↑k + ↑(B k) * (os o / 2) ≤ x.ofLp k ∧ x.ofLp k < ox o ↑k + ↑(B k) * (os o / 2) + os o / 2
    have := B2 0; have := B2 1; have := B2 2
    --> this✝¹ : B 0 < 2;  this✝ : B 1 < 2;  this : B 2 < 2
    obtain ⟨d, d8, hd⟩ : ∃ d < 8, ∀ k : Fin 3, d / 2^k.val % 2 = B k := ⟨B 0 + 2 * B 1 + 4 * B 2, by omega, fun k => by fin_cases k <;> simp <;> omega⟩
    obtain ⟨c1, c2, c3⟩ := c d d8
    --> c1 : ow (oc o + d) = ow o;  c2 : 2 * os (oc o + d) = os o
    --> c3 : ∀ k < 3, ox (oc o + d) k = ox o k + ↑(d / 2 ^ k % 2) * os (oc o + d)
    rw [← c1]; refine ih _ (by omega) (by omega) fun k => ?_
    --> k : Fin 3  ⊢ ox (oc o + d) ↑k ≤ x.ofLp k ∧ x.ofLp k < ox (oc o + d) ↑k + os (oc o + d)
    rw [c3 k k.2, hd, show os (oc o + d) = os o / 2 by linarith]; /-> ⊢ ox o ↑k + ↑(B k) * (os o / 2) ≤ x.ofLp k ∧ x.ofLp k < ox o ↑k + ↑(B k) * (os o / 2) + os o / 2 -/ exact hB k
lemma pt_ok (F : Fx) {w} (hw : w < 2) (x) : ∑ i ∈ range (qn w), qc w i * G (qi w i) x ≤ qk w := by
  obtain ⟨a, b, c, d, e⟩ := F.root.2 w hw
  --> a : ow w = w;  b : os w = 64;  c : ∀ k < 3, ox w k = -32
  --> d : ∀ i < qn w, ∀ k < 3, |ez (qi w i) k| ≤ 16
  --> e : ∑ i ∈ range (qn w), |qc w i| * rexp (-ea (qi w i) * 256) ≤ qk w
  by_cases h : inb w x
  --> h : inb w x
  · simpa only [a] using tree_ok F x NO w (hw.trans_le F.root.1) (by omega) h
  --> h : ¬inb w x
  obtain ⟨k, hk⟩ := not_forall.1 h; rw [b, c k k.2] at hk
  --> k : Fin 3;  hk : ¬(-32 ≤ x.ofLp k ∧ x.ofLp k < -32 + 64)
  refine le_trans (sle fun i hi => mul_le_mul (le_abs_self _) ?_ (G_pos _ _).le (abs_nonneg _)) e
  --> i : ℕ;  hi : i < qn w  ⊢ ↑(G (qi w i)) x ≤ rexp (-ea (qi w i) * 256)
  rw [G_ap, ga]; refine Real.exp_le_exp.2 (mul_le_mul_of_nonpos_left ?_ (neg_nonpos.2 (ea_pos _).le))
  --> ⊢ 256 ≤ ‖x - zz (qi w i)‖ ^ 2
  have h1 := PiLp.norm_apply_le (x - zz (qi w i)) k; rw [PiLp.sub_apply, zz_ap, Real.norm_eq_abs, abs_le] at h1
  --> h1 : -‖x - zz (qi w i)‖ ≤ x.ofLp k - ez (qi w i) ↑k ∧ x.ofLp k - ez (qi w i) ↑k ≤ ‖x - zz (qi w i)‖
  have h2 := abs_le.1 (d i hi k k.2)
  --> h2 : -16 ≤ ez (qi w i) ↑k ∧ ez (qi w i) ↑k ≤ 16
  have : 16 ≤ ‖x - zz (qi w i)‖ := by by_contra! l; apply hk; /-> l : ‖x - zz (qi w i)‖ < 16  ⊢ -32 ≤ x.ofLp k ∧ x.ofLp k < -32 + 64 -/ constructor <;> linarith
  nlinarith only [this]
lemma mu_int (w f : Sm) : ip (mu w f) f = ∫ x, w x * (f x * f x) := by simp only [ip_def, mu_ap, mul_assoc]
lemma mu_le {w : Sm} {c} (h : ∀ x, w x ≤ c) (f) : ip (mu w f) f ≤ c * ip f f := by
  rw [mu_int, ip_def, ← integral_const_mul]
  --> ⊢ ∫ (x : Space), ↑w x * (↑f x * ↑f x) ≤ ∫ (a : Space), c * (↑f a * ↑f a)
  exact integral_mono (w.dec.mul (f.dec.mul f.dec)).int ((f.dec.mul f.dec).smul c).int fun x => mul_le_mul_of_nonneg_right (h x) (mul_self_nonneg _)
lemma mu_lin (n c w f g) : ip (mu (lin n c w) f) g = ∑ i ∈ range n, c i * ip (mu (w i) f) g := by simp [lin]
def var (i : ℕ) : Sm →ₗ[ℝ] Sm →ₗ[ℝ] ℝ := mkB (fun f g => ip (mu (G i) f) g - ip (G i) f * ip (G i) g / ew i)
  (fun f g => by rw [mu_sym, mul_comm]) (fun _ _ _ => by simp; ring) fun _ _ _ => by simp; /-> ⊢ x✝² * (ip ((mu (G i)) x✝¹)) x✝ - x✝² * (ip (G i)) x✝¹ * (ip (G i)) x✝ / ew i = x✝² * ((ip ((mu (G i)) x✝¹)) x✝ - (ip (G i)) x✝¹ * (ip (G i)) x✝ / ew i) -/ ring
lemma var_def (i f g) : var i f g = ip (mu (G i) f) g - ip (G i) f * ip (G i) g / ew i := rfl
lemma var_comm (i f g) : var i f g = var i g f := by rw [var_def, var_def, mu_sym, mul_comm]
lemma var_nn (i f) : 0 ≤ var i f f := by
  have H : ∀ f g : Sm, HI (fun x => f x * g x) (ip f g) := fun f g => ⟨(f.dec.mul g.dec).int, rfl⟩
  have g : HI (G i) (ew i) := ⟨(G i).dec.int, by simp only [G_ap]; /-> ⊢ ∫ (x : Space), ga (ea i) (zz i) x = ew i -/ exact int_ga (ea_pos i) _⟩
  obtain ⟨t, ht⟩ : ∃ t, t = ip (G i) f / ew i := ⟨_, rfl⟩
  refine ((integral_nonneg fun x => ?_).trans_eq (((H (mu (G i) f) f).add ((H (G i) f).smul (-2 * t))).add (g.smul (t^2))).2).trans_eq ?_
  --> x : Space  ⊢ 0 x ≤ ↑((mu (G i)) f) x * ↑f x + -2 * t * (↑(G i) x * ↑f x) + t ^ 2 * ↑(G i) x
  · simp only [Pi.zero_apply, mu_ap]; /-> ⊢ 0 ≤ ↑(G i) x * ↑f x * ↑f x + -2 * t * (↑(G i) x * ↑f x) + t ^ 2 * ↑(G i) x -/ linarith [mul_nonneg (G_pos i x).le (sq_nonneg (f x - t))]
  --> ⊢ (ip ((mu (G i)) f)) f + -2 * t * (ip (G i)) f + t ^ 2 * ew i = ((var i) f) f
  · have := ew_pos i; rw [var_def, ht]; field_simp; /-> this : 0 < ew i  ⊢ (ip ((mu (G i)) f)) f * ew i + -(2 * (ip (G i)) f ^ 2) + (ip (G i)) f ^ 2 = (ip ((mu (G i)) f)) f * ew i - (ip (G i)) f ^ 2 -/ ring
lemma cover (F : Fx) (f : Sm) : 9 / 8 * ∑ t ∈ range 105, tz t * var (TO + t) f f + K2 * ip f f ≤
    ip (mu VS f) f + KA * ip f f + THP * fa LA f f + ∑ j ∈ range NJ, jc j / ew (JO + j) * ip (G (JO + j)) f ^ 2 := by
  have h1 := mu_le (w := 0 - lin NJ jc (fun j => G (JO + j)) - VS) (c := qk 0) (fun x => le_of_eq_of_le (by
    --> x : Space
    --> ⊢ ↑((0 - lin NJ jc fun j => G (JO + j)) - VS) x = ∑ i ∈ range (qn 0), qc 0 i * ↑(G (qi 0 i)) x
    rw [qn, if_pos rfl, sum_range_add, flat, Sm.sub_ap, Sm.sub_ap, Sm.zero_ap, zero_sub, sub_eq_add_neg, lin_ap, VS, Sm.sum_ap, ← sum_neg_distrib, ← sum_neg_distrib]
    --> ⊢ ∑ x_1 ∈ range NJ, -(jc x_1 * ↑(G (JO + x_1)) x) + ∑ x_1 ∈ range NE, -↑(lin (nv x_1) (vc x_1) fun C => G (vi x_1 C)) x = ∑ x_1 ∈ range NJ, qc 0 x_1 * ↑(G (qi 0 x_1)) x + ∑ i ∈ range NE, ∑ j ∈ range NX, qc 0 (NJ + (i * NX + j)) * ↑(G (qi 0 (NJ + (i * NX + j)))) x
    congr 1
    --> ⊢ ∑ x_1 ∈ range NJ, -(jc x_1 * ↑(G (JO + x_1)) x) = ∑ x_1 ∈ range NJ, qc 0 x_1 * ↑(G (qi 0 x_1)) x
    · exact scg fun i h => by simp [qc, qi, h]
    --> ⊢ ∑ x_1 ∈ range NE, -↑(lin (nv x_1) (vc x_1) fun C => G (vi x_1 C)) x = ∑ i ∈ range NE, ∑ j ∈ range NX, qc 0 (NJ + (i * NX + j)) * ↑(G (qi 0 (NJ + (i * NX + j)))) x
    refine scg fun e he => ?_; rw [lin_ap, ← sum_neg_distrib, ← sum_lt (F.vc.2.1 e he)]; refine scg fun C hC => ?_
    --> e : ℕ;  he : e < NE;  C : ℕ;  hC : C < NX
    --> ⊢ (if C < nv e then -(vc e C * ↑(G (vi e C)) x) else 0) = qc 0 (NJ + (e * NX + C)) * ↑(G (qi 0 (NJ + (e * NX + C)))) x
    simp only [qc, qi, Nat.add_sub_cancel_left, dvm hC]; simp [vi]) (pt_ok F two_pos x)) f
  --> h1 : (ip ((mu ((0 - lin NJ jc fun j => G (JO + j)) - VS)) f)) f ≤ qk 0 * (ip f) f
  have h2 : ∑ i ∈ range (qn 1), qc 1 i * ea (qi 1 i) * var (qi 1 i) f f ≤ THP * kin f f := by
    have I := fun i k => ((G i).dec.mul ((f.pdec k).mul (f.pdec k))).int
    --> I : ∀ (i : ℕ) (k : Fin 3), Integrable (fun x => ↑(G i) x * (pd k (↑f) x * pd k (↑f) x)) volume
    calc _ ≤ ∑ i ∈ range (qn 1), (∑ k, qc 1 i * ∫ x, G (qi 1 i) x * (pd k f x * pd k f x)) / 2 := sle fun i hi => by
          --> i : ℕ;  hi : i < qn 1
          --> ⊢ … ≤ (∑ k, qc 1 i * ∫ (x : Space), ↑(G (qi 1 i)) x * (pd k (↑f) x * pd k (↑f) x)) / 2
          have a := ea_pos (qi 1 i)
          --> a : 0 < ea (qi 1 i)
          have p : 0 ≤ qc 1 i := by
            rw [qc, if_neg one_ne_zero]; refine div_nonneg ?_ a.le; split_ifs with h
            --> h : i < NJ  ⊢ 0 ≤ jc i
            exacts [F.jc i h, mul_nonneg (by norm_num) (F.tz.1 _ (by simp [qn] at hi; /-> h : ¬i < NJ;  hi : i < NJ + 105  ⊢ i - NJ < 105 -/ omega))]
          have := sub_le_iff_le_add'.2 (poin a (zz (qi 1 i)) f); simp only [← G_ap, ← G.eq_1, sq] at this
          --> this : (∫ (x : Space), ↑(G (qi 1 i)) x * (↑f x * ↑f x)) - (ip (G (qi 1 i))) f * (ip (G (qi 1 i))) f / pw (ea (qi 1 i)) ≤ (2 * ea (qi 1 i))⁻¹ * ∑ x, ∫ (x_1 : Space), ↑(G (qi 1 i)) x_1 * (pd x (↑f) x_1 * pd x (↑f) x_1)
          rw [var_def, mu_int, ← mul_sum]; refine (mul_le_mul_of_nonneg_left this (by positivity)).trans_eq ?_
          --> ⊢ qc 1 i * ea (qi 1 i) * ((2 * ea (qi 1 i))⁻¹ * ∑ x, ∫ (x_1 : Space), ↑(G (qi 1 i)) x_1 * (pd x (↑f) x_1 * pd x (↑f) x_1)) = (qc 1 i * ∑ i_1, ∫ (x : Space), ↑(G (qi 1 i)) x * (pd i_1 (↑f) x * pd i_1 (↑f) x)) / 2
          generalize (∑ k : Fin 3, _ : ℝ) = S; /-> S : ℝ  ⊢ qc 1 i * ea (qi 1 i) * ((2 * ea (qi 1 i))⁻¹ * S) = qc 1 i * S / 2 -/ field_simp
      _ ≤ _ := by
          rw [← sum_div, sum_comm, kin_def, ← mul_div_assoc, mul_sum]; gcongr with k
          --> k : Fin 3;  a✝ : k ∈ univ
          --> ⊢ ∑ x ∈ range (qn 1), qc 1 x * ∫ (x_1 : Space), ↑(G (qi 1 x)) x_1 * (pd k (↑f) x_1 * pd k (↑f) x_1) ≤ THP * ∫ (x : Space), pd k (↑f) x * pd k (↑f) x
          have H := HI.sum (range (qn 1)) fun i _ => HI.smul ⟨I (qi 1 i) k, rfl⟩ (qc 1 i)
          --> H : HI (fun x => ∑ i ∈ range (qn 1), qc 1 i * (↑(G (qi 1 i)) x * (pd k (↑f) x * pd k (↑f) x))) (∑ i ∈ range (qn 1), qc 1 i * ∫ (x : Space), ↑(G (qi 1 i)) x * (pd k (↑f) x * pd k (↑f) x))
          rw [← H.2, ← integral_const_mul]; refine integral_mono H.1 (((f.pdec k).mul (f.pdec k)).smul _).int fun x => ?_
          --> x : Space
          --> ⊢ ∑ i ∈ range (qn 1), qc 1 i * (↑(G (qi 1 i)) x * (pd k (↑f) x * pd k (↑f) x)) ≤ THP * (pd k (↑f) x * pd k (↑f) x)
          simp only [← mul_assoc (qc _ _), ← sum_mul]; /-> ⊢ (∑ i ∈ range (qn 1), qc 1 i * ↑(G (qi 1 i)) x) * (pd k (↑f) x * pd k (↑f) x) ≤ THP * (pd k (↑f) x * pd k (↑f) x) -/ exact mul_le_mul_of_nonneg_right (pt_ok F one_lt_two x) (mul_self_nonneg _)
  have e : ∀ i, qc 1 i * ea (qi 1 i) = if i < NJ then jc i else 9 / 8 * tz (i - NJ) := fun i => by rw [qc, if_neg one_ne_zero, div_mul_cancel₀ _ (ea_pos _).ne']
  simp only [e] at h2; rw [qn, if_neg one_ne_zero, sum_range_add,
    scg (n := NJ) (g := fun j => jc j * ip (mu (G (JO + j)) f) f - jc j / ew (JO + j) * ip (G (JO + j)) f ^ 2) fun j h => by simp [qi, h, var_def]; /-> h2 : ∑ x ∈ range NJ, (if x < NJ then jc x else 9 / 8 * tz (x - NJ)) * ((var (qi 1 x)) f) f + ∑ x ∈ range 105, (if NJ + x < NJ then jc (NJ + x) else 9 / 8 * tz (NJ + x - NJ)) * ((var (qi 1 (NJ + x))) f) f ≤ THP * (kin f) f;  j : ℕ;  h : j < NJ  ⊢ jc j * ((ip ((mu (G (JO + j))) f)) f - (ip (G (JO + j))) f * (ip (G (JO + j))) f / ew (JO + j)) = jc j * (ip ((mu (G (JO + j))) f)) f - … -/ ring,
    scg (n := 105) (g := fun t => 9 / 8 * (tz t * var (TO + t) f f)) fun j h => by simp [qi, mul_assoc], sum_sub_distrib, ← mul_sum] at h2
  --> h2 : ∑ x ∈ range NJ, jc x * (ip ((mu (G (JO + x))) f)) f - ∑ x ∈ range NJ, jc x / ew (JO + x) * (ip (G (JO + x))) f ^ 2 + 9 / 8 * ∑ i ∈ range 105, tz i * ((var (TO + i)) f) f ≤ THP * (kin f) f
  simp only [map_sub, map_zero, LinearMap.sub_apply, LinearMap.zero_apply, mu_lin, qk, if_true] at h1
  --> h1 : 0 - ∑ i ∈ range NJ, jc i * (ip ((mu (G (JO + i))) f)) f - (ip ((mu VS) f)) f ≤ (KA + THP * (LA ^ 2 / 2) - K2) * (ip f) f
  rw [fa_def]; /-> ⊢ … ≤ (ip ((mu VS) f)) f + KA * (ip f) f + THP * ((kin f) f + LA ^ 2 / 2 * (ip f) f) + … -/ linarith
end

/-! ## The one-body operator is nonnegative -/
section
open Numerics
def ee (m : ℕ) : Sm := lin (m + 1) (X m) fun l => G (BO + l)
def pF (j : ℕ) : Fn := lin (pn j) (fc j) fun i => sgl (po j + i)
def zF (m : ℕ) : Fn := lin NZ (ZF m) fun i => sgl (BO + i)
def rF (j : ℕ) : Fn := if blk j < NC then lin (nt (blk j)) (RR j) fun t => sgl (tx (blk j) t) else 0
lemma ev_lin (n c) (g : ℕ → ℕ) : ev (lin n c fun i => sgl (g i)) = lin n c fun i => G (g i) := by simp only [lin_m, ev_sgl]
lemma PB_eq (j m) : PB j m = ip (ev (pF j)) (ee m) := by rw [ee, lin_r]; /-> ⊢ PB j m = ∑ i ∈ range (m + 1), X m i * (ip (ev (pF j))) (G (BO + i)) -/ simp only [pF, ev_lin, lin_l, ov_eq, PB, P0, SB]
lemma ZB_eq (j m) : ZB j m = ip (ev (zF j)) (ee m) := by rw [ee, lin_r]; /-> ⊢ ZB j m = ∑ i ∈ range (m + 1), X m i * (ip (ev (zF j))) (G (BO + i)) -/ simp only [zF, ev_lin, lin_l, ov_eq, ZB, Z2, SB]
lemma RB_eq (j m) : RB j m = ip (ev (rF j)) (ee m) := by
  rw [RB, rF]; split_ifs; swap; /-> h✝ : ¬blk j < NC  ⊢ 0 = (ip (ev 0)) (ee m) -/ simp
  --> h✝ : blk j < NC
  --> ⊢ ∑ l ∈ range (m + 1), X m l * R0 j l = (ip (ev (lin (nt (blk j)) (RR j) fun t => sgl (tx (blk j) t)))) (ee m)
  rw [ee, lin_r]; /-> ⊢ ∑ l ∈ range (m + 1), X m l * R0 j l = ∑ i ∈ range (m + 1), X m i * … (G (BO + i)) -/ simp only [ev_lin, lin_l, ov_eq, R0, SB, tx]
def PJ : Fn →ₗ[ℝ] Fn →ₗ[ℝ] ℝ := ∑ m ∈ range M, (LinearMap.mul ℝ ℝ).compl₁₂ (ip.flip (ee m) ∘ₗ ev) (ip.flip (ee m) ∘ₗ ev)
lemma PJ_def (p q) : PJ p q = ∑ m ∈ range M, ip (ev p) (ee m) * ip (ev q) (ee m) := by simp [PJ]
lemma PJ_comm (p q) : PJ p q = PJ q p := by simp only [PJ_def, mul_comm]
def Perp (f : Sm) : Prop := ∀ y, fa LA (lin M y ee) f = 0
lemma qf_add (n A B x) : qf n (fun i j => A i j + B i j) x = qf n A x + qf n B x := by simp only [qf, mul_add, add_mul, sum_add_distrib]
lemma qf_sub (n A B x) : qf n (fun i j => A i j - B i j) x = qf n A x - qf n B x := by simp only [qf, mul_sub, sub_mul, sum_sub_distrib]
lemma qf_mul (n c A x) : qf n (fun i j => c * A i j) x = c * qf n A x := by simp only [qf, mul_sum]; exact scg fun _ _ => scg fun _ _ => by ring
lemma qf_div (n c A x) : qf n (fun i j => A i j / c) x = qf n A x / c := by simp only [div_eq_inv_mul, qf_mul]
lemma qf_diag (n) (d x : ℕ → ℝ) : qf n (fun i j => if i = j then d i else 0) x = ∑ i ∈ range n, d i * x i ^ 2 := scg fun i h => by simp [h]; ring
lemma qf_cg {n A B} (h : ∀ i < n, ∀ j < n, A i j = B i j) (x) : qf n A x = qf n B x := scg fun i a => scg fun j b => by rw [h i a j b]
lemma qf_sum (n k) (A : ℕ → ℕ → ℕ → ℝ) (x) : qf n (fun i j => ∑ l ∈ range k, A l i j) x = ∑ l ∈ range k, qf n (A l) x := by
  simp only [qf, mul_sum, sum_mul]; rw [sum_comm (s := range k)]; exact scg fun _ _ => sum_comm
def dot (n : ℕ) (x y : ℕ → ℝ) : ℝ := ∑ i ∈ range n, x i * y i
lemma qf_one (n) (a b x : ℕ → ℝ) : qf n (fun i j => a i * b j) x = dot n x a * dot n x b := by
  rw [dot, dot, sum_mul_sum]; exact scg fun _ _ => scg fun _ _ => by ring
lemma qf_psd {n A} (h : psd n A) (x) : 0 ≤ qf n A x := h x
lemma T0_eq (i j) : T0 i j = fa LA (G (BO + j)) (G (BO + i)) := by rw [T0, fa_def, ki_eq, ov_eq]
lemma ee_ex (B : Sm →ₗ[ℝ] Sm →ₗ[ℝ] ℝ) (m j) : B (ee m) (ee j) = ∑ i ∈ range (j + 1), X j i * ∑ l ∈ range (m + 1), X m l * B (G (BO + l)) (G (BO + i)) := by
  rw [ee.eq_1 j, lin_r]; /-> ⊢ ∑ i ∈ range (j + 1), X j i * (B (ee m)) (G (BO + i)) = … -/ simp only [ee, lin_l]
lemma resid (F : Fx) {f} (h : Perp f) {t : ℝ} (ht : 0 < t) (p) : 2 * |ip (ev p) f| ≤ t * fa LA f f + (GB p p - (1 - DEL) * PJ p p) / t := by
  have a := qf_psd F.orth fun m => ip (ev p) (ee m)
  --> a : 0 ≤ qf M (fun i j => if j ≤ i then wg i j * ((if i = j then 1 + DEL else 0) - ∑ l ∈ range (j + 1), X j l * T1 i l) else 0) fun m => (ip (ev p)) (ee m)
  rw [qf_tri (B := fun i j => (if i = j then 1 + DEL else 0) - fa LA (ee i) (ee j)) (fun i j => by simp only [eq_comm (a := i), fa_comm LA (ee i)])
    (fun i _ j _ => by simp only [ee_ex, T1, T0_eq]), qf_sub, qf_diag, ← lin_q, ← mul_sum] at a
  --> a : 0 ≤ (1 + DEL) * ∑ i ∈ range M, (ip (ev p)) (ee i) ^ 2 - ((fa LA) (lin M (fun m => (ip (ev p)) (ee m)) ee)) (lin M (fun m => (ip (ev p)) (ee m)) ee)
  simp only [sq, ← PJ_def] at a
  --> a : 0 ≤ (1 + DEL) * (PJ p) p - …
  have b := fun t : ℝ => GB_dual F p (t • f + lin M (fun m => ip (ev p) (ee m)) ee)
  --> b : ∀ (t : ℝ), 2 * (ip (ev p)) (t • f + lin M (fun m => (ip (ev p)) (ee m)) ee) ≤ ((fa LA) (t • f + lin M (fun m => (ip (ev p)) (ee m)) ee)) (t • f + lin M (fun m => (ip (ev p)) (ee m)) ee) + (GB p) p
  simp only [map_add, map_smul, LinearMap.add_apply, LinearMap.smul_apply, smul_eq_mul, fa_comm LA f (lin _ _ _), h _, lin_r (ip _), ← PJ_def] at b
  --> b : ∀ (t : ℝ), 2 * (t * (ip (ev p)) f + (PJ p) p) ≤ t * (t * ((fa LA) f) f + 0) + (t * 0 + ((fa LA) (lin M (fun m => (ip (ev p)) (ee m)) ee)) (lin M (fun m => (ip (ev p)) (ee m)) ee)) + (GB p) p
  rw [← sub_le_iff_le_add', le_div_iff₀ ht]
  --> ⊢ (2 * |(ip (ev p)) f| - t * ((fa LA) f) f) * t ≤ (GB p) p - (1 - DEL) * (PJ p) p
  rcases abs_choice (ip (ev p) f) with e | e <;> rw [e] <;> linarith [b t, b (-t)]
lemma decomp (f : Sm) : ∃ y g, Perp g ∧ f = lin M y ee + g := by
  have : ∀ n f, ∃ y, ∀ m < n, fa LA (ee m) (f - lin n y ee) = 0 := fun n => by
    --> n : ℕ  ⊢ ∀ (f : Sm), ∃ y, ∀ m < n, ((fa LA) (ee m)) (f - lin n y ee) = 0
    induction n with
    --> ⊢ ∀ (f : Sm), ∃ y, ∀ m < 0, ((fa LA) (ee m)) (f - lin 0 y ee) = 0
    | zero => simp
    | succ n ih =>
      --> ih : ∀ (f : Sm), ∃ y, ∀ m < n, ((fa LA) (ee m)) (f - lin n y ee) = 0
      --> ⊢ ∀ (f : Sm), ∃ y, ∀ m < n + 1, ((fa LA) (ee m)) (f - lin (n + 1) y ee) = 0
      intro f; obtain ⟨y, hy⟩ := ih f; obtain ⟨z, hz⟩ := ih (ee n)
      --> y : ℕ → ℝ;  hy : ∀ m < n, ((fa LA) (ee m)) (f - lin n y ee) = 0;  z : ℕ → ℝ
      --> hz : ∀ m < n, ((fa LA) (ee m)) (ee n - lin n z ee) = 0
      obtain ⟨t, ht⟩ : ∃ t, fa LA (ee n - lin n z ee) (f - lin n y ee) = t * fa LA (ee n - lin n z ee) (ee n - lin n z ee) := by
        generalize ee n - lin n z ee = u, f - lin n y ee = v
        --> u v : Sm  ⊢ ∃ t, ((fa LA) u) v = t * ((fa LA) u) u
        by_cases h : fa LA u u = 0
        swap; /-> h : ¬((fa LA) u) u = 0 -/ exact ⟨_, (div_mul_cancel₀ _ h).symm⟩
        --> h : ((fa LA) u) u = 0
        have := discrim_le_zero (a := 0) (b := 2 * fa LA u v) (c := fa LA v v) fun t => by
          --> t : ℝ  ⊢ 0 ≤ 0 * (t * t) + 2 * ((fa LA) u) v * t + ((fa LA) v) v
          have := fa_nn LA (t • u + v); simp [h, fa_comm LA v u] at this; /-> this : 0 ≤ t * ((fa LA) u) v + (t * ((fa LA) u) v + ((fa LA) v) v) -/ linarith
        --> this : discrim 0 (2 * ((fa LA) u) v) (((fa LA) v) v) ≤ 0
        exact ⟨0, by simpa [discrim] using this⟩
      refine ⟨fun m => if m < n then y m - t * z m else t, ?_⟩
      --> ⊢ ∀ m < n + 1, ((fa LA) (ee m)) (f - lin (n + 1) (fun m => if m < n then y m - t * z m else t) ee) = 0
      have e : f - lin (n + 1) (fun m => if m < n then y m - t * z m else t) ee = (f - lin n y ee) - t • (ee n - lin n z ee) := by
        rw [lin, sum_range_succ, scg fun m h => by rw [if_pos h]]; simp only [lt_irrefl, if_false, sub_smul, mul_smul, sum_sub_distrib, ← smul_sum, lin]; /-> ⊢ f - (∑ x ∈ range n, y x • ee x - t • ∑ x ∈ range n, z x • ee x + t • ee n) = f - ∑ i ∈ range n, y i • ee i - t • (ee n - ∑ i ∈ range n, z i • ee i) -/ module
      have k : ∀ m < n, fa LA (ee m) ((f - lin n y ee) - t • (ee n - lin n z ee)) = 0 := fun m h => by rw [map_sub, map_smul, hy m h, hz m h]; /-> m : ℕ;  h : m < n  ⊢ 0 - t • 0 = 0 -/ simp
      rw [e, Nat.forall_lt_succ_right]; refine ⟨k, ?_⟩
      --> ⊢ ((fa LA) (ee n)) (f - lin n y ee - t • (ee n - lin n z ee)) = 0
      rw [← sub_eq_zero, ← smul_eq_mul, ← map_smul, ← map_sub, map_sub (fa LA), LinearMap.sub_apply, lin_l, scg fun m h => by rw [k m h]] at ht
      --> ht : ((fa LA) (ee n)) (f - lin n y ee - t • (ee n - lin n z ee)) - ∑ i ∈ range n, z i * 0 = 0
      simpa only [mul_zero, sum_const_zero, sub_zero] using ht
  obtain ⟨y, h⟩ := this M f
  --> y : ℕ → ℝ;  h : ∀ m < M, ((fa LA) (ee m)) (f - lin M y ee) = 0
  exact ⟨y, f - lin M y ee, fun z => by rw [lin_l, scg fun m k => by rw [h m k]]; simp, by abel⟩

lemma qq_ok {x g} (h : qq x g ≤ 1125899906842624) : |(qq x g : ℝ) - x * 1125899906842624| ≤ 2 := by
  unfold qq at h ⊢; generalize qz _ _ _ _ = n at *; dsimp only at h ⊢; split_ifs at h ⊢ with k; exact k; /-> n : ℕ;  k : ¬|↑n - x * 1125899906842624| ≤ 2;  h : 2000000000000000 ≤ 1125899906842624  ⊢ |↑2000000000000000 - x * 1125899906842624| ≤ 2 -/ omega
lemma fd_nat (a b : ℕ) : fd a b * 1125899906842624 ≤ a * b ∧ a * b ≤ (fd a b + 2) * 1125899906842624 := by
    have e : a * b = a / 33554432 * (b / 33554432) * 1125899906842624 + (a / 33554432 * (b % 33554432) + a % 33554432 * (b / 33554432)) * 33554432 + a % 33554432 * (b % 33554432) := by
      conv_lhs => rw [← Nat.div_add_mod a 33554432, ← Nat.div_add_mod b 33554432]
      --> ⊢ (33554432 * (a / 33554432) + a % 33554432) * (33554432 * (b / 33554432) + b % 33554432) = …
      ring
    have l : a % 33554432 * (b % 33554432) ≤ 33554432 * 33554432 := Nat.mul_le_mul (by omega) (by omega)
    rw [fd, e]; omega
lemma fd_ok {x y g g'} (hx : qq x g ≤ 1125899906842624) (hy : qq ((y + 1) / 2) g' ≤ 1125899906842624) :
    |x * y * 1125899906842624 - (2 * fd (qq x g) (qq ((y + 1) / 2) g') - qq x g)| ≤ 16 := by
  have h := abs_le.1 (qq_ok hx); have k := abs_le.1 (qq_ok hy)
  --> h : -2 ≤ ↑(qq x g) - x * 1125899906842624 ∧ ↑(qq x g) - x * 1125899906842624 ≤ 2
  --> k : -2 ≤ ↑(qq ((y + 1) / 2) g') - (y + 1) / 2 * 1125899906842624 ∧ ↑(qq ((y + 1) / 2) g') - (y + 1) / 2 * 1125899906842624 ≤ 2
  generalize qq x g = a, qq ((y + 1) / 2) g' = b at *
  --> a b : ℕ;  hx : a ≤ 1125899906842624;  hy : b ≤ 1125899906842624
  --> h : -2 ≤ ↑a - x * 1125899906842624 ∧ ↑a - x * 1125899906842624 ≤ 2
  --> k : -2 ≤ ↑b - (y + 1) / 2 * 1125899906842624 ∧ ↑b - (y + 1) / 2 * 1125899906842624 ≤ 2
  --> ⊢ |x * y * 1125899906842624 - (2 * ↑(fd a b) - ↑a)| ≤ 16
  obtain ⟨u, v⟩ := fd_nat a b; rify at u v hx hy
  --> u : ↑(fd a b) * 1125899906842624 ≤ ↑a * ↑b;  v : ↑a * ↑b ≤ (↑(fd a b) + 2) * 1125899906842624
  --> hx : ↑a ≤ 1125899906842624;  hy : ↑b ≤ 1125899906842624
  have a0 : (0:ℝ) ≤ a := by positivity
  have b0 : (0:ℝ) ≤ b := by positivity
  obtain ⟨d, rfl⟩ : ∃ d : ℝ, x = (a - d) / 1125899906842624 := ⟨a - x * 1125899906842624, by ring⟩
  --> ⊢ |(↑a - d) / 1125899906842624 * y * 1125899906842624 - (2 * ↑(fd a b) - ↑a)| ≤ 16
  obtain ⟨e, rfl⟩ : ∃ e : ℝ, y = 2 * (b - e) / 1125899906842624 - 1 := ⟨b - (y + 1) / 2 * 1125899906842624, by ring⟩
  --> ⊢ |(↑a - d) / 1125899906842624 * (2 * (↑b - e) / 1125899906842624 - 1) * 1125899906842624 - (2 * ↑(fd a b) - ↑a)| ≤ 16
  have d1 : 0 ≤ 2 - d := by linarith
  have d2 : 0 ≤ 2 + d := by linarith
  have e1 : 0 ≤ 2 - e := by linarith
  have e2 : 0 ≤ 2 + e := by linarith
  rw [abs_le]; /-> ⊢ -16 ≤ … ∧ (↑a - d) / 1125899906842624 * (2 * (↑b - e) / 1125899906842624 - 1) * 1125899906842624 - (2 * ↑(fd a b) - ↑a) ≤ 16 -/ constructor <;> linarith [mul_nonneg a0 e1, mul_nonneg a0 e2, mul_nonneg b0 d1, mul_nonneg b0 d2, mul_nonneg d1 e1, mul_nonneg d1 e2, mul_nonneg d2 e1, mul_nonneg d2 e2]
lemma sm_ok {x y a b : ℝ} {g g'} (ha : 0 < a) (hb : 0 < b) (hx : qs x a g ≤ 1125899906842624) (hy : qs y b g' ≤ 1125899906842624) :
    |x * y - a * b * fs 1 (sm (qs x a g) (qs y b g'))| ≤ a * b * ((1 : ℕ) * EPS) := by
  rw [show x * y = a * b * (x / a * (y / b)) by field_simp, ← mul_sub, abs_mul, abs_of_pos (mul_pos ha hb)]; gcongr _ * ?_
  --> ⊢ |x / a * (y / b) - fs 1 (sm (qs x a g) (qs y b g'))| ≤ ↑1 * EPS
  unfold qs at *; have h := abs_le.1 (fd_ok hx hy); have k := abs_le.1 (qq_ok hy)
  --> hx : qq ((x / a + 1) / 2) g ≤ 1125899906842624;  hy : qq ((y / b + 1) / 2) g' ≤ 1125899906842624
  --> h : -16 ≤ (x / a + 1) / 2 * (y / b) * 1125899906842624 - (2 * ↑(fd (qq ((x / a + 1) / 2) g) (qq ((y / b + 1) / 2) g')) - ↑(qq ((x / a + 1) / 2) g)) ∧ (x / a + 1) / 2 * (y / b) * 1125899906842624 - (2 * ↑(fd (qq ((x / a + 1) / 2) g) (qq ((y / b + 1) / 2) g')) - ↑(qq ((x / a + 1) / 2) g)) ≤ 16
  --> k : -2 ≤ ↑(qq ((y / b + 1) / 2) g') - (y / b + 1) / 2 * 1125899906842624 ∧ ↑(qq ((y / b + 1) / 2) g') - (y / b + 1) / 2 * 1125899906842624 ≤ 2
  --> ⊢ |x / a * (y / b) - fs 1 (sm (qq ((x / a + 1) / 2) g) (qq ((y / b + 1) / 2) g'))| ≤ ↑1 * EPS
  generalize qq ((x / a + 1) / 2) g = u, qq ((y / b + 1) / 2) g' = v at *
  --> u v : ℕ;  hx : u ≤ 1125899906842624;  hy : v ≤ 1125899906842624
  --> h : -16 ≤ … - (2 * ↑(fd u v) - ↑u) ∧ … - (2 * ↑(fd u v) - ↑u) ≤ 16
  --> k : -2 ≤ ↑v - (y / b + 1) / 2 * 1125899906842624 ∧ ↑v - (y / b + 1) / 2 * 1125899906842624 ≤ 2
  --> ⊢ |x / a * (y / b) - fs 1 (sm u v)| ≤ ↑1 * EPS
  have l : u + v ≤ 2 * fd u v + 1125899906842656 := by
    have := (fd_nat u v).2; zify at this hx hy ⊢
    --> this : ↑u * ↑v ≤ (↑(fd u v) + 2) * 1125899906842624;  hx : ↑u ≤ 1125899906842624
    --> hy : ↑v ≤ 1125899906842624  ⊢ ↑u + ↑v ≤ 2 * ↑(fd u v) + 1125899906842656
    linarith only [this, mul_nonneg (sub_nonneg.2 hx) (sub_nonneg.2 hy), show (0:ℤ) ≤ u * v by positivity]
  rw [fs, sm, Nat.cast_sub l, EPS, abs_le]; push_cast; /-> ⊢ -(1 * (40 / 1125899906842624)) ≤ x / a * (y / b) - (2 * ↑(fd u v) + 1125899906842656 - (↑u + ↑v) - 1 * 562949953421344) / 562949953421312 ∧ x / a * (y / b) - (2 * ↑(fd u v) + 1125899906842656 - (↑u + ↑v) - 1 * 562949953421344) / 562949953421312 ≤ 1 * (40 / 1125899906842624) -/ constructor <;> linarith only [h.1, h.2, k.1, k.2]
lemma fs_sum {n k : ℕ} {c : ℝ} {x : ℕ → ℝ} {S : ℕ → ℕ} (h : ∀ i < n, |x i - c * fs k (S i)| ≤ c * (k * EPS)) :
    |∑ i ∈ range n, x i - c * fs (n * k) (∑ i ∈ range n, S i)| ≤ c * ((n * k : ℕ) * EPS) := by
  refine le_of_eq_of_le ?_ (((abs_sum_le_sum_abs _ _).trans (sle h)).trans_eq (by simp; /-> ⊢ ↑n * (c * (↑k * EPS)) = c * (↑n * ↑k * EPS) -/ ring))
  --> ⊢ |∑ i ∈ range n, x i - c * fs (n * k) (∑ i ∈ range n, S i)| = |∑ i ∈ range n, (x i - c * fs k (S i))|
  simp only [sum_sub_distrib, ← mul_sum, fs, ← sum_div]; simp; /-> ⊢ |∑ i ∈ range n, x i - c * ((∑ x ∈ range n, ↑(S x) - ↑n * ↑k * 562949953421344) / 562949953421312)| = |∑ i ∈ range n, x i - c * ((∑ x ∈ range n, ↑(S x) - ↑k * (↑n * 562949953421344)) / 562949953421312)| -/ ring_nf
lemma fs_ok {n : ℕ} {x y : ℕ → ℝ} {u v : ℕ → ℕ} {a b : ℝ} (ha : 0 < a) (hb : 0 < b) (hu : ∀ i < n, ∃ g, u i = qs (x i) a g) (hv : ∀ i < n, ∃ g, v i = qs (y i) b g)
    (hx : ∀ i < n, u i ≤ 1125899906842624) (hy : ∀ i < n, v i ≤ 1125899906842624) :
    |∑ i ∈ range n, x i * y i - a * b * fs n (∑ i ∈ range n, sm (u i) (v i))| ≤ a * b * (n * EPS) := by
  simpa only [mul_one] using fs_sum (n := n) (k := 1) (c := a * b) (x := fun i => x i * y i) (S := fun i => sm (u i) (v i)) fun i h => by
    --> i : ℕ;  h : i < n  ⊢ |x i * y i - a * b * fs 1 (sm (u i) (v i))| ≤ a * b * (↑1 * EPS)
    obtain ⟨g, e⟩ := hu i h; obtain ⟨g', e'⟩ := hv i h
    --> g : ℕ;  e : u i = qs (x i) a g;  g' : ℕ;  e' : v i = qs (y i) b g'
    rw [e, e']; /-> ⊢ |x i * y i - a * b * fs 1 (sm (qs (x i) a g) (qs (y i) b g'))| ≤ a * b * (↑1 * EPS) -/ exact sm_ok ha hb (e ▸ hx i h) (e' ▸ hy i h)
lemma qf_err {n} {A B : ℕ → ℕ → ℝ} {e : ℝ} (a : ℕ → ℝ) (he : 0 ≤ e) (h : ∀ i < n, ∀ j < n, |A i j - B i j| ≤ a i * a j * e) (s) :
    qf n A s ≤ qf n (fun i j => B i j + if i = j then e * n * a i ^ 2 else 0) s := by
  rw [qf_add, qf_diag, ← sub_le_iff_le_add', ← qf_sub]
  --> ⊢ qf n (fun i j => A i j - B i j) s ≤ ∑ i ∈ range n, e * ↑n * a i ^ 2 * s i ^ 2
  refine le_trans ?_ ((mul_le_mul_of_nonneg_left (sq_sum_le_card_mul_sum_sq (s := range n) (f := fun i => |s i| * a i)) he).trans_eq ?_)
  --> ⊢ qf n (fun i j => A i j - B i j) s ≤ e * (∑ i ∈ range n, |s i| * a i) ^ 2
  · rw [sq, sum_mul_sum]; simp only [mul_sum]; refine sle fun i hi => sle fun j hj => (le_abs_self _).trans ?_
    --> i : ℕ;  hi : i < n;  j : ℕ;  hj : j < n
    --> ⊢ |s i * (fun i j => A i j - B i j) i j * s j| ≤ e * (|s i| * a i * (|s j| * a j))
    rw [abs_mul, abs_mul]; grw [h i hi j hj]; /-> ⊢ |s i| * (a i * a j * e) * |s j| ≤ e * (|s i| * a i * (|s j| * a j)) -/ linarith
  --> ⊢ e * (↑(#(range n)) * ∑ i ∈ range n, (|s i| * a i) ^ 2) = ∑ i ∈ range n, e * ↑n * a i ^ 2 * s i ^ 2
  · simp only [mul_sum, card_range]; /-> ⊢ ∑ i ∈ range n, e * (↑n * (|s i| * a i) ^ 2) = ∑ i ∈ range n, e * ↑n * a i ^ 2 * s i ^ 2 -/ exact scg fun _ _ => by rw [mul_pow, sq_abs]; /-> x✝ : x✝¹ < n  ⊢ e * (↑n * (s x✝¹ ^ 2 * a x✝¹ ^ 2)) = e * ↑n * a x✝¹ ^ 2 * s x✝¹ ^ 2 -/ ring
lemma EPS_pos : 0 < EPS := by unfold EPS; /-> ⊢ 0 < 40 / 1125899906842624 -/ positivity
lemma RG_eq (F : Fx) (t u) : RG t u = if u ≤ t - tof (tcl t) then qq (wg (t - tof (tcl t)) u * gam (tx (tcl t) (t - tof (tcl t))) (tx (tcl t) u) / rb (tcl t)) 0 else 0 := by
  have : ∀ c i j, gam3 c i j = qq (2 * gam i j / rb c) 0 := fun c i j => by
    --> c i j : ℕ  ⊢ gam3 c i j = qq (2 * gam i j / rb c) 0
    simp only [gam3]; split_ifs with h; swap; /-> h : ¬(gkey i j / 16 = c + 1 ∧ gok (gkey i j) (gd i j) = 1)  ⊢ qq (2 * gam i j / rb c) 0 = qq (2 * gam i j / rb c) 0 -/ rfl
    --> h : gkey i j / 16 = c + 1 ∧ gok (gkey i j) (gd i j) = 1
    --> ⊢ gq (gkey i j) (gd i j) = qq (2 * gam i j / rb c) 0
    rw [← gam2_eq F, gq, if_pos h.2, h.1, Nat.add_sub_cancel]; simp only [gam2]; /-> ⊢ qq (2 * gval (gkey i j) (gd i j) / rb c) 0 = qq ((2 * if gkey i j ≠ 0 ∧ gok (gkey i j) (gd i j) = 1 then gval (gkey i j) (gd i j) else gam i j) / rb c) 0 -/ rw [if_pos ⟨by omega, h.2⟩]
  simp only [RG, this, wg]; /-> ⊢ (if u ≤ t - tof (tcl t) then if t - tof (tcl t) = u then qq (gam (tx (tcl t) u) (tx (tcl t) u) / rb (tcl t)) 0 else qq (2 * … / rb (tcl t)) 0 else 0) = if u ≤ t - tof (tcl t) then qq ((if t - tof (tcl t) = u then 1 else 2) * gam (tx (tcl t) (t - tof (tcl t))) (tx (tcl t) u) / rb (tcl t)) 0 else 0 -/ split_ifs with a b <;> simp only [*, one_mul]
lemma RQx_ok (F : Fx) {c} (hc : c < NC + 5 + 1 + 1) (s) :
    GB (lin (nq c) s fun q => rF (off c + q)) (lin (nq c) s fun q => rF (off c + q)) -
      (1 - DEL) * PJ (lin (nq c) s fun q => rF (off c + q)) (lin (nq c) s fun q => rF (off c + q)) ≤ qf (nq c) (fun q r => RQx (off c + q) r) s := by
  have bk := (F.off.2 c hc).2
  --> bk : ∀ q < nq c, blk (off c + q) = c
  by_cases h : c < NC
  swap
  --> h : ¬c < NC
  · rw [qf_cg (B := fun _ _ => 0) fun q a r _ => by simp [RQx, bk q a, h], lin, scg (g := fun _ => 0) fun q a => by simp [rF, bk q a, h]]; /-> ⊢ (GB (∑ i ∈ range (nq c), 0)) (∑ i ∈ range (nq c), 0) - (1 - DEL) * (PJ (∑ i ∈ range (nq c), 0)) (∑ i ∈ range (nq c), 0) ≤ qf (nq c) (fun x x_1 => 0) s -/ simp [qf]
  --> h : c < NC
  rw [qf_cg (B := fun q r => ∑ t ∈ range (nt c), RR (off c + q) t * RH r (tof c + t) + (if q = r then 32 * (nt c : ℝ)^2 * rb c / 1125899906842624 * nq c * ra (off c + q)^2 else 0) -
    (1 - DEL) * PJ (rF (off c + q)) (rF (off c + r))) fun q a r b => by simp only [RQx, bk q a, h, b, and_self, if_true, RB_eq, PJ_def, Nat.add_left_cancel_iff],
    qf_sub, qf_mul, ← lin_q, qf_add, qf_diag, qf_sum, sub_le_sub_iff_right]
  --> ⊢ … ≤ ∑ l ∈ range (nt c), qf (nq c) (fun q r => RR (off c + q) l * RH r (tof c + l)) s + ∑ i ∈ range (nq c), 32 * ↑(nt c) ^ 2 * rb c / 1125899906842624 * ↑(nq c) * ra (off c + i) ^ 2 * s i ^ 2
  have e : (lin (nq c) s fun q => rF (off c + q)) = lin (nt c) (fun t => dot (nq c) s fun q => RR (off c + q) t) fun t => sgl (tx c t) := by
    rw [lin, scg fun q a => by rw [rF, bk q a, if_pos h]]; simp only [lin, dot, smul_sum, sum_smul, mul_smul]; /-> ⊢ ∑ x ∈ range (nq c), ∑ x_1 ∈ range (nt c), s x • RR (off c + x) x_1 • sgl (tx c x_1) = ∑ x ∈ range (nt c), ∑ x_1 ∈ range (nq c), s x_1 • RR (off c + x_1) x • sgl (tx c x) -/ exact sum_comm
  obtain ⟨b0, r0, g0⟩ := F.fix c h
  --> b0 : 0 < rb c;  r0 : ∀ q < nq c, 0 < ra (off c + q) ∧ ∀ u < nt c, RN (off c + q) u ≤ 1125899906842624
  --> g0 : ∀ t < nt c, ∀ u < t + 1, RG (tof c + t) u ≤ 1125899906842624
  obtain ⟨S, hS⟩ : ∃ S, S = ∑ q ∈ range (nq c), |s q| * ra (off c + q) := ⟨_, rfl⟩
  have D : ∀ (a : ℕ → ℝ) (C : ℝ), (∀ q < nq c, |a q| ≤ ra (off c + q) * C) → |dot (nq c) s a| ≤ S * C := fun a C k => by
    --> a : ℕ → ℝ;  C : ℝ;  k : ∀ q < nq c, |a q| ≤ ra (off c + q) * C  ⊢ |dot (nq c) s a| ≤ S * C
    rw [hS, sum_mul]; /-> ⊢ |dot (nq c) s a| ≤ ∑ i ∈ range (nq c), |s i| * ra (off c + i) * C -/ exact (abs_sum_le_sum_abs _ _).trans (sle fun q hq => by rw [abs_mul, mul_assoc]; gcongr; /-> q : ℕ;  hq : q < nq c  ⊢ |a q| ≤ ra (off c + q) * C -/ exact k q hq)
  rw [e, lin_q, qf, ← tri _ _ fun i j => by rw [GB_comm F]; ring, ← sub_le_iff_le_add', ← sum_sub_distrib]
  --> ⊢ ∑ x ∈ range (nt c), (∑ j ∈ range (x + 1), wg x j * ((dot (nq c) s fun q => RR (off c + q) x) * (GB (sgl (tx c x))) (sgl (tx c j)) * dot (nq c) s fun q => RR (off c + q) j) - qf (nq c) (fun q r => RR (off c + q) x * RH r (tof c + x)) s) ≤ …
  refine le_trans (sle (g := fun _ => S * 2 * (S * (rb c / 1125899906842624 * (nt c * 16)))) fun t ht => ?_) ?_
  --> t : ℕ;  ht : t < nt c
  --> ⊢ ∑ j ∈ range (t + 1), wg t j * ((dot (nq c) s fun q => RR (off c + q) t) * (GB (sgl (tx c t))) (sgl (tx c j)) * …) - qf (nq c) (fun q r => RR (off c + q) t * RH r (tof c + t)) s ≤ S * 2 * (S * (rb c / 1125899906842624 * (↑(nt c) * 16)))
  · have d1 := D (fun q => RR (off c + q) t) 2 fun q a => by
      --> q : ℕ;  a : q < nq c  ⊢ |RR (off c + q) t| ≤ ra (off c + q) * 2
      obtain ⟨p, k⟩ := r0 q a; replace k := k t ht; rw [RN, bk q a, if_pos ht] at k
      --> p : 0 < ra (off c + q)
      --> k : qq ((RR (off c + q) t / ra (off c + q) + 1) / 2) (hintR (off c + q) t) ≤ 1125899906842624
      have l := abs_le.1 (qq_ok k); rify at k; have := Nat.cast_nonneg (α := ℝ) (qq ((RR (off c + q) t / ra (off c + q) + 1) / 2) (hintR (off c + q) t))
      --> l : -2 ≤ ↑(qq ((RR (off c + q) t / ra (off c + q) + 1) / 2) (hintR (off c + q) t)) - (RR (off c + q) t / ra (off c + q) + 1) / 2 * 1125899906842624 ∧ ↑(qq ((RR (off c + q) t / ra (off c + q) + 1) / 2) (hintR (off c + q) t)) - (RR (off c + q) t / ra (off c + q) + 1) / 2 * 1125899906842624 ≤ 2
      --> k : ↑(qq ((RR (off c + q) t / ra (off c + q) + 1) / 2) (hintR (off c + q) t)) ≤ 1125899906842624
      --> this : 0 ≤ ↑(qq ((RR (off c + q) t / ra (off c + q) + 1) / 2) (hintR (off c + q) t))
      rw [← div_le_iff₀' p, ← abs_of_pos p, ← abs_div, abs_le]; /-> ⊢ -2 ≤ RR (off c + q) t / ra (off c + q) ∧ RR (off c + q) t / ra (off c + q) ≤ 2 -/ constructor <;> linarith only [l.1, l.2, k, this]
    --> d1 : |dot (nq c) s fun q => RR (off c + q) t| ≤ S * 2
    have d2 := D (fun q => ∑ u ∈ range (t + 1), wg t u * gam (tx c t) (tx c u) * RR (off c + q) u - RH q (tof c + t)) (rb c / 1125899906842624 * (nt c * 16)) fun q a => by
      --> q : ℕ;  a : q < nq c
      --> ⊢ |∑ u ∈ range (t + 1), wg t u * gam (tx c t) (tx c u) * RR (off c + q) u - RH q (tof c + t)| ≤ ra (off c + q) * …
      obtain ⟨p, k⟩ := r0 q a; have tk := (F.ko.2.2 c h).2.2.2 t ht
      --> p : 0 < ra (off c + q);  k : ∀ u < nt c, RN (off c + q) u ≤ 1125899906842624
      --> tk : tcl (tof c + t) = c
      simp only [RH, RF, RS, tk, if_pos a, Nat.add_sub_cancel_left, Nat.cast_sum, mul_sum, ← sum_sub_distrib]
      --> ⊢ |∑ x ∈ range (t + 1), (wg t x * gam (tx c t) (tx c x) * RR (off c + q) x - rb c * ra (off c + q) / 1125899906842624 * (2 * ↑(fd (RG (tof c + t) x) (RN (off c + q) x)) - ↑(RG (tof c + t) x)))| ≤ …
      refine (abs_sum_le_sum_abs _ _).trans ((sle (g := fun _ => rb c * ra (off c + q) / 1125899906842624 * 16) fun u hu => ?_).trans ?_)
      --> u : ℕ;  hu : u < t + 1
      --> ⊢ |wg t u * gam (tx c t) (tx c u) * RR (off c + q) u - … * (2 * ↑(fd (RG (tof c + t) u) (RN (off c + q) u)) - ↑(RG (tof c + t) u))| ≤ rb c * ra (off c + q) / 1125899906842624 * 16
      · have k1 := g0 t ht u hu; have k2 := k u (by omega)
        --> k1 : RG (tof c + t) u ≤ 1125899906842624;  k2 : RN (off c + q) u ≤ 1125899906842624
        simp only [RG_eq F, RN, bk q a, tk, Nat.add_sub_cancel_left, if_pos (Nat.le_of_lt_succ hu), if_pos (show u < nt c by omega)] at k1 k2 ⊢
        --> k1 : qq (wg t u * gam (tx c t) (tx c u) / rb c) 0 ≤ 1125899906842624
        --> k2 : qq ((RR (off c + q) u / ra (off c + q) + 1) / 2) (hintR (off c + q) u) ≤ 1125899906842624
        --> ⊢ |… - … * (2 * ↑(fd (qq (wg t u * gam (tx c t) (tx c u) / rb c) 0) (qq ((RR (off c + q) u / ra (off c + q) + 1) / 2) (hintR (off c + q) u))) - ↑(qq (wg t u * gam (tx c t) (tx c u) / rb c) 0))| ≤ …
        refine le_of_eq_of_le ?_ (mul_le_mul_of_nonneg_left (fd_ok k1 k2) (by positivity))
        --> ⊢ … = … * |wg t u * gam (tx c t) (tx c u) / rb c * (RR (off c + q) u / ra (off c + q)) * 1125899906842624 - (2 * ↑(fd (qq (wg t u * gam (tx c t) (tx c u) / rb c) 0) (qq ((RR (off c + q) u / ra (off c + q) + 1) / 2) (hintR (off c + q) u))) - ↑(qq (wg t u * gam (tx c t) (tx c u) / rb c) 0))|
        conv_rhs => rw [← abs_of_pos (show 0 < rb c * ra (off c + q) / 1125899906842624 by positivity), ← abs_mul]
        congr 1; generalize (2 * (fd _ _ : ℝ) - _) = Z; /-> Z : ℝ  ⊢ … - … * Z = … * (… - Z) -/ field_simp
      --> ⊢ ∑ i ∈ range (t + 1), … * 16 ≤ …
      · rw [sum_const, card_range, nsmul_eq_mul]; refine le_of_eq_of_le (b := ra (off c + q) * (rb c / 1125899906842624 * ((t + 1 : ℕ) * 16))) (by ring) ?_
        --> ⊢ ra (off c + q) * (rb c / 1125899906842624 * (↑(t + 1) * 16)) ≤ …
        gcongr; /-> ⊢ t + 1 ≤ nt c -/ omega
    --> d2 : |dot (nq c) s fun q => ∑ u ∈ range (t + 1), wg t u * gam (tx c t) (tx c u) * RR (off c + q) u - RH q (tof c + t)| ≤ S * (rb c / 1125899906842624 * (↑(nt c) * 16))
    refine le_trans (le_of_eq_of_le ?_ (le_abs_self _)) ((abs_mul _ _).trans_le (mul_le_mul d1 d2 (abs_nonneg _) ((abs_nonneg _).trans d1)))
    --> ⊢ … = (dot (nq c) s fun q => RR (off c + q) t) * dot (nq c) s fun q => ∑ u ∈ range (t + 1), wg t u * gam (tx c t) (tx c u) * RR (off c + q) u - RH q (tof c + t)
    rw [qf_one]; generalize (dot (nq c) s fun q => RR (off c + q) t) = r
    --> r : ℝ
    --> ⊢ (∑ j ∈ range (t + 1), wg t j * (r * (GB (sgl (tx c t))) (sgl (tx c j)) * …) - r * dot (nq c) s fun r => RH r (tof c + t)) = r * …
    simp only [dot, GB_sgl, mul_sub, sum_sub_distrib]; congr 1; simp only [mul_sum]; rw [sum_comm]; /-> ⊢ ∑ y ∈ range (nq c), ∑ x ∈ range (t + 1), wg t x * (r * gam (tx c t) (tx c x) * (s y * RR (off c + y) x)) = ∑ x ∈ range (nq c), ∑ i ∈ range (t + 1), r * (s x * (wg t i * gam (tx c t) (tx c i) * RR (off c + x) i)) -/ exact scg fun _ _ => scg fun _ _ => by ring
  --> ⊢ ∑ i ∈ range (nt c), S * 2 * (S * (rb c / 1125899906842624 * (↑(nt c) * 16))) ≤ …
  · have := mul_le_mul_of_nonneg_left (sq_sum_le_card_mul_sum_sq (s := range (nq c)) (f := fun q => |s q| * ra (off c + q))) (show 0 ≤ 32 * (nt c : ℝ)^2 * rb c / 1125899906842624 by positivity)
    --> this : 32 * ↑(nt c) ^ 2 * rb c / 1125899906842624 * (∑ i ∈ range (nq c), |s i| * ra (off c + i)) ^ 2 ≤ 32 * ↑(nt c) ^ 2 * rb c / 1125899906842624 * (↑(#(range (nq c))) * ∑ i ∈ range (nq c), (|s i| * ra (off c + i)) ^ 2)
    rw [← hS, card_range] at this; rw [sum_const, card_range, nsmul_eq_mul]
    --> this : … * S ^ 2 ≤ … * (↑(nq c) * …)  ⊢ ↑(nt c) * (S * 2 * …) ≤ …
    refine le_of_eq_of_le (by ring) (this.trans_eq ?_); simp only [mul_sum]; /-> ⊢ ∑ i ∈ range (nq c), … * (↑(nq c) * (|s i| * ra (off c + i)) ^ 2) = ∑ i ∈ range (nq c), 32 * ↑(nt c) ^ 2 * rb c / 1125899906842624 * ↑(nq c) * ra (off c + i) ^ 2 * s i ^ 2 -/ exact scg fun _ _ => by rw [mul_pow, sq_abs]; /-> x✝ : x✝¹ < nq c  ⊢ … * (↑(nq c) * (s x✝¹ ^ 2 * ra (off c + x✝¹) ^ 2)) = … * ra (off c + x✝¹) ^ 2 * s x✝¹ ^ 2 -/ ring
lemma RQ_ok (F : Fx) {c} (hc : c < NC + 5 + 1 + 1) (s) :
    GB (lin (nq c) s fun q => rF (off c + q)) (lin (nq c) s fun q => rF (off c + q)) -
      (1 - DEL) * PJ (lin (nq c) s fun q => rF (off c + q)) (lin (nq c) s fun q => rF (off c + q)) ≤ qf (nq c) (fun q r => RQ (off c + q) r) s := by
  have bk := (F.off.2 c hc).2; refine (RQx_ok F hc s).trans ?_
  --> bk : ∀ q < nq c, blk (off c + q) = c
  --> ⊢ qf (nq c) (fun q r => RQx (off c + q) r) s ≤ qf (nq c) (fun q r => RQ (off c + q) r) s
  by_cases h : c < NC
  swap; /-> h : ¬c < NC -/ exact (qf_cg (fun q a r _ => by simp [RQ, RQx, bk q a, h]) _).le
  --> h : c < NC
  have s4 := (F.sca c h).1 4 (by omega); have := EPS_pos; have r0 := (F.fix c h).2.1
  --> s4 : 0 < sca c 4;  this : 0 < EPS
  --> r0 : ∀ q < nq c, 0 < ra (off c + q) ∧ ∀ u < nt c, RN (off c + q) u ≤ 1125899906842624
  refine (qf_err (B := fun q r => RQ (off c + q) r - if q = r then nt c * EPS * sca c 4 * nq c * ra (off c + q)^2 else 0) (e := nt c * EPS * sca c 4)
    (fun q => ra (off c + q)) (by positivity) (fun q a r b => ?_) s).trans_eq (by simp only [sub_add_cancel])
  --> q : ℕ;  a : q < nq c;  r : ℕ;  b : r < nq c
  --> ⊢ |RQx (off c + q) r - (RQ (off c + q) r - if q = r then ↑(nt c) * EPS * sca c 4 * ↑(nq c) * ra (off c + q) ^ 2 else 0)| ≤ ra (off c + q) * ra (off c + r) * (↑(nt c) * EPS * sca c 4)
  refine le_of_eq_of_le ?_ ((fs_ok (x := RR (off c + q)) (y := fun t => RH r (tof c + t)) (r0 q a).1 (mul_pos (r0 r b).1 s4) (fun t ht => ?_) (fun t ht => ?_) (r0 q a).2 (F.fixh c h r b)).trans_eq (by ring))
  --> ⊢ … = |∑ i ∈ range (nt c), RR (off c + q) i * RH r (tof c + i) - ra (off c + q) * (ra (off c + r) * sca c 4) * fs (nt c) (∑ i ∈ range (nt c), sm (RN (off c + q) i) (HN r (tof c + i)))|
  · simp only [RQ, RQx, bk q a, h, b, and_self, if_true, Nat.add_left_cancel_iff]; congr 1; ring
  --> t : ℕ;  ht : t < nt c  ⊢ ∃ g, RN (off c + q) t = qs (RR (off c + q) t) (ra (off c + q)) g
  · rw [RN, bk q a, if_pos ht]; /-> ⊢ ∃ g, qq ((RR (off c + q) t / ra (off c + q) + 1) / 2) (hintR (off c + q) t) = … -/ exact ⟨_, (qs.eq_1 _ _ _).symm⟩
  --> t : ℕ;  ht : t < nt c  ⊢ ∃ g, HN r (tof c + t) = qs (RH r (tof c + t)) (ra (off c + r) * sca c 4) g
  · rw [HN, (F.ko.2.2 c h).2.2.2 t ht, if_pos b]; /-> ⊢ ∃ g, qs (RH r (tof c + t)) (ra (off c + r) * sca c 4) (hint (RF (tof c + t) r) (RS (tof c + t) / 2) 1 (hj (off c) 2)) = … -/ exact ⟨_, rfl⟩
def ss (c : ℕ) (f : Sm) (q : ℕ) : ℝ := ip (ev (pF (off c + q))) f
def NLb (c : ℕ) (f : Sm) : ℝ := 2 * ip (ev (lin (nq c) (ss c f) fun q => rF (off c + q))) f - qf (nq c) (mx c) (ss c f)
def Ph (y : ℕ → ℝ) (g : Sm) (j : ℕ) : ℝ :=
  dot M y (E2 · j) * dot M y (E1 · j) + dot M y (EM · j) * dot M y (EM · j) - (ip (ev (pF j)) g - dot M y (EM · j))^2
lemma block (F : Fx) {c} (hc : c < NC + 5 + 1 + 1) (y) {g} (hg : Perp g) :
    ∑ q ∈ range (nq c), Ph y g (off c + q) ≤ NLb c (lin M y ee + g) + sh c * fa LA g g := by
  have bk := (F.off.2 c hc).2; obtain ⟨s0, ps⟩ := F.blk c hc
  --> bk : ∀ q < nq c, blk (off c + q) = c;  s0 : 0 < sh c
  --> ps : psd (nq c) fun q r => (if q = r then 1 else 0) - M1 (off c + q) r
  have m1 : ∀ q < nq c, ∀ r < nq c, M1 (off c + q) r = (M0 (off c + q) r + M0 (off c + r) q) / 2 := fun q a r b => by simp [M1, bk q a, b]
  have m2 : ∀ s, qf (nq c) (fun q r => M1 (off c + q) r) s = qf (nq c) (mx c) s + qf (nq c) (fun q r => RQ (off c + q) r) s / sh c := fun s => by
    --> s : ℕ → ℝ
    --> ⊢ qf (nq c) (fun q r => M1 (off c + q) r) s = qf (nq c) (mx c) s + qf (nq c) (fun q r => RQ (off c + q) r) s / sh c
    have : qf (nq c) (fun q r => M0 (off c + r) q) s = qf (nq c) (fun q r => M0 (off c + q) r) s := sum_comm.trans (scg fun _ _ => scg fun _ _ => by ring)
    rw [qf_cg m1, qf_div, qf_add, this, add_self_div_two, ← qf_div, ← qf_add]; /-> ⊢ qf (nq c) (fun i => M0 (off c + i)) s = qf (nq c) (fun i j => mx c i j + RQ (off c + i) j / sh c) s -/ exact qf_cg (fun q a r b => by simp [M0, bk q a, b]) _
  have h1 := qf_psd ps (ss c g); rw [qf_sub, qf_diag] at h1
  --> h1 : 0 ≤ ∑ i ∈ range (nq c), 1 * ss c g i ^ 2 - qf (nq c) (fun q => M1 (off c + q)) (ss c g)
  obtain ⟨u, hu⟩ : ∃ u, u = lin M y ee := ⟨_, rfl⟩
  have d1 : ∀ q, dot M y (fun m => PB (off c + q) m) = ss c u q := fun q => by simp only [ss, hu, lin_r, PB_eq, dot]
  have d2 : ∀ j, dot M y (fun m => RB j m) = ip (ev (rF j)) u := fun q => by simp only [hu, lin_r, RB_eq, dot]
  have d3 : ∀ q < nq c, dot M y (EM · (off c + q)) = ip (ev (rF (off c + q))) u - ∑ r ∈ range (nq c), M1 (off c + q) r * ss c u r := fun q a => by
    --> q : ℕ;  a : q < nq c
    --> ⊢ (dot M y fun x => EM x (off c + q)) = (ip (ev (rF (off c + q)))) u - ∑ r ∈ range (nq c), M1 (off c + q) r * ss c u r
    simp only [← d1, ← d2, EM, bk q a, dot, mul_sub, sum_sub_distrib, mul_sum]; rw [sum_comm]; /-> ⊢ ∑ x ∈ range M, y x * RB (off c + q) x - ∑ y_1 ∈ range (nq c), ∑ x ∈ range M, y x * (M1 (off c + q) y_1 * PB (off c + y_1) x) = ∑ x ∈ range M, y x * RB (off c + q) x - ∑ x ∈ range (nq c), ∑ i ∈ range M, M1 (off c + q) x * (y i * PB (off c + x) i) -/ simp only [mul_left_comm]
  have d4 : ∀ j, dot M y (E1 · j) = ip (ev (rF j)) u + dot M y (EM · j) := fun j => by simp only [← d2, E1, dot, mul_add, sum_add_distrib]
  rw [← hu]
  --> ⊢ ∑ q ∈ range (nq c), Ph y g (off c + q) ≤ NLb c (u + g) + sh c * ((fa LA) g) g
  have h2 := resid F hg s0 (lin (nq c) (ss c (u + g)) fun q => rF (off c + q))
  --> h2 : 2 * |(ip (ev (lin (nq c) (ss c (u + g)) fun q => rF (off c + q)))) g| ≤ sh c * ((fa LA) g) g + ((GB (lin (nq c) (ss c (u + g)) fun q => rF (off c + q))) (lin (nq c) (ss c (u + g)) fun q => rF (off c + q)) - (1 - DEL) * (PJ (lin (nq c) (ss c (u + g)) fun q => rF (off c + q))) (lin (nq c) (ss c (u + g)) fun q => rF (off c + q))) / sh c
  have h3 := div_le_div_of_nonneg_right (RQ_ok F hc (ss c (u + g))) s0.le
  --> h3 : ((GB (lin (nq c) (ss c (u + g)) fun q => rF (off c + q))) (lin (nq c) (ss c (u + g)) fun q => rF (off c + q)) - (1 - DEL) * (PJ (lin (nq c) (ss c (u + g)) fun q => rF (off c + q))) (lin (nq c) (ss c (u + g)) fun q => rF (off c + q))) / sh c ≤ qf (nq c) (fun q r => RQ (off c + q) r) (ss c (u + g)) / sh c
  have h4 : ∑ q ∈ range (nq c), ss c u q * ∑ r ∈ range (nq c), M1 (off c + q) r * ss c g r = ∑ q ∈ range (nq c), ss c g q * ∑ r ∈ range (nq c), M1 (off c + q) r * ss c u r := by
    simp only [mul_sum]; rw [sum_comm]; /-> ⊢ ∑ y ∈ range (nq c), ∑ x ∈ range (nq c), ss c u x * (M1 (off c + x) y * ss c g y) = ∑ x ∈ range (nq c), ∑ i ∈ range (nq c), ss c g x * (M1 (off c + x) i * ss c u i) -/ exact scg fun q a => scg fun r b => by rw [m1 q a r b, m1 r b q a]; /-> q : ℕ;  a : q < nq c;  r : ℕ;  b : r < nq c  ⊢ ss c u r * ((M0 (off c + r) q + M0 (off c + q) r) / 2 * ss c g q) = ss c g q * ((M0 (off c + q) r + M0 (off c + r) q) / 2 * ss c u r) -/ ring
  have h5 : ∑ q ∈ range (nq c), Ph y g (off c + q) + (∑ q ∈ range (nq c), 1 * ss c g q ^ 2 - qf (nq c) (fun q r => M1 (off c + q) r) (ss c g)) +
      ∑ q ∈ range (nq c), ss c g q * ∑ r ∈ range (nq c), M1 (off c + q) r * ss c u r =
      2 * ip (ev (lin (nq c) (ss c (u + g)) fun q => rF (off c + q))) u - qf (nq c) (fun q r => M1 (off c + q) r) (ss c (u + g)) +
      ∑ q ∈ range (nq c), ss c u q * ∑ r ∈ range (nq c), M1 (off c + q) r * ss c g r := by
    have e : ∀ q, ss c (u + g) q = ss c u q + ss c g q := fun q => map_add _ _ _
    rw [lin_m, lin_l, mul_sum, qf, qf, ← sum_sub_distrib, ← sum_sub_distrib, ← sum_add_distrib, ← sum_add_distrib, ← sum_add_distrib]; refine scg fun q a => ?_
    --> q : ℕ;  a : q < nq c
    --> ⊢ Ph y g (off c + q) + (1 * ss c g q ^ 2 - ∑ j ∈ range (nq c), ss c g q * M1 (off c + q) j * ss c g j) + … = 2 * (ss c (u + g) q * (ip (ev (rF (off c + q)))) u) - ∑ j ∈ range (nq c), ss c (u + g) q * M1 (off c + q) j * ss c (u + g) j + …
    simp only [Ph, E2, d1, d4, d3 q a, mul_assoc, ← mul_sum]; simp only [e, mul_add, sum_add_distrib, ← ss.eq_1]; ring
  rw [m2 (ss c (u + g))] at h5; rw [NLb, map_add (ip _)]
  --> h5 : … = … - (qf (nq c) (mx c) (ss c (u + g)) + qf (nq c) (fun q r => RQ (off c + q) r) (ss c (u + g)) / sh c) + …
  --> ⊢ … ≤ 2 * ((ip (ev (lin (nq c) (ss c (u + g)) fun q => rF (off c + q)))) u + (ip (ev (lin (nq c) (ss c (u + g)) fun q => rF (off c + q)))) g) - qf (nq c) (mx c) (ss c (u + g)) + sh c * ((fa LA) g) g
  linarith [neg_abs_le (ip (ev (lin (nq c) (ss c (u + g)) fun q => rF (off c + q))) g)]

def WL : Sm →ₗ[ℝ] Sm := mu VS + KA • LinearMap.id
lemma WL_def (f) : WL f = mu VS f + KA • f := rfl
lemma WL_sym (f g) : ip (WL f) g = ip (WL g) f := by simp [WL_def, mu_sym VS f, ip_comm f g]
lemma vg (F : Fx) {e C} (he : e < NE) (hC : C < nv e) : ea (vi e C) = ve e ∧ zz (vi e C) = rr C :=
  have := F.vg e (he.trans_le F.vc.1) C (hC.trans_le (F.vc.2.1 e he)); ⟨this.1, at_rr this⟩
lemma W3_eq (F : Fx) (i m) : W3 i m = ip (WL (G (BO + m))) (G (BO + i)) := by
  simp only [W3, WL_def, map_add, map_smul, LinearMap.add_apply, LinearMap.smul_apply, smul_eq_mul, ov_eq, VS, map_sum, LinearMap.sum_apply, mu_lin, ov3_mu, sum_mul, mul_sum]
  congr 1; refine scg fun e he => scg fun C hC => ?_
  --> e : ℕ;  he : e < NE;  C : ℕ;  hC : C < nv e
  --> ⊢ pf (BO + m) (BO + i) * (vc e C * rexp (-((ea (BO + m) + ea (BO + i)) * ve e / (ea (BO + m) + ea (BO + i) + ve e)) * ((pz (BO + m) (BO + i) 0 - rc C 0) ^ 2 + (pz (BO + m) (BO + i) 1 - rc C 1) ^ 2 + (pz (BO + m) (BO + i) 2 - rc C 2) ^ 2)) * npw (ea (BO + m) + ea (BO + i) + ve e)) = vc e C * ov3 (BO + m) (BO + i) (vi e C)
  obtain ⟨a, b⟩ := vg F he hC; simp [zz, rr] at b; simp only [ov3, dp, a, b]; /-> a : ea (vi e C) = ve e;  b : ez (vi e C) 0 = rc C 0 ∧ ez (vi e C) 1 = rc C 1 ∧ ez (vi e C) 2 = rc C 2  ⊢ … = vc e C * (pf (BO + m) (BO + i) * (rexp (-((ea (BO + m) + ea (BO + i)) * ve e / (ea (BO + m) + ea (BO + i) + ve e)) * ((pz (BO + m) (BO + i) 0 - rc C 0) ^ 2 + (pz (BO + m) (BO + i) 1 - rc C 1) ^ 2 + (pz (BO + m) (BO + i) 2 - rc C 2) ^ 2)) * npw (ea (BO + m) + ea (BO + i) + ve e))) -/ ring
lemma int4 (i j k l) : ip (mu (G k) (G i)) (mu (G l) (G j)) = exp (-(ea i * ea j * dd i j + ea i * ea k * dd k i + ea j * ea k * dd k j +
    ea i * ea l * dd l i + ea j * ea l * dd l j + ea k * ea l * dd k l) / (ea i + ea j + ea k + ea l)) * npw (ea i + ea j + ea k + ea l) := by
  have p := add_pos (add_pos (ea_add i j) (ea_pos k)) (ea_pos l)
  --> p : 0 < ea i + ea j + ea k + ea l
  rw [npw_eq, ← int_ga p ((ea i + ea j + ea k + ea l)⁻¹ • (ea i • zz i + ea j • zz j + ea k • zz k + ea l • zz l)), ← integral_const_mul, ip_def]
  --> ⊢ ∫ (x : Space), ↑((mu (G k)) (G i)) x * ↑((mu (G l)) (G j)) x = ∫ (a : Space), … * ga (ea i + ea j + ea k + ea l) ((ea i + ea j + ea k + ea l)⁻¹ • (ea i • zz i + ea j • zz j + ea k • zz k + ea l • zz l)) a
  congr 1; ext x; simp only [mu_ap, G_ap, ga, ← Real.exp_add, dd_eq, nsq, PiLp.add_apply, PiLp.smul_apply, smul_eq_mul]; congr 1; field_simp; /-> x : Space  ⊢ (long) -/ ring
lemma VV_eq (F : Fx) {m l} (hm : m < M) (hl : l < M) : VV m l = ip (mu VS (G (BO + m))) (mu VS (G (BO + l))) := by
  simp only [VS, map_sum, LinearMap.sum_apply]; rw [sum_comm, ← tri _ _ fun _ _ => by simp only [ip_def, mu_ap]; congr 1; ext; /-> x✝ : Space  ⊢ ↑(lin (nv x✝²) (vc x✝²) fun C => G (vi x✝² C)) x✝ * ↑(G (BO + m)) x✝ * (↑(lin (nv x✝¹) (vc x✝¹) fun C => G (vi x✝¹ C)) x✝ * ↑(G (BO + l)) x✝) = ↑(lin (nv x✝¹) (vc x✝¹) fun C => G (vi x✝¹ C)) x✝ * ↑(G (BO + m)) x✝ * (↑(lin (nv x✝²) (vc x✝²) fun C => G (vi x✝² C)) x✝ * ↑(G (BO + l)) x✝) -/ ring]
  --> ⊢ VV m l = ∑ i ∈ range NE, ∑ j ∈ range (i + 1), wg i j * (ip ((mu (lin (nv i) (vc i) fun C => G (vi i C))) (G (BO + m)))) ((mu (lin (nv j) (vc j) fun C => G (vi j C))) (G (BO + l)))
  refine scg fun e he => scg fun f hf => ?_
  --> e : ℕ;  he : e < NE;  f : ℕ;  hf : f < e + 1
  --> ⊢ (fun e f => have v := fun D => VF m (bc l) f e D * VF l (bc m) f e D; rexp (-(bx (bc m) * bx (bc l)) * dd (BO + m) (BO + l) / (bx (bc m) + bx (bc l) + ve e + ve f)) * ∑ C ∈ range (nv e), VF m (bc l) e f C * VF l (bc m) e f C * ∑ D ∈ range (nv f), VE (bc m) (bc l) e f C D * v D) e f = wg e f * (ip ((mu (lin (nv e) (vc e) fun C => G (vi e C))) (G (BO + m)))) ((mu (lin (nv f) (vc f) fun C => G (vi f C))) (G (BO + l)))
  rw [mu_lin]; simp only [ip_comm _ (mu (lin _ _ _) _), mu_lin, mul_sum]; refine scg fun C hC => scg fun D hD => ?_
  --> C : ℕ;  hC : C < nv e;  D : ℕ;  hD : D < nv f
  --> ⊢ … * (… * (VE (bc m) (bc l) e f C D * (VF m (bc l) f e D * VF l (bc m) f e D))) = wg e f * (vc e C * (vc f D * (ip ((mu (G (vi f D))) (G (BO + l)))) ((mu (G (vi e C))) (G (BO + m)))))
  obtain ⟨a, b⟩ := vg F he hC; obtain ⟨c, d⟩ := vg F (by omega) hD
  --> a : ea (vi e C) = ve e;  b : zz (vi e C) = rr C;  c : ea (vi f D) = ve f;  d : zz (vi f D) = rr D
  have r : ∀ C j, dp (rc C 0) (rc C 1) (rc C 2) j = ‖rr C - zz j‖^2 := fun C => dp_eq (rr C)
  rw [ip_comm, int4]; simp only [VF, VE, hC, hD, Nat.le_of_lt_succ hf, and_self, if_true, r, ← b, ← d, ← dd_eq, a, c, F.bc m hm, F.bc l hl, add_right_comm _ (ve f) (ve e), add_comm (bx (bc l)) (bx (bc m))]
  generalize bx (bc m) + bx (bc l) + ve e + ve f = s
  --> s : ℝ  ⊢ (long)
  simp only [neg_add, add_div, Real.exp_add, neg_mul, div_mul_eq_mul_div, neg_div]; ring
def HB : Sm →ₗ[ℝ] Sm →ₗ[ℝ] ℝ := (1 - HS) • fa LA + ip ∘ₗ WL + (-9 : ℝ) • ∑ t ∈ range 105, tz t • var (TO + t) + (-1 / K2) • ip.compl₁₂ WL WL
lemma HB_def (f g) : HB f g = (1 - HS) * fa LA f g + ip (WL f) g - 9 * ∑ t ∈ range 105, tz t * var (TO + t) f g - ip (WL f) (WL g) / K2 := by
  simp only [HB, LinearMap.add_apply, LinearMap.smul_apply, LinearMap.sum_apply, smul_eq_mul, LinearMap.comp_apply, LinearMap.compl₁₂_apply]; /-> ⊢ … + -9 * ∑ x ∈ range 105, tz x * ((var (TO + x)) f) g + -1 / K2 * (ip (WL f)) (WL g) = (1 - HS) * ((fa LA) f) g + (ip (WL f)) g - 9 * ∑ x ∈ range 105, tz x * ((var (TO + x)) f) g - (ip (WL f)) (WL g) / K2 -/ ring
lemma HB_comm (f g) : HB f g = HB g f := by rw [HB_def, HB_def, fa_comm, WL_sym f g, ip_comm (WL f) (WL g)]; /-> ⊢ (1 - HS) * ((fa LA) g) f + (ip (WL g)) f - 9 * ∑ t ∈ range 105, tz t * ((var (TO + t)) f) g - (ip (WL g)) (WL f) / K2 = (1 - HS) * ((fa LA) g) f + (ip (WL g)) f - 9 * ∑ t ∈ range 105, tz t * ((var (TO + t)) g) f - (ip (WL g)) (WL f) / K2 -/ simp only [var_comm _ f]
lemma H0_eq (F : Fx) {m l} (hm : m < M) (h : l ≤ m) : H0 m l = HB (G (BO + m)) (G (BO + l)) := by
  simp only [H0, if_pos h, HB_def, T0_eq, W3_eq F, var_def, ov3_mu, SB, ← ov_eq, VV_eq F hm (h.trans_lt hm)]; congr 2
  --> ⊢ (ip ((mu VS) (G (BO + m)))) ((mu VS) (G (BO + l))) + 2 * KA * (ip (WL (G (BO + m)))) (G (BO + l)) - KA ^ 2 * (ip (G (BO + m))) (G (BO + l)) = (ip (WL (G (BO + m)))) (WL (G (BO + l)))
  simp [WL_def, ip_comm (G (BO + m)) (mu _ _), mu_sym VS (G (BO + l)) (G _)]; /-> ⊢ … + 2 * KA * ((ip ((mu VS) (G (BO + m)))) (G (BO + l)) + KA * (ip (G (BO + m))) (G (BO + l))) - … = (ip ((mu VS) (G (BO + m)))) ((mu VS) (G (BO + l))) + KA * (ip ((mu VS) (G (BO + m)))) (G (BO + l)) + KA * ((ip ((mu VS) (G (BO + m)))) (G (BO + l)) + KA * (ip (G (BO + m))) (G (BO + l))) -/ ring
lemma YY_eq (F : Fx) (y) : qf M YY y = HB (lin M y ee) (lin M y ee) +
    (2 * ip (ev (lin M y zF)) (WL (lin M y ee)) - ip (ev (lin M y zF)) (ev (lin M y zF))) / K2 -
    (GB (lin M y zF) (lin M y zF) - (1 - DEL) * PJ (lin M y zF) (lin M y zF)) / THV +
    ∑ j ∈ range NF, (dot M y (E2 · j) * dot M y (E1 · j) + dot M y (EM · j) * dot M y (EM · j)) := by
  unfold YY
  --> ⊢ qf M (fun m l => ∑ i ∈ range NZ, ZF m i * Z1 l i + ∑ j ∈ range NF, E2 m j * E1 l j + if l ≤ m then wg m l * (∑ i ∈ range (l + 1), X l i * H1 m i + (1 - DEL) / THV * ∑ i ∈ range M, ZB m i * ZB l i + ∑ j ∈ range NF, EM m j * EM l j) else 0) y = …
  rw [qf_add, qf_add, qf_tri (B := fun m l => HB (ee m) (ee l) + (1 - DEL) / THV * PJ (zF m) (zF l) + ∑ j ∈ range NF, EM m j * EM l j)
    (fun m l => by rw [HB_comm, PJ_comm]; simp only [mul_comm (EM m _)]) fun m hm l hl => by
      --> m : ℕ;  hm : m < M;  l : ℕ;  hl : l ≤ m
      --> ⊢ … + ∑ j ∈ range NF, EM m j * EM l j = (HB (ee m)) (ee l) + (1 - DEL) / THV * (PJ (zF m)) (zF l) + ∑ j ∈ range NF, EM m j * EM l j
      simp only [ZB_eq, PJ_def, ee_ex, H1]; congr 2; refine scg fun i hi => ?_; congr 1; refine scg fun k hk => ?_
      --> i : ℕ;  hi : i < l + 1;  k : ℕ;  hk : k < m + 1
      --> ⊢ X m k * H0 (max k i) (min k i) = X m k * (HB (G (BO + k))) (G (BO + i))
      rcases le_total k i with h | h
      --> h : k ≤ i
      · rw [max_eq_right h, min_eq_left h, H0_eq F (by omega) h, HB_comm]
      --> h : i ≤ k
      · rw [max_eq_left h, min_eq_right h, H0_eq F (by omega) h],
    qf_add, qf_add, qf_mul, ← lin_q, ← lin_q]
  --> ⊢ qf M (fun m l => ∑ i ∈ range NZ, ZF m i * Z1 l i) y + qf M (fun m l => ∑ j ∈ range NF, E2 m j * E1 l j) y + ((HB (lin M y ee)) (lin M y ee) + (1 - DEL) / THV * (PJ (lin M y zF)) (lin M y zF) + qf M (fun m l => ∑ j ∈ range NF, EM m j * EM l j) y) = …
  simp only [qf_sum, qf_one, sum_add_distrib]
  --> ⊢ ((∑ x ∈ range NZ, (dot M y fun i => ZF i x) * dot M y fun j => Z1 j x) + ∑ x ∈ range NF, (dot M y fun i => E2 i x) * dot M y fun j => E1 j x) + (… + ∑ x ∈ range NF, (dot M y fun i => EM i x) * dot M y fun i => EM i x) = … + ((∑ x ∈ range NF, (dot M y fun i => E2 i x) * dot M y fun j => E1 j x) + ∑ x ∈ range NF, (dot M y fun i => EM i x) * dot M y fun i => EM i x)
  obtain ⟨z, hz⟩ : ∃ z : ℕ → ℝ, ∀ i, dot M y (ZF · i) = z i := ⟨_, fun _ => rfl⟩
  have e : lin M y zF = lin NZ z fun i => sgl (BO + i) := by simp only [lin, zF, ← hz, dot, smul_sum, sum_smul, mul_smul]; /-> ⊢ ∑ x ∈ range M, ∑ x_1 ∈ range NZ, y x • ZF x x_1 • sgl (BO + x_1) = ∑ x ∈ range NZ, ∑ x_1 ∈ range M, y x_1 • ZF x_1 x • sgl (BO + x) -/ exact sum_comm
  have k : ∀ i, z i * dot M y (Z1 · i) = 2 / K2 * (z i * ip (G (BO + i)) (WL (lin M y ee))) -
      ∑ j ∈ range (i + 1), wg i j * (z i * (ip (G (BO + i)) (G (BO + j)) / K2 + GB (sgl (BO + i)) (sgl (BO + j)) / THV) * z j) := fun i => by
    --> i : ℕ
    --> ⊢ (z i * dot M y fun x => Z1 x i) = 2 / K2 * (z i * (ip (G (BO + i))) (WL (lin M y ee))) - ∑ j ∈ range (i + 1), wg i j * (z i * ((ip (G (BO + i))) (G (BO + j)) / K2 + (GB (sgl (BO + i))) (sgl (BO + j)) / THV) * z j)
    have w : ∀ m, W4 m i = ip (G (BO + i)) (WL (ee m)) := fun m => by rw [ip_comm, ee, lin_m, lin_l]; /-> m : ℕ  ⊢ W4 m i = ∑ i_1 ∈ range (m + 1), X m i_1 * (ip (WL (G (BO + i_1)))) (G (BO + i)) -/ simp only [W4, W3_eq F]
    rw [lin_m, lin_r]; simp only [dot, Z1, mul_sub, sum_sub_distrib, mul_sum, w]; congr 1
    --> ⊢ ∑ i_1 ∈ range M, z i * (y i_1 * (2 / K2 * (ip (G (BO + i))) (WL (ee i_1)))) = ∑ i_1 ∈ range M, 2 / K2 * (z i * (y i_1 * (ip (G (BO + i))) (WL (ee i_1))))
    · exact scg fun _ _ => by ring
    --> ⊢ ∑ x ∈ range M, ∑ i_1 ∈ range (i + 1), z i * (y x * (Z0 i i_1 * ZF x i_1)) = …
    rw [sum_comm]; refine scg fun j hj => ?_
    --> j : ℕ;  hj : j < i + 1  ⊢ ∑ x ∈ range M, z i * (y x * (Z0 i j * ZF x j)) = …
    rw [← hz j, dot, mul_sum, mul_sum, Z0, if_pos (by omega), ov_eq, GB_sgl]; /-> ⊢ ∑ x ∈ range M, z i * (y x * (wg i j * (ov (BO + i) (BO + j) / K2 + gam (BO + i) (BO + j) / THV) * ZF x j)) = ∑ i_1 ∈ range M, wg i j * (z i * (ov (BO + i) (BO + j) / K2 + gam (BO + i) (BO + j) / THV) * (y i_1 * ZF i_1 j)) -/ exact scg fun _ _ => by ring
  simp only [hz, k, sum_sub_distrib]
  --> ⊢ (∑ x ∈ range NZ, 2 / K2 * (z x * (ip (G (BO + x))) (WL (lin M y ee))) - ∑ x ∈ range NZ, ∑ j ∈ range (x + 1), wg x j * (z x * ((ip (G (BO + x))) (G (BO + j)) / K2 + (GB (sgl (BO + x))) (sgl (BO + j)) / THV) * z j) + …) + … = …
  rw [tri _ _ fun i j => by rw [ip_comm, GB_comm F]; ring, ← qf, qf_add, qf_div, qf_div, ← lin_q, ← lin_q, ← mul_sum, ← lin_l, ← ev_lin, ← e]; ring
lemma offs (o n : ℕ → ℕ) (f : ℕ → ℝ) (h0 : o 0 = 0) (N) (h : ∀ c < N, o (c + 1) = o c + n c) :
    ∑ j ∈ range (o N), f j = ∑ c ∈ range N, ∑ q ∈ range (n c), f (o c + q) := by
  induction N with
  | zero => simp [h0]
  | succ N ih => rw [h N (by omega), sum_range_add, ih fun c k => h c (by omega), sum_range_succ]
lemma main_ok (F : Fx) (y z : ℕ → ℝ) : (GB (lin NT z pF) (lin NT z pF) - (1 - DEL) * PJ (lin NT z pF) (lin NT z pF)) / THJ ≤
    qf M YY y + ∑ j ∈ range NT, (2 * z j * (if j < NF then dot M y (EM · j) else 0) + z j ^ 2) := by
  have e := qf_tri (n := NT) (A := fun j l => (if j = l then 1 else 0) - GJ j l / THJ)
    (B := fun j l => (if j = l then 1 else 0) - (GB (pF j) (pF l) - (1 - DEL) * PJ (pF j) (pF l)) / THJ)
    (fun j l => by rw [GB_comm F, PJ_comm]; simp only [eq_comm (a := j)]) (fun j hj l hl => by
      --> j : ℕ;  hj : j < NT;  l : ℕ;  hl : l ≤ j
      --> ⊢ (if j = l then 1 else 0) - GJ j l / THJ = (if j = l then 1 else 0) - ((GB (pF j)) (pF l) - (1 - DEL) * (PJ (pF j)) (pF l)) / THJ
      simp only [GJ, PJ_def, PB_eq]; congr 3; rw [pF.eq_1 l, lin_r]; refine scg fun i hi => ?_
      --> i : ℕ;  hi : i < pn l  ⊢ fc l i * G1 j (po l + i) = fc l i * (GB (pF j)) (sgl (po l + i))
      have := F.rowo j hj l (by omega); simp only [G1]; rw [if_pos (by omega), pF, lin_l]; congr 1; refine scg fun k _ => ?_
      --> this : po l + pn l ≤ po j + pn j;  k : ℕ;  x✝ : k < pn j
      --> ⊢ fc j k * G0 (max (po j + k) (po l + i)) (min (po j + k) (po l + i)) = fc j k * (GB (sgl (po j + k))) (sgl (po l + i))
      rw [G0, if_pos min_le_max, GB_sgl]; rcases le_total (po j + k) (po l + i) with h | h
      --> h : po j + k ≤ po l + i
      --> ⊢ fc j k * gam (max (po j + k) (po l + i)) (min (po j + k) (po l + i)) = fc j k * gam (po j + k) (po l + i)
      · rw [max_eq_right h, min_eq_left h, gam_comm F]
      --> h : po l + i ≤ po j + k
      --> ⊢ fc j k * gam (max (po j + k) (po l + i)) (min (po j + k) (po l + i)) = fc j k * gam (po j + k) (po l + i)
      · rw [max_eq_left h, min_eq_right h]) z
  --> e : qf NT (fun i j => if j ≤ i then wg i j * ((if i = j then 1 else 0) - GJ i j / THJ) else 0) z = qf NT (fun j l => (if j = l then 1 else 0) - ((GB (pF j)) (pF l) - (1 - DEL) * (PJ (pF j)) (pF l)) / THJ) z
  rw [qf_sub, qf_diag, qf_div, qf_sub, qf_mul, ← lin_q, ← lin_q] at e
  --> e : … = ∑ i ∈ range NT, 1 * z i ^ 2 - ((GB (lin NT z pF)) (lin NT z pF) - (1 - DEL) * (PJ (lin NT z pF)) (lin NT z pF)) / THJ
  have h := (F.main fun i => if i < M then y i else z (i - M)).trans_eq (c := qf M YY y + (∑ j ∈ range NT, 2 * z j * (if j < NF then dot M y (EM · j) else 0) +
      qf NT GZ z)) (by
    --> ⊢ (∑ i ∈ range (M + NT), ∑ j ∈ range (M + NT), (if i < M then y i else z (i - M)) * (fun i j => if i < M then if j < M then YY i j else 0 else if j < M then if i - M < NF then 2 * EM j (i - M) else 0 else GZ (i - M) (j - M)) i j * if j < M then y j else z (j - M)) = qf M YY y + ((∑ j ∈ range NT, 2 * z j * …) + qf NT GZ z)
    have n : ∀ j, ¬M + j < M := by omega
    rw [sum_range_add]; congr 1
    --> ⊢ (∑ x ∈ range M, ∑ j ∈ range (M + NT), (if x < M then y x else z (x - M)) * … x j * if j < M then y j else z (j - M)) = qf M YY y
    · refine scg fun i hi => ?_; simp only [sum_range_add, hi, n, if_true, if_false, mul_zero, zero_mul, sum_const_zero, add_zero]
      --> i : ℕ;  hi : i < M
      --> ⊢ (∑ x ∈ range M, (y i * if x < M then YY i x else 0) * if x < M then y x else z (x - M)) = ∑ j ∈ range M, y i * YY i j * y j
      exact scg fun j hj => by simp only [hj, if_true]
    --> ⊢ (∑ x ∈ range NT, ∑ j ∈ range (M + NT), (if M + x < M then y (M + x) else z (M + x - M)) * … (M + x) j * if j < M then y j else z (j - M)) = … + qf NT GZ z
    · rw [qf, ← sum_add_distrib]; refine scg fun j _ => ?_
      --> j : ℕ;  x✝ : j < NT
      --> ⊢ (∑ j_1 ∈ range (M + NT), (if M + j < M then y (M + j) else z (M + j - M)) * … (M + j) j_1 * if j_1 < M then y j_1 else z (j_1 - M)) = (2 * z j * …) + ∑ j_1 ∈ range NT, z j * GZ j j_1 * z j_1
      simp only [sum_range_add, n, if_false, Nat.add_sub_cancel_left]; congr 1; split_ifs
      --> h✝ : j < NF
      --> ⊢ (∑ x ∈ range M, (z j * if x < M then 2 * EM x j else GZ j (x - M)) * if x < M then y x else z (x - M)) = 2 * z j * dot M y fun x => EM x j
      · rw [dot, mul_sum]; /-> ⊢ … = ∑ i ∈ range M, 2 * z j * (y i * EM i j) -/ exact scg fun i hi => by simp only [hi, if_true]; /-> i : ℕ;  hi : i < M  ⊢ z j * (2 * EM i j) * y i = 2 * z j * (y i * EM i j) -/ ring
      --> h✝ : ¬j < NF
      --> ⊢ (∑ x ∈ range M, (z j * if x < M then 0 else GZ j (x - M)) * if x < M then y x else z (x - M)) = 2 * z j * 0
      · rw [mul_zero]; /-> ⊢ (∑ x ∈ range M, (z j * if x < M then 0 else GZ j (x - M)) * if x < M then y x else z (x - M)) = 0 -/ exact sum_eq_zero fun i hi => by simp [mem_range.1 hi])
  --> h : 0 ≤ qf M YY y + ((∑ j ∈ range NT, 2 * z j * if j < NF then dot M y fun x => EM x j else 0) + qf NT GZ z)
  have d0 := div_nonneg (sub_nonneg.2 F.fixp.1) F.share.2.2.1.le; have := EPS_pos
  --> d0 : 0 ≤ (1 - DEL) / THJ;  this : 0 < EPS
  have k := qf_err (n := NT) (A := fun j l => if l ≤ j then wg j l * ((if j = l then 1 else 0) - GK j l / THJ) else 0)
    (B := fun j l => if l ≤ j then wg j l * ((if j = l then 1 else 0) - GJ j l / THJ) else 0) (e := 2 * ((1 - DEL) / THJ) * (M * EPS)) pb (by positivity) (fun j a l b => by
      --> j : ℕ;  a : j < NT;  l : ℕ;  b : l < NT
      --> ⊢ |(if l ≤ j then wg j l * ((if j = l then 1 else 0) - GK j l / THJ) else 0) - if l ≤ j then wg j l * ((if j = l then 1 else 0) - GJ j l / THJ) else 0| ≤ pb j * pb l * (2 * ((1 - DEL) / THJ) * (↑M * EPS))
      obtain ⟨a0, a1⟩ := F.fixp.2 j a; obtain ⟨b0, b1⟩ := F.fixp.2 l b
      --> a0 : 0 < pb j;  a1 : ∀ m < M, PN j m ≤ 1125899906842624;  b0 : 0 < pb l
      --> b1 : ∀ m < M, PN l m ≤ 1125899906842624
      by_cases h : l ≤ j; swap; rw [if_neg h, if_neg h, sub_self, abs_zero]; /-> h : ¬l ≤ j  ⊢ 0 ≤ pb j * pb l * (2 * ((1 - DEL) / THJ) * (↑M * EPS)) -/ positivity
      --> h : l ≤ j
      have w : |wg j l * ((1 - DEL) / THJ)| ≤ 2 * ((1 - DEL) / THJ) := by rw [abs_mul, abs_of_nonneg d0]; gcongr; unfold wg; /-> ⊢ |if j = l then 1 else 2| ≤ 2 -/ split_ifs <;> norm_num
      refine le_of_eq_of_le ?_ ((mul_le_mul w (fs_ok (x := PB j) (y := PB l) a0 b0 (fun _ _ => ⟨_, PN.eq_1 _ _⟩) (fun _ _ => ⟨_, PN.eq_1 _ _⟩) a1 b1) (abs_nonneg _) (by positivity)).trans_eq (by ring))
      --> ⊢ … = |wg j l * ((1 - DEL) / THJ)| * |∑ i ∈ range M, PB j i * PB l i - pb j * pb l * fs M (∑ i ∈ range M, sm (PN j i) (PN l i))|
      rw [← abs_mul, abs_sub_comm, if_pos h, if_pos h]; simp only [GK, GJ]; congr 1; ring) z
  --> k : qf NT (fun j l => if l ≤ j then wg j l * ((if j = l then 1 else 0) - GK j l / THJ) else 0) z ≤ qf NT (fun i j => (if j ≤ i then wg i j * ((if i = j then 1 else 0) - GJ i j / THJ) else 0) + if i = j then 2 * ((1 - DEL) / THJ) * (↑M * EPS) * ↑NT * pb i ^ 2 else 0) z
  unfold GZ at h; rw [qf_sub] at h; rw [qf_add] at k
  --> h : 0 ≤ qf M YY y + (… + (qf NT (fun j l => if l ≤ j then wg j l * ((if j = l then 1 else 0) - GK j l / THJ) else 0) z - qf NT (fun j l => if j = l then 2 * ((1 - DEL) / THJ) * (↑M * EPS) * ↑NT * pb j ^ 2 else 0) z))
  --> k : … ≤ qf NT (fun i j => if j ≤ i then … else 0) z + qf NT (fun i j => …) z
  simp only [one_mul] at e; rw [sum_add_distrib]; /-> e : … = ∑ x ∈ range NT, z x ^ 2 - …  ⊢ … ≤ qf M YY y + ((∑ x ∈ range NT, 2 * z x * if x < NF then dot M y fun x_1 => EM x_1 x else 0) + ∑ x ∈ range NT, z x ^ 2) -/ linarith
lemma onebody (F : Fx) (f : Sm) : 0 ≤ (1 - HS) * fa LA f f + ip (WL f) f - ip (mu TS f) f + ∑ c ∈ range (NC + 5 + 1), NLb c f := by
  have t1 : NLb (NC + 5 + 1) f - ∑ t ∈ range 105, tz t * var (TO + t) f f = -ip (mu TS f) f := by
    rw [NLb, lin, scg (n := nq _) (g := fun _ => 0) fun q a => by rw [rF, (F.off.2 _ (by omega)).2 q a, if_neg (by omega), smul_zero],
      qf_cg (B := fun q r => if q = r then tz q / ew (TO + q) / fc0 (off (NC + 5 + 1) + q) 0 ^ 2 else 0) fun q _ r _ => by rw [mx, if_neg (by omega), if_neg (by omega)]; /-> q : ℕ;  x✝¹ : q < nq (NC + 5 + 1);  r : ℕ;  x✝ : r < nq (NC + 5 + 1)  ⊢ (if q ≠ r then 0 else if NC + 5 + 1 = NC + 5 then -nf q else tz q / ew (TO + q) / fc0 (off (NC + 5 + 1) + q) 0 ^ 2) = if q = r then tz q / ew (TO + q) / fc0 (off (NC + 5 + 1) + q) 0 ^ 2 else 0 -/ simp,
      qf_diag, F.rowt.1, TS, mu_lin, sum_const_zero, map_zero, map_zero, LinearMap.zero_apply, mul_zero, sub_sub, zero_sub, ← sum_add_distrib]
    --> ⊢ -∑ x ∈ range 105, (tz x / ew (TO + x) / fc0 (off (NC + 5 + 1) + x) 0 ^ 2 * ss (NC + 5 + 1) f x ^ 2 + tz x * ((var (TO + x)) f) f) = -∑ i ∈ range 105, tz i * (ip ((mu (G (TO + i))) f)) f
    congr 1; refine scg fun q a => ?_; obtain ⟨b, c, d⟩ := F.rowt.2 q a
    --> q : ℕ;  a : q < 105;  b : po (off (NC + 5 + 1) + q) = TO + q;  c : pn (off (NC + 5 + 1) + q) = 1
    --> d : 0 < fc0 (off (NC + 5 + 1) + q) 0
    --> ⊢ tz q / ew (TO + q) / fc0 (off (NC + 5 + 1) + q) 0 ^ 2 * ss (NC + 5 + 1) f q ^ 2 + tz q * ((var (TO + q)) f) f = tz q * (ip ((mu (G (TO + q))) f)) f
    have e : fc (off (NC + 5 + 1) + q) 0 = fc0 (off (NC + 5 + 1) + q) 0 := if_pos (by rw [(F.off.2 _ (by omega)).2 q (F.rowt.1 ▸ a)]; /-> ⊢ NC + 5 + 1 < NC ∨ 5 ≤ NC + 5 + 1 - NC -/ omega)
    simp only [ss, pF, ev_lin, lin_l, b, c, sum_range_one, e, add_zero, var_def]; have := ew_pos (TO + q); field_simp; /-> this : 0 < ew (TO + q)  ⊢ tz q * ((ip (G (TO + q))) f ^ 2 + (ew (TO + q) * (ip ((mu (G (TO + q))) f)) f - (ip (G (TO + q))) f ^ 2)) = tz q * ew (TO + q) * (ip ((mu (G (TO + q))) f)) f -/ ring
  obtain ⟨y, g, hg, rfl⟩ := decomp f; obtain ⟨k0, v0, j0, sr⟩ := F.share
  --> y : ℕ → ℝ;  g : Sm;  hg : Perp g
  --> t1 : NLb (NC + 5 + 1) (lin M y ee + g) - ∑ t ∈ range 105, tz t * ((var (TO + t)) (lin M y ee + g)) (lin M y ee + g) = -(ip ((mu TS) (lin M y ee + g))) (lin M y ee + g)
  --> k0 : 0 < K2;  v0 : 0 < THV;  j0 : 0 < THJ
  --> sr : HS + THP + THV + THJ + ∑ c ∈ range (NC + 5 + 1 + 1), sh c ≤ 1
  --> ⊢ 0 ≤ (1 - HS) * ((fa LA) (lin M y ee + g)) (lin M y ee + g) + (ip (WL (lin M y ee + g))) (lin M y ee + g) - (ip ((mu TS) (lin M y ee + g))) (lin M y ee + g) + ∑ c ∈ range (NC + 5 + 1), NLb c (lin M y ee + g)
  have h1 := sle fun c hc => block F hc y hg
  --> h1 : ∑ i ∈ range (NC + 5 + 1 + 1), ∑ q ∈ range (nq i), Ph y g (off i + q) ≤ ∑ i ∈ range (NC + 5 + 1 + 1), (NLb i (lin M y ee + g) + sh i * ((fa LA) g) g)
  rw [← offs off nq _ F.off.1 _ fun c h => (F.off.2 c h).1, ← NF, sum_add_distrib, ← sum_mul, sum_range_succ (fun c => NLb c _)] at h1
  --> h1 : ∑ j ∈ range NF, Ph y g j ≤ ∑ x ∈ range (NC + 6), NLb x (lin M y ee + g) + NLb (NC + 6) (lin M y ee + g) + (∑ i ∈ range (NC + 5 + 1 + 1), sh i) * ((fa LA) g) g
  obtain ⟨z, hz⟩ : ∃ z : ℕ → ℝ, ∀ j, z j = ip (ev (pF j)) g - if j < NF then dot M y (EM · j) else 0 := ⟨_, fun _ => rfl⟩
  have h2 := main_ok F y z; have h3 := resid F hg j0 (lin NT z pF); have h4 := resid F hg v0 (lin M y zF)
  --> h2 : ((GB (lin NT z pF)) (lin NT z pF) - (1 - DEL) * (PJ (lin NT z pF)) (lin NT z pF)) / THJ ≤ qf M YY y + ∑ j ∈ range NT, ((2 * z j * if j < NF then dot M y fun x => EM x j else 0) + z j ^ 2)
  --> h3 : 2 * |(ip (ev (lin NT z pF))) g| ≤ THJ * ((fa LA) g) g + ((GB (lin NT z pF)) (lin NT z pF) - (1 - DEL) * (PJ (lin NT z pF)) (lin NT z pF)) / THJ
  --> h4 : 2 * |(ip (ev (lin M y zF))) g| ≤ THV * ((fa LA) g) g + ((GB (lin M y zF)) (lin M y zF) - (1 - DEL) * (PJ (lin M y zF)) (lin M y zF)) / THV
  have h5 : ∑ j ∈ range NT, (2 * z j * (if j < NF then dot M y (EM · j) else 0) + z j ^ 2) + ∑ j ∈ range NT, z j ^ 2 = 2 * ip (ev (lin NT z pF)) g := by
    rw [lin_m, lin_l, mul_sum, ← sum_add_distrib]; /-> ⊢ ∑ x ∈ range NT, ((2 * z x * if x < NF then dot M y fun x_1 => EM x_1 x else 0) + z x ^ 2 + z x ^ 2) = ∑ i ∈ range NT, 2 * (z i * (ip (ev (pF i))) g) -/ exact scg fun j _ => by rw [hz]; /-> j : ℕ;  x✝ : j < NT  ⊢ (2 * ((ip (ev (pF j))) g - if j < NF then dot M y fun x => EM x j else 0) * if j < NF then dot M y fun x => EM x j else 0) + ((ip (ev (pF j))) g - if j < NF then dot M y fun x => EM x j else 0) ^ 2 + ((ip (ev (pF j))) g - if j < NF then dot M y fun x => EM x j else 0) ^ 2 = 2 * (((ip (ev (pF j))) g - if j < NF then dot M y fun x => EM x j else 0) * (ip (ev (pF j))) g) -/ ring
  have h6 : ∑ j ∈ range NF, (ip (ev (pF j)) g - dot M y (EM · j))^2 + ∑ j ∈ range NJ, jc j / ew (JO + j) * ip (G (JO + j)) g ^ 2 ≤ ∑ j ∈ range NT, z j ^ 2 := by
    rw [NT, sum_range_add]; refine add_le_add (sle fun j h => by rw [hz, if_pos h]) (sle fun q h => ?_)
    --> q : ℕ;  h : q < NJ  ⊢ jc q / ew (JO + q) * (ip (G (JO + q))) g ^ 2 ≤ z (NF + q) ^ 2
    obtain ⟨a, b, c, d⟩ := F.rowj q h; have e : fc (NF + q) 0 = fc0 (NF + q) 0 := if_pos (by omega)
    --> a : blk (NF + q) = NC + 7;  b : po (NF + q) = JO + q;  c : pn (NF + q) = 1
    --> d : jc q / ew (JO + q) ≤ fc0 (NF + q) 0 ^ 2
    rw [hz, if_neg (by omega)]; simp only [pF, ev_lin, lin_l, b, c, sum_range_one, e, add_zero, sub_zero, mul_pow]; /-> ⊢ jc q / ew (JO + q) * (ip (G (JO + q))) g ^ 2 ≤ fc0 (NF + q) 0 ^ 2 * (ip (G (JO + q))) g ^ 2 -/ gcongr
  simp only [Ph, sum_sub_distrib] at h1; rw [YY_eq F, HB_def] at h2
  --> h1 : ∑ x ∈ range NF, (((dot M y fun x_1 => E2 x_1 x) * dot M y fun x_1 => E1 x_1 x) + (dot M y fun x_1 => EM x_1 x) * dot M y fun x_1 => EM x_1 x) - ∑ x ∈ range NF, ((ip (ev (pF x))) g - dot M y fun x_1 => EM x_1 x) ^ 2 ≤ …
  have o := hg y
  --> o : ((fa LA) (lin M y ee)) g = 0
  generalize lin M y ee = u at *
  --> u : Sm
  --> t1 : NLb (NC + 5 + 1) (u + g) - ∑ t ∈ range 105, tz t * ((var (TO + t)) (u + g)) (u + g) = -(ip ((mu TS) (u + g))) (u + g)
  --> h1 : … ≤ ∑ x ∈ range (NC + 6), NLb x (u + g) + NLb (NC + 6) (u + g) + …;  o : ((fa LA) u) g = 0
  --> ⊢ 0 ≤ (1 - HS) * ((fa LA) (u + g)) (u + g) + (ip (WL (u + g))) (u + g) - (ip ((mu TS) (u + g))) (u + g) + ∑ c ∈ range (NC + 5 + 1), NLb c (u + g)
  have h7 := cover F g
  --> h7 : 9 / 8 * ∑ t ∈ range 105, tz t * ((var (TO + t)) g) g + K2 * (ip g) g ≤ (ip ((mu VS) g)) g + KA * (ip g) g + THP * ((fa LA) g) g + ∑ j ∈ range NJ, jc j / ew (JO + j) * (ip (G (JO + j))) g ^ 2
  have h8 : ∑ t ∈ range 105, tz t * var (TO + t) (u + g) (u + g) ≤ 9 * ∑ t ∈ range 105, tz t * var (TO + t) u u + 9 / 8 * ∑ t ∈ range 105, tz t * var (TO + t) g g := by
    simp only [mul_sum, ← sum_add_distrib]; refine sle fun t h => ?_
    --> t : ℕ;  h : t < 105  ⊢ … ≤ 9 * (tz t * ((var (TO + t)) u) u) + 9 / 8 * (tz t * ((var (TO + t)) g) g)
    have := mul_nonneg (F.tz.1 t h) (var_nn (TO + t) ((8:ℝ) • u - g))
    --> this : 0 ≤ tz t * ((var (TO + t)) (8 • u - g)) (8 • u - g)
    simp only [map_smul, LinearMap.smul_apply, smul_eq_mul, map_add, map_sub, LinearMap.add_apply, LinearMap.sub_apply] at this ⊢; /-> this : 0 ≤ tz t * (8 * (8 * ((var (TO + t)) u) u - ((var (TO + t)) g) u) - (8 * ((var (TO + t)) u) g - ((var (TO + t)) g) g))  ⊢ tz t * (((var (TO + t)) u) u + ((var (TO + t)) g) u + (((var (TO + t)) u) g + ((var (TO + t)) g) g)) ≤ … -/ linarith only [this]
  have h9 : ∀ a b : Sm, 0 ≤ ip a a / K2 - (2 * ip b a - ip b b) / K2 + 2 * ip a g - 2 * ip b g + K2 * ip g g := fun a b => by
    --> a b : Sm
    --> ⊢ 0 ≤ (ip a) a / K2 - (2 * (ip b) a - (ip b) b) / K2 + 2 * (ip a) g - 2 * (ip b) g + K2 * (ip g) g
    refine (div_nonneg (ip_nn (a - b + K2 • g)) k0.le).trans_eq ?_
    --> ⊢ (ip (a - b + K2 • g)) (a - b + K2 • g) / K2 = …
    simp [ip_comm a b, ip_comm g a, ip_comm g b]; field_simp; /-> ⊢ (ip a) a - (ip b) a + K2 * (ip a) g - ((ip b) a - (ip b) b + K2 * (ip b) g) + K2 * ((ip a) g - (ip b) g + K2 * (ip g) g) = (ip a) a - ((ip b) a * 2 - (ip b) b) + K2 * (ip a) g * 2 - K2 * (ip b) g * 2 + K2 ^ 2 * (ip g) g -/ ring
  have e1 : fa LA (u + g) (u + g) = fa LA u u + fa LA g g := by simp [fa_comm LA g u, o]
  have e2 : ip (WL (u + g)) (u + g) = ip (WL u) u + 2 * ip (WL u) g + ip (mu VS g) g + KA * ip g g := by
    simp only [map_add, LinearMap.add_apply, WL_sym g u]; simp [WL_def g]; /-> ⊢ (ip (WL u)) u + (ip (WL u)) g + ((ip (WL u)) g + ((ip ((mu VS) g)) g + KA * (ip g) g)) = … -/ ring
  rw [e1, e2]
  --> ⊢ 0 ≤ (1 - HS) * (((fa LA) u) u + ((fa LA) g) g) + ((ip (WL u)) u + 2 * (ip (WL u)) g + (ip ((mu VS) g)) g + KA * (ip g) g) - (ip ((mu TS) (u + g))) (u + g) + …
  linarith [h9 (WL u) (ev (lin M y zF)), le_abs_self (ip (ev (lin NT z pF)) g), neg_abs_le (ip (ev (lin M y zF)) g), mul_le_mul_of_nonneg_right sr (fa_nn LA g)]
end

/-! ## The lower bound -/
section
open Numerics
def vv (k p : ℕ) : Sm := lin (nq (kb k)) (tw k · p) fun q => ev (pF (off (kb k) + q))
def vo (k l : ℕ) := vv k (l * 2)
def vx (k l : ℕ) := vv k (l * 2 + 1)
def kgain (k : ℕ) (f : Sm) : ℝ := ∑ l ∈ range RK, (ip ((G (SO + k)).mul (vx k l)) f * ip (vo k l) f - ip ((G (SO + k)).mul (vo k l)) f * ip (vx k l) f)
def kpen (k : ℕ) (f : Sm) : ℝ := sq2 (go (vo k) (vx k) RK f) + ∑ l ∈ range RK, (kz k l * ∏ j ∈ range RK, if l < j then 1 + 2 * kz k j else 1) *
  (sq2 (ky k l • ip (vx k l) f • vo k l - go (vo k) (vx k) l f) + sq2 (kx k l • (ip (vo k l) f • vx k l - ip (vx k l) f • vo k l) - go (vo k) (vx k) l f))
lemma kw_pos (F : Fx) {k} (h : k < NK) : 0 < kw k :=
  let ⟨a, b, _⟩ := F.ksite k h; half_pos ((F.sth _ a).2 _ (b 0 (by omega)) _ (b 1 (by omega)) _ (b 2 (by omega)))
lemma kz_ok (F : Fx) {k} (h : k < NK) (l) (hl : l < RK) : 0 ≤ kz k l ∧ kz k l * kx k l * ky k l = 1 ∧ kz k l * ky k l = 2 + 2 * kz k l * kx k l := by
  obtain ⟨a, b⟩ := F.kx k h l hl; have c := sub_pos.2 b; unfold kz ky
  --> a : 0 < kx k l;  b : 2 * kx k l < 1;  c : 0 < 1 - 2 * kx k l
  --> ⊢ 0 ≤ (1 - 2 * kx k l) / (2 * kx k l ^ 2) ∧ (1 - 2 * kx k l) / (2 * kx k l ^ 2) * kx k l * (2 * kx k l / (1 - 2 * kx k l)) = 1 ∧ (1 - 2 * kx k l) / (2 * kx k l ^ 2) * (2 * kx k l / (1 - 2 * kx k l)) = 2 + 2 * ((1 - 2 * kx k l) / (2 * kx k l ^ 2)) * kx k l
  refine ⟨by positivity, ?_⟩; generalize e : 1 - 2 * kx k l = d at *; constructor <;> field_simp; /-> d : ℝ;  e : 1 - 2 * kx k l = d;  c : 0 < d  ⊢ 1 = 2 * kx k l + d -/ linarith
lemma pF_cl (F : Fx) {c q} (hc : c < NC) (hq : q < nq c) : ev (pF (off c + q)) = lin (cpn c) (fc (off c + q)) fun p => G (cpo c + p) := by
  simp only [pF, ev_lin, F.rowc c hc q hq]
lemma lin_lin {V} [AddCommGroup V] [Module ℝ V] (n m) (a : ℕ → ℝ) (b : ℕ → ℕ → ℝ) (f : ℕ → V) :
    lin n a (fun i => lin m (b i) f) = lin m (fun j => dot n a (b · j)) f := by simp only [lin, dot, smul_sum, sum_smul, mul_smul]; /-> ⊢ ∑ i ∈ range n, ∑ x ∈ range m, a i • b i x • f x = ∑ x ∈ range m, ∑ x_1 ∈ range n, a x_1 • b x_1 x • f x -/ exact sum_comm
lemma vv_ip {c k} (h : kb k = c) (p f) : ip (vv k p) f = dot (nq c) (ss c f) (tw k · p) := by simp only [vv, h, lin_l, dot, ss, mul_comm]
lemma kpen_le (F : Fx) {c k} (hc : c < NC) (hk : k < NK) (h : kb k = c) (f) :
    kw k * kpen k f ≤ qf (nq c) (fun q r => ∑ p ∈ range (RK * 2), tw k q (pt p) * kU r k p) (ss c f) := by
  obtain ⟨Gr, hG⟩ : ∃ Gr : ℕ → ℕ → ℝ, ∀ p w, ∑ q ∈ range (nq c), sd (off c + q) * (tw k q p * tw k q w) = Gr p w := ⟨_, fun _ _ => rfl⟩
  have B : ∀ a s : ℕ → ℝ, sq2 (lin (RK * 2) (fun p => a p * s p) (vv k)) ≤ qf (RK * 2) (fun p w => a p * a w * Gr p w) s := fun a s => by
    --> a s : ℕ → ℝ
    --> ⊢ sq2 (lin (RK * 2) (fun p => a p * s p) (vv k)) ≤ qf (RK * 2) (fun p w => a p * a w * Gr p w) s
    have := qf_psd (F.sd c hc) fun q => dot (RK * 2) (fun p => a p * s p) (tw k q)
    --> this : 0 ≤ qf (nq c) (fun q r => if r ≤ q then wg q r * ((if q = r then sd (off c + q) else 0) - ∑ p ∈ range (cpn c), fc (off c + r) p * S1 (off c + q) p) else 0) fun q => dot (RK * 2) (fun p => a p * s p) (tw k q)
    rw [qf_tri (B := fun q r => (if q = r then sd (off c + q) else 0) - ip (ev (pF (off c + q))) (ev (pF (off c + r)))) (fun q r => by rw [ip_comm]; /-> q r : ℕ  ⊢ (if q = r then sd (off c + q) else 0) - (ip (ev (pF (off c + r)))) (ev (pF (off c + q))) = (if r = q then sd (off c + r) else 0) - (ip (ev (pF (off c + r)))) (ev (pF (off c + q))) -/ grind)
      (fun q hq r hr => by
        --> q : ℕ;  hq : q < nq c;  r : ℕ;  hr : r ≤ q
        --> ⊢ (if q = r then sd (off c + q) else 0) - ∑ p ∈ range (cpn c), fc (off c + r) p * S1 (off c + q) p = (if q = r then sd (off c + q) else 0) - (ip (ev (pF (off c + q)))) (ev (pF (off c + r)))
        congr 1; rw [pF_cl F hc (hr.trans_lt hq), lin_r]; refine scg fun p hp => ?_
        --> p : ℕ;  hp : p < cpn c
        --> ⊢ fc (off c + r) p * S1 (off c + q) p = fc (off c + r) p * (ip (ev (pF (off c + q)))) (G (cpo c + p))
        simp only [S1, (F.off.2 c (by omega)).2 q hq, if_pos hp, pF_cl F hc hq, lin_l, ov_eq, S0]), qf_sub, qf_diag, ← lin_q, sub_nonneg] at this
    --> this : (ip (lin (nq c) (fun q => …) fun q => ev (pF (off c + q)))) (lin (nq c) (fun q => dot (RK * 2) (fun p => a p * s p) (tw k q)) fun r => ev (pF (off c + r))) ≤ ∑ i ∈ range (nq c), sd (off c + i) * dot (RK * 2) (fun p => a p * s p) (tw k i) ^ 2
    unfold vv; rw [h, lin_lin]; refine this.trans_eq ?_
    --> ⊢ ∑ i ∈ range (nq c), sd (off c + i) * dot (RK * 2) (fun p => a p * s p) (tw k i) ^ 2 = …
    simp only [sq, ← qf_one, ← qf_mul, ← qf_sum, hG]; /-> ⊢ (qf (RK * 2) (fun i j => Gr i j) fun p => a p * s p) = qf (RK * 2) (fun p w => a p * a w * Gr p w) s -/ exact scg fun _ _ => scg fun _ _ => by ring
  have A : ∀ L ≤ RK, ∀ a b, lin (RK * 2) (fun p => kf L a b p * ip (vv k (pt p)) f) (vv k) =
      (if L < RK then a • ip (vx k L) f • vo k L + b • ip (vo k L) f • vx k L else 0) - go (vo k) (vx k) L f := fun L hL a b => by
    --> L : ℕ;  hL : L ≤ RK;  a b : ℝ
    --> ⊢ lin (RK * 2) (fun p => kf L a b p * (ip (vv k (pt p))) f) (vv k) = (if L < RK then a • (ip (vx k L)) f • vo k L + b • (ip (vo k L)) f • vx k L else 0) - go (vo k) (vx k) L f
    rw [go, show range L = (range RK).filter (· < L) by ext; simp; omega, sum_filter]
    --> ⊢ … = … - ∑ a ∈ range RK, if a < L then (ip (vx k a)) f • vo k a - (ip (vo k a)) f • vx k a else 0
    have := sum_ite_eq' (range RK) L fun L => a • ip (vx k L) f • vo k L + b • ip (vo k L) f • vx k L; simp only [mem_range] at this
    --> this : (∑ x ∈ range RK, if x = L then a • (ip (vx k x)) f • vo k x + b • (ip (vo k x)) f • vx k x else 0) = if L < RK then a • (ip (vx k L)) f • vo k L + b • (ip (vo k L)) f • vx k L else 0
    rw [← this, ← sum_sub_distrib, lin, flat]; refine scg fun l _ => ?_
    --> l : ℕ;  x✝ : l < RK
    --> ⊢ ∑ j ∈ range 2, (kf L a b (l * 2 + j) * (ip (vv k (pt (l * 2 + j)))) f) • vv k (l * 2 + j) = (if l = L then a • (ip (vx k l)) f • vo k l + b • (ip (vo k l)) f • vx k l else 0) - if l < L then (ip (vx k l)) f • vo k l - (ip (vo k l)) f • vx k l else 0
    rw [sum_range_succ, sum_range_one]; simp only [kf, pt, dvm two_pos, dvm one_lt_two]
    --> ⊢ ((if l < L then if True then -1 else 1 else if l = L then if True then a else b else 0) * (ip (vv k (l * 2 + (1 - 0)))) f) • vv k (l * 2 + 0) + ((if l < L then if 1 = 0 then -1 else 1 else if l = L then if 1 = 0 then a else b else 0) * (ip (vv k (l * 2 + (1 - 1)))) f) • vv k (l * 2 + 1) = …
    simp only [if_true, one_ne_zero, if_false, add_zero, Nat.sub_zero, Nat.sub_self, vo, vx]; /-> ⊢ ((if l < L then -1 else if l = L then a else 0) * (ip (vv k (l * 2 + 1))) f) • vv k (l * 2) + ((if l < L then 1 else if l = L then b else 0) * (ip (vv k (l * 2))) f) • vv k (l * 2 + 1) = (if l = L then a • (ip (vv k (l * 2 + 1))) f • vv k (l * 2) + b • (ip (vv k (l * 2))) f • vv k (l * 2 + 1) else 0) - if l < L then (ip (vv k (l * 2 + 1))) f • vv k (l * 2) - (ip (vv k (l * 2))) f • vv k (l * 2 + 1) else 0 -/ split_ifs <;> first | omega | module
  have e : qf (nq c) (fun q r => ∑ p ∈ range (RK * 2), tw k q (pt p) * kU r k p) (ss c f) = qf (RK * 2) (kC k) fun p => ip (vv k (pt p)) f := by
    rw [qf_sum]; refine scg fun p _ => ?_; simp only [kU, mul_sum]; rw [qf_sum]; refine scg fun w _ => ?_
    --> p : ℕ;  x✝¹ : p < RK * 2;  w : ℕ;  x✝ : w < RK * 2
    --> ⊢ qf (nq c) (fun q r => tw k q (pt p) * (kC k p w * tw k r (pt w))) (ss c f) = (ip (vv k (pt p))) f * kC k p w * (ip (vv k (pt w))) f
    simp only [mul_left_comm _ (kC _ _ _)]; rw [qf_mul, qf_one, vv_ip h, vv_ip h]; /-> ⊢ kC k p w * ((dot (nq c) (ss c f) fun q => tw k q (pt p)) * dot (nq c) (ss c f) fun r => tw k r (pt w)) = (dot (nq c) (ss c f) fun x => tw k x (pt p)) * kC k p w * dot (nq c) (ss c f) fun x => tw k x (pt w) -/ ring
  rw [e]; unfold kC; simp only [h, hG, mul_assoc (kw k)]; rw [qf_mul]; refine mul_le_mul_of_nonneg_left ?_ (kw_pos F hk).le
  --> ⊢ kpen k f ≤ qf (RK * 2) (fun p w => (kf RK 0 0 p * kf RK 0 0 w + ∑ l ∈ range RK, (kz k l * ∏ j ∈ range RK, if l < j then 1 + 2 * kz k j else 1) * (kf l (ky k l) 0 p * kf l (ky k l) 0 w + kf l (-kx k l) (kx k l) p * kf l (-kx k l) (kx k l) w)) * Gr p w) fun p => (ip (vv k (pt p))) f
  simp only [add_mul, sum_mul, mul_assoc (kz k _ * ∏ _ ∈ _, _)]; rw [qf_add, qf_sum]; refine add_le_add (le_of_eq_of_le ?_ (B _ _)) (sle fun l hl => ?_)
  --> ⊢ sq2 (go (vo k) (vx k) RK f) = sq2 (lin (RK * 2) (fun p => kf RK 0 0 p * (ip (vv k (pt p))) f) (vv k))
  · rw [A _ le_rfl]; /-> ⊢ sq2 (go (vo k) (vx k) RK f) = sq2 ((if RK < RK then 0 • (ip (vx k RK)) f • vo k RK + 0 • (ip (vo k RK)) f • vx k RK else 0) - go (vo k) (vx k) RK f) -/ simp [sq2]
  --> l : ℕ;  hl : l < RK
  --> ⊢ … * (sq2 (ky k l • (ip (vx k l)) f • vo k l - go (vo k) (vx k) l f) + sq2 (kx k l • ((ip (vo k l)) f • vx k l - (ip (vx k l)) f • vo k l) - go (vo k) (vx k) l f)) ≤ qf (RK * 2) (fun p w => (kz k l * ∏ j ∈ range RK, if l < j then 1 + 2 * kz k j else 1) * (… * Gr p w + … * Gr p w)) fun p => (ip (vv k (pt p))) f
  rw [qf_mul, qf_add]; refine mul_le_mul_of_nonneg_left (add_le_add (le_of_eq_of_le ?_ (B _ _)) (le_of_eq_of_le ?_ (B _ _)))
    (mul_nonneg (kz_ok F hk l hl).1 (prod_nonneg fun j hj => by have := (kz_ok F hk j (mem_range.1 hj)).1; /-> j : ℕ;  hj : j ∈ range RK;  this : 0 ≤ kz k j  ⊢ 0 ≤ if l < j then 1 + 2 * kz k j else 1 -/ split_ifs <;> positivity))
  --> ⊢ … = sq2 (lin (RK * 2) (fun p => kf l (ky k l) 0 p * (ip (vv k (pt p))) f) (vv k))
  all_goals rw [A l hl.le, if_pos hl]; congr 1; module
def TX (k p q : ℕ) : ℝ := ∑ w ∈ range (RK * 2), (if w % 2 = 0 then tE k p (w + 1) else -tE k p (w - 1)) * tw k q w
def RX (c q t : ℕ) : ℝ := ∑ p ∈ range (cpn c), if inv c t p < nk c then TX (ko c + inv c t p) p q else 0
lemma kgain_eq (F : Fx) {c} (hc : c < NC) (f) : ∑ k ∈ range (nk c), kw (ko c + k) * kgain (ko c + k) f =
    ∑ q ∈ range (nq c), ss c f q * ∑ t ∈ range (nt c), RX c q t * ip (G (tx c t)) f := by
  obtain ⟨-, le, kk, -⟩ := F.ko.2.2 c hc
  --> le : cpn c ≤ nt c;  kk : ∀ k < nk c, kb (ko c + k) = c
  have hT : ∀ k p q, ∑ l ∈ range RK, (tE k p (l * 2 + 1) * tw k q (l * 2) - tE k p (l * 2) * tw k q (l * 2 + 1)) = TX k p q := fun k p q => by
    --> k p q : ℕ
    --> ⊢ ∑ l ∈ range RK, (tE k p (l * 2 + 1) * tw k q (l * 2) - tE k p (l * 2) * tw k q (l * 2 + 1)) = TX k p q
    rw [TX, flat]; /-> ⊢ … = ∑ i ∈ range RK, ∑ j ∈ range 2, (if (i * 2 + j) % 2 = 0 then tE k p (i * 2 + j + 1) else -tE k p (i * 2 + j - 1)) * tw k q (i * 2 + j) -/ exact scg fun l _ => by simp [sum_range_succ, sub_eq_add_neg]
  have e1 : ∀ k < nk c, kw (ko c + k) * kgain (ko c + k) f = ∑ q ∈ range (nq c), ss c f q * ∑ p ∈ range (cpn c), TX (ko c + k) p q * ip (G (tx c (idx c k p))) f := fun k hk => by
    --> k : ℕ;  hk : k < nk c
    --> ⊢ kw (ko c + k) * kgain (ko c + k) f = ∑ q ∈ range (nq c), ss c f q * ∑ p ∈ range (cpn c), TX (ko c + k) p q * (ip (G (tx c (idx c k p)))) f
    have e : ∀ w, kw (ko c + k) * ip ((G (SO + (ko c + k))).mul (vv (ko c + k) w)) f = ∑ p ∈ range (cpn c), tE (ko c + k) p w * ip (G (tx c (idx c k p))) f := fun w => by
      --> w : ℕ
      --> ⊢ kw (ko c + k) * (ip ((G (SO + (ko c + k))).mul (vv (ko c + k) w))) f = ∑ p ∈ range (cpn c), tE (ko c + k) p w * (ip (G (tx c (idx c k p)))) f
      rw [vv, kk k hk, lin, scg fun q hq => by rw [pF_cl F hc hq], ← lin, lin_lin, mu_eq, lin_m, lin_l, mul_sum]; refine scg fun p hp => ?_
      --> p : ℕ;  hp : p < cpn c
      --> ⊢ kw (ko c + k) * ((dot (nq c) (fun i => tw (ko c + k) i w) fun x => fc (off c + x) p) * (ip ((mu (G (SO + (ko c + k)))) (G (cpo c + p)))) f) = …
      obtain ⟨-, -, a, b⟩ := F.merge c hc k hk p hp
      --> a : ea (tx c (idx c k p)) = ea (SO + (ko c + k)) + ea (cpo c + p)
      --> b : ∀ a < 3, b0 (tx c (idx c k p)) a = b0 (SO + (ko c + k)) a + b0 (cpo c + p) a
      rw [← mu_eq, merge a b]; simp only [tE, tP, tI, if_pos hp, tw1, fc1, kk k hk, dot, map_smul, LinearMap.smul_apply, smul_eq_mul, Nat.cast_sum, mul_sum, sum_mul, ← sum_sub_distrib]
      --> ⊢ ∑ i ∈ range (nq c), kw (ko c + k) * (tw (ko c + k) i w * fc (off c + i) p * (pf (SO + (ko c + k)) (cpo c + p) * (ip (G (tx c (idx c k p)))) f)) = ∑ i ∈ range (nq c), kw (ko c + k) * pf (SO + (ko c + k)) (cpo c + p) * (ts (ko c + k) w * sca c 0 * (↑(tw0 (ko c + k) w i * fcn c p i) - 2147483648 * (↑(tw0 (ko c + k) w i) - 32768) - 32768 * ↑(fcn c p i))) * (ip (G (tx c (idx c k p)))) f
      exact scg fun q hq => by rw [(F.sca c hc).2 p hp q hq, tw, Nat.cast_mul]; /-> q : ℕ;  hq : q < nq c  ⊢ kw (ko c + k) * (ts (ko c + k) w * (↑(tw0 (ko c + k) w q) - 32768) * (sca c 0 * (↑(fcn c p q) - 2147483648)) * …) = … * (ts (ko c + k) w * sca c 0 * (↑(tw0 (ko c + k) w q) * ↑(fcn c p q) - 2147483648 * (↑(tw0 (ko c + k) w q) - 32768) - 32768 * ↑(fcn c p q))) * (ip (G (tx c (idx c k p)))) f -/ ring
    rw [kgain, mul_sum]; simp only [mul_sub, ← mul_assoc, vo, vx, e, vv_ip (kk k hk), dot, ← hT, mul_sum, sum_mul, ← sum_sub_distrib]
    rw [sum_comm]; refine scg fun q _ => ?_; rw [sum_comm]; /-> q : ℕ;  x✝ : q < nq c  ⊢ (long) -/ exact scg fun _ _ => scg fun _ _ => by ring
  rw [scg e1, sum_comm]; refine scg fun q hq => ?_
  --> q : ℕ;  hq : q < nq c
  --> ⊢ ∑ x ∈ range (nk c), ss c f q * ∑ p ∈ range (cpn c), TX (ko c + x) p q * (ip (G (tx c (idx c x p)))) f = …
  rw [← mul_sum]; congr 1
  --> ⊢ ∑ i ∈ range (nk c), ∑ p ∈ range (cpn c), TX (ko c + i) p q * (ip (G (tx c (idx c i p)))) f = …
  simp only [RX, sum_mul]; rw [sum_comm, sum_comm (s := range (nt c))]; refine scg fun p hp => ?_
  --> p : ℕ;  hp : p < cpn c
  --> ⊢ ∑ x ∈ range (nk c), TX (ko c + x) p q * (ip (G (tx c (idx c x p)))) f = ∑ x ∈ range (nt c), (if inv c x p < nk c then TX (ko c + inv c x p) p q else 0) * (ip (G (tx c x))) f
  have m := fun k hk => F.merge c hc k (mem_range.1 hk) p hp
  --> m : ∀ k ∈ range (nk c), idx c k p < nt c ∧ inv c (idx c k p) p = k ∧ ea (tx c (idx c k p)) = ea (SO + (ko c + k)) + ea (cpo c + p) ∧ ∀ a < 3, b0 (tx c (idx c k p)) a = b0 (SO + (ko c + k)) a + b0 (cpo c + p) a
  refine sum_of_injOn (idx c · p) (fun a ha b hb e => by rw [← (m a ha).2.1, ← (m b hb).2.1]; exact congrArg (inv c · p) e) (fun k hk => mem_range.2 (m k hk).1)
    (fun t _ ht => ?_) fun k hk => by rw [(m k hk).2.1, if_pos (mem_range.1 hk)]
  --> t : ℕ;  x✝ : t ∈ range (nt c);  ht : t ∉ (fun x => idx c x p) '' ↑(range (nk c))
  --> ⊢ (if inv c t p < nk c then TX (ko c + inv c t p) p q else 0) * (ip (G (tx c t))) f = 0
  rw [if_neg, zero_mul]; simp only [inv]; generalize (if t < nt c ∧ p < cpn c then _ else _ : ℕ) = k
  --> k : ℕ  ⊢ ¬(if k < nk c ∧ idx c k p = t then k else nk c) < nk c
  split_ifs with h; /-> h : k < nk c ∧ idx c k p = t  ⊢ ¬k < nk c -/ exacts [(ht ⟨k, mem_range.2 h.1, h.2⟩).elim, lt_irrefl _]
lemma kgain_ge (F : Fx) {c} (hc : c < NC) (hk : ko c + nk c ≤ NK) (f) :
    2 * (ip (ev (lin (nq c) (ss c f) fun q => rF (off c + q))) f + qf (nq c) (fun q r => ff (off c + q) r) (ss c f) - ∑ k ∈ range (nk c), kw (ko c + k) * kgain (ko c + k) f) ≤
      ∑ q ∈ range (nq c), (mer c * ss c f q ^ 2 + ∑ _t ∈ range (nt c), rer c / sca c 5 * ip f f) := by
  obtain ⟨-, le, kk, -⟩ := F.ko.2.2 c hc; have s0 := (F.sca c hc).1; have s1 := s0 1 (by omega); have s2 := s0 2 (by omega); have s5 := s0 5 (by omega); have := EPS_pos
  --> le : cpn c ≤ nt c;  kk : ∀ k < nk c, kb (ko c + k) = c;  s0 : ∀ i < 6, 0 < sca c i;  s1 : 0 < sca c 1
  --> s2 : 0 < sca c 2;  s5 : 0 < sca c 5;  this : 0 < EPS
  rw [kgain_eq F hc, lin_m, lin_l, qf, ← sum_add_distrib, ← sum_sub_distrib, mul_sum]; refine sle fun q hq => ?_
  --> q : ℕ;  hq : q < nq c
  --> ⊢ 2 * (ss c f q * (ip (ev (rF (off c + q)))) f + ∑ j ∈ range (nq c), ss c f q * ff (off c + q) j * ss c f j - ss c f q * ∑ t ∈ range (nt c), RX c q t * (ip (G (tx c t))) f) ≤ mer c * ss c f q ^ 2 + …
  have bk := (F.off.2 c (by omega)).2 q hq
  --> bk : blk (off c + q) = c
  have e : ∑ r ∈ range (nq c), ss c f q * ff (off c + q) r * ss c f r =
      ss c f q * ∑ t ∈ range (nt c), (if t < cpn c then ∑ r ∈ range (nq c), ff (off c + q) r * fc (off c + r) t else 0) * ip (G (tx c t)) f := by
    simp only [ite_mul, zero_mul, mul_assoc, ← mul_sum]; congr 1; rw [sum_lt le]; simp only [sum_mul]; rw [sum_comm]; refine scg fun r hr => ?_
    --> r : ℕ;  hr : r < nq c
    --> ⊢ ff (off c + q) r * ss c f r = ∑ x ∈ range (cpn c), ff (off c + q) r * fc (off c + r) x * (ip (G (tx c x))) f
    rw [ss, pF_cl F hc hr, lin_l, mul_sum]; /-> ⊢ ∑ i ∈ range (cpn c), ff (off c + q) r * (fc (off c + r) i * (ip (G (cpo c + i))) f) = … -/ exact scg fun t ht => by rw [tx, if_pos ht, mul_assoc]
  rw [e, rF, bk, if_pos hc, ev_lin, lin_l, ← mul_add, ← mul_sub, ← sum_add_distrib, ← sum_sub_distrib, mul_sum, mul_sum, mer, mul_sum, sum_mul, ← sum_add_distrib]
  --> ⊢ ∑ i ∈ range (nt c), 2 * (ss c f q * (RR (off c + q) i * (ip (G (tx c i))) f + (if i < cpn c then ∑ r ∈ range (nq c), ff (off c + q) r * fc (off c + r) i else 0) * (ip (G (tx c i))) f - RX c q i * (ip (G (tx c i))) f)) ≤ ∑ x ∈ range (nt c), (rer c * sca c 5 * ov (tx c x) (tx c x) * ss c f q ^ 2 + rer c / sca c 5 * (ip f) f)
  refine sle fun t ht => ?_; rw [← add_mul, ← sub_mul]
  --> t : ℕ;  ht : t < nt c
  --> ⊢ 2 * (ss c f q * (((RR (off c + q) t + if t < cpn c then ∑ r ∈ range (nq c), ff (off c + q) r * fc (off c + r) t else 0) - RX c q t) * (ip (G (tx c t))) f)) ≤ rer c * sca c 5 * ov (tx c t) (tx c t) * ss c f q ^ 2 + rer c / sca c 5 * (ip f) f
  have key : ∀ {e d : ℝ} (s : ℝ) (g : Sm), |e| ≤ d → 2 * (s * (e * ip g f)) ≤ d * sca c 5 * ip g g * s^2 + d / sca c 5 * ip f f := fun {e d} s g h => by
    --> e d s : ℝ;  g : Sm;  h : |e| ≤ d
    --> ⊢ 2 * (s * (e * (ip g) f)) ≤ d * sca c 5 * (ip g) g * s ^ 2 + d / sca c 5 * (ip f) f
    have a := mul_nonneg (sub_nonneg.2 (abs_le.1 h).2) (ip_nn ((sca c 5 * s) • g + f)); have b := mul_nonneg (sub_nonneg.2 (abs_le.1 h).1) (ip_nn ((sca c 5 * s) • g - f))
    --> a : 0 ≤ (d - e) * (ip ((sca c 5 * s) • g + f)) ((sca c 5 * s) • g + f)
    --> b : 0 ≤ (e - -d) * (ip ((sca c 5 * s) • g - f)) ((sca c 5 * s) • g - f)
    refine sub_nonneg.1 ((div_nonneg (add_nonneg a b) (mul_pos two_pos s5).le).trans_eq ?_)
    --> ⊢ ((d - e) * (ip ((sca c 5 * s) • g + f)) ((sca c 5 * s) • g + f) + (e - -d) * (ip ((sca c 5 * s) • g - f)) ((sca c 5 * s) • g - f)) / (2 * sca c 5) = … - 2 * (s * (e * (ip g) f))
    simp [ip_comm f g]; field_simp; /-> ⊢ (d - e) * (sca c 5 * s * (sca c 5 * s * (ip g) g + (ip g) f) + (sca c 5 * s * (ip g) f + (ip f) f)) + (e + d) * (sca c 5 * s * (sca c 5 * s * (ip g) g - (ip g) f) - (sca c 5 * s * (ip g) f - (ip f) f)) = 2 * (d * (sca c 5 ^ 2 * s ^ 2 * (ip g) g + (ip f) f) - e * sca c 5 * s * (ip g) f * 2) -/ ring
  rw [← ov_eq]; apply key; simp only [RR, RI, bk, if_pos ht, Nat.add_sub_cancel_left, sub_add_cancel]; rw [abs_sub_comm, RX, rer]
  --> ⊢ |(∑ p ∈ range (cpn c), if inv c t p < nk c then TX (ko c + inv c t p) p q else 0) - sca c 1 * sca c 2 * fs (cpn c * (RK * 2)) (∑ x ∈ range (cpn c), if inv c t x < nk c then ∑ x_1 ∈ range (RK * 2), sm (TN (ko c + inv c t x) x x_1) (WN q (ko c + inv c t x) x_1) else 562949953421344 * (RK * 2))| ≤ sca c 1 * sca c 2 * (↑(cpn c * (RK * 2)) * EPS)
  refine fs_sum fun p hp => ?_; generalize inv c t p = k; split_ifs with h
  --> p : ℕ;  hp : p < cpn c;  k : ℕ;  h : k < nk c
  --> ⊢ |TX (ko c + k) p q - sca c 1 * sca c 2 * fs (RK * 2) (∑ x ∈ range (RK * 2), sm (TN (ko c + k) p x) (WN q (ko c + k) x))| ≤ sca c 1 * sca c 2 * (↑(RK * 2) * EPS)
  · have b := F.fixk (ko c + k) (by omega); rw [kk k h] at b
    --> b : ∀ w < RK * 2, (∀ p < cpn c, TN (ko c + k) p w ≤ 1125899906842624) ∧ ∀ q < nq c, WN q (ko c + k) w ≤ 1125899906842624 ∧ UN q (ko c + k) w ≤ 1125899906842624
    exact fs_ok s1 s2 (fun w _ => by rw [TN, kk k h, if_pos hp]; exact ⟨_, rfl⟩) (fun w _ => by rw [WN, kk k h, if_pos hq]; exact ⟨_, rfl⟩) (fun w hw => (b w hw).1 p hp) fun w hw => ((b w hw).2 q hq).1
  --> p : ℕ;  hp : p < cpn c;  k : ℕ;  h : ¬k < nk c
  --> ⊢ |0 - sca c 1 * sca c 2 * fs (RK * 2) (562949953421344 * (RK * 2))| ≤ sca c 1 * sca c 2 * (↑(RK * 2) * EPS)
  · generalize RK * 2 = n; rw [fs, Nat.cast_mul, Nat.cast_ofNat, mul_comm (n : ℝ) 562949953421344, sub_self, zero_div, mul_zero, sub_self, abs_zero]; /-> n : ℕ  ⊢ 0 ≤ sca c 1 * sca c 2 * (↑n * EPS) -/ positivity
lemma clusters (F : Fx) (f) : ∑ c ∈ range NC, NLb c f ≤ ∑ k ∈ range NK, kw k * (2 * kgain k f - kpen k f) + KE * ip f f := by
  have mo : ∀ d c, c + d = NC → ko c ≤ NK := fun d => by
    --> d : ℕ  ⊢ ∀ (c : ℕ), c + d = NC → ko c ≤ NK
    induction d with
    --> ⊢ ∀ (c : ℕ), c + 0 = NC → ko c ≤ NK
    | zero => intro c (h : c = NC); /-> c : ℕ;  h : c = NC -/ rw [h, F.ko.2.1]
    --> ih : ∀ (c : ℕ), c + d = NC → ko c ≤ NK  ⊢ ∀ (c : ℕ), c + (d + 1) = NC → ko c ≤ NK
    | succ d ih => intro c h; have := ih (c + 1) (by omega); have := (F.ko.2.2 c (by omega)).1; /-> c : ℕ;  h : c + (d + 1) = NC;  this✝ : ko (c + 1) ≤ NK;  this : ko (c + 1) = ko c + nk c -/ omega
  rw [← F.ko.2.1, offs ko nk _ F.ko.1 _ fun c h => (F.ko.2.2 c h).1, KE, sum_mul, ← sum_add_distrib]; refine sle fun c hc => ?_
  --> c : ℕ;  hc : c < NC
  --> ⊢ NLb c f ≤ ∑ q ∈ range (nk c), kw (ko c + q) * (2 * kgain (ko c + q) f - kpen (ko c + q) f) + rer c / sca c 5 * ↑(nt c) * ↑(nq c) * (ip f) f
  obtain ⟨a, -, kk, -⟩ := F.ko.2.2 c hc; have := mo (NC - (c + 1)) (c + 1) (by omega)
  --> a : ko (c + 1) = ko c + nk c;  kk : ∀ k < nk c, kb (ko c + k) = c;  this : ko (c + 1) ≤ NK
  have h := sle fun k hk => kpen_le F hc (by omega) (kk k hk) f
  --> h : ∑ i ∈ range (nk c), kw (ko c + i) * kpen (ko c + i) f ≤ ∑ i ∈ range (nk c), qf (nq c) (fun q r => ∑ p ∈ range (RK * 2), tw (ko c + i) q (pt p) * kU r (ko c + i) p) (ss c f)
  have s2 := (F.sca c hc).1 2 (by omega); have s3 := (F.sca c hc).1 3 (by omega); have := EPS_pos
  --> s2 : 0 < sca c 2;  s3 : 0 < sca c 3;  this : 0 < EPS
  rw [← qf_sum] at h; replace h := h.trans (qf_err (e := sca c 2 * sca c 3 * ((nk c * (RK * 2) : ℕ) * EPS)) (fun _ => 1) (by positivity) (fun q hq r hr => by
    --> h : … ≤ qf (nq c) (fun i j => ∑ l ∈ range (nk c), ∑ p ∈ range (RK * 2), tw (ko c + l) i (pt p) * kU j (ko c + l) p) (ss c f)
    --> q : ℕ;  hq : q < nq c;  r : ℕ;  hr : r < nq c
    --> ⊢ |∑ l ∈ range (nk c), ∑ p ∈ range (RK * 2), tw (ko c + l) q (pt p) * kU r (ko c + l) p - sca c 2 * sca c 3 * fs (nk c * (RK * 2)) (∑ k ∈ range (nk c), ∑ p ∈ range (RK * 2), sm (WN q (ko c + k) (pt p)) (UN r (ko c + k) p))| ≤ 1 * 1 * (sca c 2 * sca c 3 * (↑(nk c * (RK * 2)) * EPS))
    rw [one_mul, one_mul]; refine fs_sum (S := fun k => ∑ p ∈ range (RK * 2), sm (WN q (ko c + k) (pt p)) (UN r (ko c + k) p)) fun k h => ?_
    --> k : ℕ;  h : k < nk c
    --> ⊢ |∑ p ∈ range (RK * 2), tw (ko c + k) q (pt p) * kU r (ko c + k) p - sca c 2 * sca c 3 * fs (RK * 2) (∑ p ∈ range (RK * 2), …)| ≤ sca c 2 * sca c 3 * (↑(RK * 2) * EPS)
    have b := F.fixk (ko c + k) (by omega); rw [kk k h] at b
    --> b : ∀ w < RK * 2, (∀ p < cpn c, TN (ko c + k) p w ≤ 1125899906842624) ∧ ∀ q < nq c, WN q (ko c + k) w ≤ 1125899906842624 ∧ UN q (ko c + k) w ≤ 1125899906842624
    exact fs_ok s2 s3 (fun w _ => by rw [WN, kk k h, if_pos hq]; exact ⟨_, rfl⟩) (fun w _ => by rw [UN, kk k h, if_pos hr]; exact ⟨_, rfl⟩) (fun w hw => ((b _ (by unfold pt; omega)).2 q hq).1) fun w hw => ((b w hw).2 r hr).2)
    (B := fun q r => sca c 2 * sca c 3 * fs (nk c * (RK * 2)) (∑ k ∈ range (nk c), ∑ p ∈ range (RK * 2), sm (WN q (ko c + k) (pt p)) (UN r (ko c + k) p))) _)
  --> h : … ≤ qf (nq c) (fun i j => sca c 2 * sca c 3 * fs (nk c * (RK * 2)) (∑ k ∈ range (nk c), ∑ p ∈ range (RK * 2), sm (WN i (ko c + k) (pt p)) (UN j (ko c + k) p)) + if i = j then sca c 2 * sca c 3 * (↑(nk c * (RK * 2)) * EPS) * ↑(nq c) * 1 ^ 2 else 0) (ss c f)
  simp only [one_pow, mul_one, ← mxk.eq_1] at h
  --> h : ∑ i ∈ range (nk c), kw (ko c + i) * kpen (ko c + i) f ≤ qf (nq c) (fun i j => mxk c i j) (ss c f)
  have g := kgain_ge F hc (by omega) f; simp only [sum_add_distrib, sum_const, card_range, nsmul_eq_mul] at g
  --> g : 2 * ((ip (ev (lin (nq c) (ss c f) fun q => rF (off c + q)))) f + qf (nq c) (fun q r => ff (off c + q) r) (ss c f) - ∑ k ∈ range (nk c), kw (ko c + k) * kgain (ko c + k) f) ≤ ∑ x ∈ range (nq c), mer c * ss c f x ^ 2 + ↑(nq c) * (↑(nt c) * (rer c / sca c 5 * (ip f) f))
  rw [NLb]; unfold mx; simp only [if_pos hc]; rw [qf_sub, qf_mul, qf_add, qf_diag]
  --> ⊢ 2 * (ip (ev (lin (nq c) (ss c f) fun q => rF (off c + q)))) f - (qf (nq c) (mxk c) (ss c f) + ∑ i ∈ range (nq c), mer c * ss c f i ^ 2 - 2 * qf (nq c) (fun q => ff (off c + q)) (ss c f)) ≤ …
  simp only [mul_sub, sum_sub_distrib, mul_left_comm (kw _) 2, ← mul_sum _ _ (2:ℝ)]; /-> ⊢ … ≤ 2 * ∑ i ∈ range (nk c), kw (ko c + i) * kgain (ko c + i) f - ∑ x ∈ range (nk c), kw (ko c + x) * kpen (ko c + x) f + … -/ linarith

def cF (A n : ℕ) (c : ℕ → ℝ) : Sm := lin n c fun i => G (co A + i)
def sA (s : ℕ) : Sm := (√(sn s))⁻¹ • cF (sa s) 8 (ca (sa s))
def sU (s : ℕ) : Sm := mu (G (SO + (NK + s))) (sA s)
def sO (s : ℕ) : Sm := lin CR (sc s) fun j => cF (sa s) 32 (com (sa s) j)
lemma sU_ip (s n c) : ip (cF (sa s) n c) (sU s) = (∑ i ∈ range n, c i * sf s i) / √(sn s) := by
  rw [cF, lin_l, sum_div]; refine scg fun i _ => ?_
  --> i : ℕ;  x✝ : i < n  ⊢ c i * (ip (G (co (sa s) + i))) (sU s) = c i * sf s i / √(sn s)
  rw [ip_comm, sU, sA, map_smul, map_smul, LinearMap.smul_apply, cF, lin_m, lin_l, mul_div_assoc, div_eq_inv_mul]; /-> ⊢ c i * (√(sn s))⁻¹ • ∑ i_1 ∈ range 8, ca (sa s) i_1 * (ip ((mu (G (SO + (NK + s)))) (G (co (sa s) + i_1)))) (G (co (sa s) + i)) = c i * ((√(sn s))⁻¹ * sf s i) -/ simp [ov3_mu, sf, cin, cpr, ov3]
def sq_ (s : ℕ) (f : Sm) : ℝ := sw s * sp s * (ip (sO s) f * ip (sO s) f) - sk s * (ip (sU s - sO s) f * ip (sU s - sO s) f)
lemma sU_nm (F : Fx) {s} (h : s < NS) : ip (sU s) (sA s) = 1 := by
  have p := (F.ps s h).2.1
  --> p : 0 < sn s
  rw [sA, map_smul, ip_comm, sU_ip, ← sn, Real.div_sqrt]; /-> ⊢ (√(sn s))⁻¹ • √(sn s) = 1 -/ exact inv_mul_cancel₀ (by positivity)
lemma site_LB (F : Fx) {s} (h : s < NS) : LB 21 (fun x : Fin 42 → Space => bt (sb (NK + s)) * XX (G (SO + (NK + s))) x + sw s * sp s ^ 2) (sq_ s) := by
  obtain ⟨-, n, k, p, v⟩ := F.ps s h
  --> n : 0 < sn s;  k : 0 < sk s;  p : 0 < sp s;  v : 0 < sv s
  have e1 : ip (sO s) (sO s) = sp s := by
    rw [sO, lin_l]; refine scg fun j _ => ?_; rw [lin_r]; congr 1; refine scg fun l _ => ?_; rw [cF, lin_l]; /-> j : ℕ;  x✝¹ : j < CR;  l : ℕ;  x✝ : l < CR  ⊢ sc s l * ∑ i ∈ range 32, com (sa s) j i * (ip (G (co (sa s) + i))) (cF (sa s) 32 (com (sa s) l)) = sc s l * coo (sa s) j l -/ simp only [cF, lin_r, ov_eq, coo]
  have e2 : ip (sU s) (sU s) = (∑ i ∈ range 8, ca (sa s) i * cin (sa s) i (2 * ea (SO + (NK + s))) (SO + (NK + s))) / sn s := by
    simp only [sU, sA, map_smul, LinearMap.smul_apply, smul_eq_mul]; rw [← mul_assoc, ← mul_inv, Real.mul_self_sqrt n.le, div_eq_inv_mul, cF, lin_m, lin_r]
    --> ⊢ (sn s)⁻¹ * ∑ i ∈ range 8, ca (sa s) i * (ip (lin 8 (ca (sa s)) fun i => (mu (G (SO + (NK + s)))) (G (co (sa s) + i)))) ((mu (G (SO + (NK + s)))) (G (co (sa s) + i))) = (sn s)⁻¹ * ∑ i ∈ range 8, …
    congr 1; refine scg fun i _ => ?_; rw [lin_l]; congr 1; refine scg fun k _ => ?_; congr 1
    --> i : ℕ;  x✝¹ : i < 8;  k : ℕ;  x✝ : k < 8
    --> ⊢ (ip ((mu (G (SO + (NK + s)))) (G (co (sa s) + k)))) … = cpr (sa s) i k 3 * (rexp (-(cpr (sa s) i k 4 * (2 * ea (SO + (NK + s))) / (cpr (sa s) i k 4 + 2 * ea (SO + (NK + s)))) * dp (cpr (sa s) i k 0) (cpr (sa s) i k 1) (cpr (sa s) i k 2) (SO + (NK + s))) * npw (cpr (sa s) i k 4 + 2 * ea (SO + (NK + s))))
    refine Eq.trans ?_ ((int3 (co (sa s) + k) (co (sa s) + i) (SO + (NK + s)) (mul_pos two_pos (ea_pos (SO + (NK + s))))).trans (by simp [cpr]))
    --> ⊢ … = ∫ (x : Space), ↑(G (co (sa s) + k)) x * ↑(G (co (sa s) + i)) x * ga (2 * ea (SO + (NK + s))) (zz (SO + (NK + s))) x
    rw [ip_def]; congr 1; ext x; simp only [mu_ap, G_ap, ga, ← Real.exp_add]; congr 1; /-> x : Space  ⊢ -ea (SO + (NK + s)) * ‖x - zz (SO + (NK + s))‖ ^ 2 + -ea (co (sa s) + k) * ‖x - zz (co (sa s) + k)‖ ^ 2 + (-ea (SO + (NK + s)) * ‖x - zz (SO + (NK + s))‖ ^ 2 + -ea (co (sa s) + i) * ‖x - zz (co (sa s) + i)‖ ^ 2) = -ea (co (sa s) + k) * ‖x - zz (co (sa s) + k)‖ ^ 2 + -ea (co (sa s) + i) * ‖x - zz (co (sa s) + i)‖ ^ 2 + -(2 * ea (SO + (NK + s))) * ‖x - zz (SO + (NK + s))‖ ^ 2 -/ ring
  have := LB.proute (n := 42) (m := 21) (fun x => (G_pos (SO + (NK + s)) x).le) (sU_nm F h) (sO s) (F.band _ (F.psite.1 s h).2).2.2.1 k p v e1 (by
    --> ⊢ (ip ((G (SO + (NK + s))).mul (sA s) + sO s)) ((G (SO + (NK + s))).mul (sA s) + sO s) = 2 * sv s
    change ip (sU s + _) (sU s + _) = _
    --> ⊢ (ip (sU s + sO s)) (sU s + sO s) = 2 * sv s
    simp only [map_add, LinearMap.add_apply, e1, e2, ip_comm (sU s) (sO s)]; simp only [sO, lin_l, sU_ip, sv]; ring)
  --> this : LB 21 (fun x => bt (sb (NK + s)) / 2 * ((∑ i, ↑(G (SO + (NK + s))) (x i)) ^ 2 - ∑ i, ↑(G (SO + (NK + s))) (x i) ^ 2) + bt (sb (NK + s)) * sk s / (sk s + bt (sb (NK + s)) * sv s) * sp s ^ 2) fun f => bt (sb (NK + s)) * sk s / (sk s + bt (sb (NK + s)) * sv s) * sp s * ((ip (sO s)) f * (ip (sO s)) f) - sk s * ((ip ((G (SO + (NK + s))).mul (sA s) - sO s)) f * (ip ((G (SO + (NK + s))).mul (sA s) - sO s)) f)
  convert this using 1
  --> ⊢ … = fun x => bt (sb (NK + s)) / 2 * ((∑ i, ↑(G (SO + (NK + s))) (x i)) ^ 2 - ∑ i, ↑(G (SO + (NK + s))) (x i) ^ 2) + bt (sb (NK + s)) * sk s / (sk s + bt (sb (NK + s)) * sv s) * sp s ^ 2
  all_goals first | rfl | (ext x; rw [XX_eq, sw]; ring)
lemma core (F : Fx) {A} (hA : A < 5) (f) : NLb (NC + A) f ≤ ip (mu (MS A) f) f + ∑ s ∈ range NS, if sa s = A then sq_ s f else 0 := by
  obtain ⟨w, hw⟩ : ∃ w : ℕ → ℝ, ∀ j, ip (cF A 32 (com A j)) f = w j := ⟨_, fun _ => rfl⟩
  obtain ⟨a, ha⟩ : ∃ a, a = lin CR w fun j => cF A 32 (cal A j) := ⟨_, rfl⟩
  have h1 : ∀ s < NS, qf CR (fun j l => if sa s = A then sw s * sp s * sc s j * sc s l else 0) w -
      (if sa s = A then sk s else 0) * ip (mu (G (SO + (NK + s))) (f - a)) (f - a) ≤ if sa s = A then sq_ s f else 0 := fun s hs => by
    --> s : ℕ;  hs : s < NS
    --> ⊢ qf CR (fun j l => if sa s = A then sw s * sp s * sc s j * sc s l else 0) w - (if sa s = A then sk s else 0) * (ip ((mu (G (SO + (NK + s)))) (f - a))) (f - a) ≤ if sa s = A then sq_ s f else 0
    by_cases h : sa s = A; swap; /-> h : ¬sa s = A -/ simp [h, qf]
    --> h : sa s = A
    subst h; simp only [if_true, mul_assoc (sw s * sp s)]
    --> hA : sa s < 5;  hw : ∀ (j : ℕ), (ip (cF (sa s) 32 (com (sa s) j))) f = w j
    --> ha : a = lin CR w fun j => cF (sa s) 32 (cal (sa s) j)
    --> ⊢ qf CR (fun j l => sw s * sp s * (sc s j * sc s l)) w - sk s * … ≤ sq_ s f
    have e : ip (sO s) f = dot CR w (sc s) := by simp only [sO, lin_l, hw, dot, mul_comm]
    have e2 : ip (sU s - sO s) f = ip (sU s) (f - a) := by
      simp only [map_sub, LinearMap.sub_apply, e, ha, lin_r, ip_comm (sU s) (cF _ _ _), sU_ip, dot, sc]
    rw [qf_mul, qf_one, sq_, e, e2]; refine sub_le_sub_left (mul_le_mul_of_nonneg_left ?_ (F.ps s hs).2.2.1.le) _
    --> ⊢ (ip (sU s)) (f - a) * (ip (sU s)) (f - a) ≤ (ip ((mu (G (SO + (NK + s)))) (f - a))) (f - a)
    generalize f - a = g
    --> g : Sm  ⊢ (ip (sU s)) g * (ip (sU s)) g ≤ (ip ((mu (G (SO + (NK + s)))) g)) g
    have := (integral_nonneg fun x => mul_nonneg (G_pos _ x).le (mul_self_nonneg _)).trans_eq (mu_int (G (SO + (NK + s))) (g - ip (sU s) g • sA s)).symm
    --> this : 0 ≤ (ip ((mu (G (SO + (NK + s)))) (g - (ip (sU s)) g • sA s))) (g - (ip (sU s)) g • sA s)
    simp only [map_sub, map_smul, LinearMap.sub_apply, LinearMap.smul_apply, smul_eq_mul, mu_sym _ g (sA s), ← sU.eq_1, sU_nm F hs] at this; /-> this : 0 ≤ (ip ((mu (G (SO + (NK + s)))) g)) g - (ip (sU s)) g * (ip (sU s)) g - (ip (sU s)) g * ((ip (sU s)) g - (ip (sU s)) g * 1) -/ linarith only [this]
  replace h1 := sle h1; rw [sum_sub_distrib, ← qf_sum, ← mu_lin] at h1
  --> h1 : qf CR (fun i j => ∑ l ∈ range NS, if sa l = A then sw l * sp l * sc l i * sc l j else 0) w - (ip ((mu (lin NS (fun x => if sa x = A then sk x else 0) fun x => G (SO + (NK + x)))) (f - a))) (f - a) ≤ ∑ i ∈ range NS, if sa i = A then sq_ i f else 0
  have h2 := mu_le (w := (lin NS (fun s => if sa s = A then sk s else 0) fun s => G (SO + (NK + s))) - MS A) (c := 0) (fun x => by
    --> x : Space
    --> ⊢ ↑((lin NS (fun s => if sa s = A then sk s else 0) fun s => G (SO + (NK + s))) - MS A) x ≤ 0
    rw [Sm.sub_ap, MS, lin_ap, lin_ap, sub_nonpos]; exact pen_le F hA x) (f - a)
  --> h2 : (ip ((mu ((lin NS (fun s => if sa s = A then sk s else 0) fun s => G (SO + (NK + s))) - MS A)) (f - a))) (f - a) ≤ 0 * (ip (f - a)) (f - a)
  rw [map_sub mu, LinearMap.sub_apply, map_sub ip, LinearMap.sub_apply] at h2
  --> h2 : (ip ((mu …) (f - a))) (f - a) - (ip ((mu (MS A)) (f - a))) (f - a) ≤ 0 * (ip (f - a)) (f - a)
  have h3 : ip (mu (MS A) (f - a)) (f - a) = ip (mu (MS A) f) f - 2 * ip (mu (MS A) a) f + ip (mu (MS A) a) a := by simp [mu_sym _ f a]; /-> ⊢ (ip ((mu (MS A)) f)) f - (ip ((mu (MS A)) a)) f - ((ip ((mu (MS A)) a)) f - (ip ((mu (MS A)) a)) a) = … -/ ring
  have h4 : qf CR (cmm A) w = ip (mu (MS A) a) a - qf CR (fun j l => ∑ s ∈ range NS, if sa s = A then sw s * sp s * sc s j * sc s l else 0) w := by
    rw [ha, lin_m (mu _), lin_q, ← qf_sub]; refine qf_cg (fun j _ l _ => ?_) _
    --> j : ℕ;  x✝¹ : j < CR;  l : ℕ;  x✝ : l < CR
    --> ⊢ cmm A j l = (ip ((mu (MS A)) (cF A 32 (cal A j)))) (cF A 32 (cal A l)) - …
    rw [cF, lin_m (mu _), lin_l]; simp only [cF, lin_r]; /-> ⊢ cmm A j l = ∑ x ∈ range 32, cal A j x * ∑ i ∈ range 32, cal A l i * (ip ((mu (MS A)) (G (co A + x)))) (G (co A + i)) - … -/ simp only [MS, mu_lin, ov3_mu, cmm]
  suffices NLb (NC + A) f = 2 * ip (mu (MS A) a) f - qf CR (cmm A) w by linarith
  have bk := (F.off.2 (NC + A) (by omega)).2; obtain ⟨n, r⟩ := F.rowa A hA; have c0 := F.cg.2 A hA
  --> bk : ∀ q < nq (NC + A), blk (off (NC + A) + q) = NC + A;  n : nq (NC + A) = CR + CR
  --> r : ∀ q < CR, po (off (NC + A) + q) = co A ∧ pn (off (NC + A) + q) = 32 ∧ po (off (NC + A) + (CR + q)) = co A + 32 ∧ pn (off (NC + A) + (CR + q)) = 3 * 32
  --> c0 : 0 < cs A
  have n1 : ¬NC + A < NC := by omega
  have n2 : ∀ q, ¬CR + q < CR := by omega
  have s1 : ∀ q < CR, ss (NC + A) f q = cs A * w q := fun q hq => by
    --> q : ℕ;  hq : q < CR  ⊢ ss (NC + A) f q = cs A * w q
    simp only [ss, pF, ev_lin, r q hq, ← hw, cF, lin_l, mul_sum]; refine scg fun i hi => ?_
    --> i : ℕ;  hi : i < 32
    --> ⊢ fc (off (NC + A) + q) i * (ip (G (co A + i))) f = cs A * (com A q i * (ip (G (co A + i))) f)
    simp only [fc, bk q (by omega), Nat.add_sub_cancel_left, n1, hA.not_ge, (r q hq).2.1, hi.not_ge, hq, or_self, if_true, if_false, mul_assoc]
  have s2 : ∀ q < CR, ss (NC + A) f (CR + q) = 2 / cs A * ip (mu (MS A) (cF A 32 (cal A q))) f := fun q hq => by
    --> q : ℕ;  hq : q < CR  ⊢ ss (NC + A) f (CR + q) = 2 / cs A * (ip ((mu (MS A)) (cF A 32 (cal A q)))) f
    rw [ss, pF, ev_lin, lin_l, (r q hq).2.2.1, (r q hq).2.2.2, flat, MS, mu_lin, mul_sum]; refine scg fun e he => ?_
    --> e : ℕ;  he : e < 3
    --> ⊢ ∑ j ∈ range 32, fc (off (NC + A) + (CR + q)) (e * 32 + j) * (ip (G (co A + 32 + (e * 32 + j)))) f = 2 / cs A * (mc A e * (ip ((mu (G (AO + mi A e))) (cF A 32 (cal A q)))) f)
    rw [cF, lin_m, lin_l, mul_sum, mul_sum]; refine scg fun i hi => ?_
    --> i : ℕ;  hi : i < 32
    --> ⊢ fc (off (NC + A) + (CR + q)) (e * 32 + i) * (ip (G (co A + 32 + (e * 32 + i)))) f = 2 / cs A * (mc A e * (cal A q i * (ip ((mu (G (AO + mi A e))) (G (co A + i)))) f))
    obtain ⟨u, v⟩ := F.cg.1 A hA e he i hi; rw [← mu_eq, merge u v]
    --> u : ea (co A + 32 + (e * 32 + i)) = ea (AO + mi A e) + ea (co A + i)
    --> v : ∀ k < 3, b0 (co A + 32 + (e * 32 + i)) k = b0 (AO + mi A e) k + b0 (co A + i) k
    --> ⊢ … = 2 / cs A * (mc A e * (cal A q i * (ip (pf (AO + mi A e) (co A + i) • G (co A + 32 + (e * 32 + i)))) f))
    simp only [fc, bk (CR + q) (by omega), Nat.add_sub_cancel_left, n1, n2, hA.not_ge, show ¬3 * 32 ≤ e * 32 + i by omega, (r q hq).2.2.2, or_self, if_false, dvm hi, map_smul, LinearMap.smul_apply, smul_eq_mul]; /-> ⊢ mc A e * cal A q i * pf (AO + mi A e) (co A + i) * (2 / cs A) * … = 2 / cs A * (mc A e * (cal A q i * (pf (AO + mi A e) (co A + i) * (ip (G (co A + 32 + (e * 32 + i)))) f))) -/ ring
  rw [NLb, lin, scg (n := nq _) (g := fun _ => 0) fun q a => by rw [rF, bk q a, if_neg n1, smul_zero], sum_const_zero, map_zero, map_zero, LinearMap.zero_apply, mul_zero, zero_sub, ← neg_sub,
    ha, lin_m, lin_l, mul_sum, qf, qf, ← sum_sub_distrib, n, sum_range_add]
  --> ⊢ -(∑ x ∈ range CR, ∑ j ∈ range (CR + CR), ss (NC + A) f x * mx (NC + A) x j * ss (NC + A) f j + ∑ x ∈ range CR, ∑ j ∈ range (CR + CR), ss (NC + A) f (CR + x) * mx (NC + A) (CR + x) j * ss (NC + A) f j) = -∑ x ∈ range CR, (∑ j ∈ range CR, w x * cmm A x j * w j - 2 * (w x * (ip ((mu (MS A)) (cF A 32 (cal A x)))) f))
  simp only [mx, n1, n2, Nat.add_lt_add_iff_left, hA, if_true, if_false, Nat.add_sub_cancel_left, false_and]
  --> ⊢ -(∑ x ∈ range CR, ∑ x_1 ∈ range (CR + CR), (ss (NC + A) f x * if x < CR ∧ x_1 < CR then cmm A x x_1 / cs A ^ 2 else if x_1 = CR + x then -1 else 0) * ss (NC + A) f x_1 + ∑ x ∈ range CR, ∑ x_1 ∈ range (CR + CR), (ss (NC + A) f (CR + x) * if x_1 = CR + (CR + x) then -1 else 0) * ss (NC + A) f x_1) = …
  congr 1; refine (add_eq_left.2 (sum_eq_zero fun q _ => sum_eq_zero fun l hl => by rw [if_neg (by simp at hl; omega)]; simp)).trans (scg fun q hq => ?_)
  --> q : ℕ;  hq : q < CR
  --> ⊢ ∑ x ∈ range (CR + CR), (ss (NC + A) f q * if q < CR ∧ x < CR then cmm A q x / cs A ^ 2 else if x = CR + q then -1 else 0) * ss (NC + A) f x = ∑ j ∈ range CR, w q * cmm A q j * w j - 2 * (w q * (ip ((mu (MS A)) (cF A 32 (cal A q)))) f)
  rw [sum_range_add, sub_eq_add_neg]; congr 1
  --> ⊢ ∑ x ∈ range CR, … = …
  · exact scg fun l hl => by rw [if_pos ⟨hq, hl⟩, s1 q hq, s1 l hl]; /-> l : ℕ;  hl : l < CR  ⊢ cs A * w q * (cmm A q l / cs A ^ 2) * (cs A * w l) = w q * cmm A q l * w l -/ field_simp
  --> ⊢ ∑ x ∈ range CR, (ss (NC + A) f q * if q < CR ∧ CR + x < CR then cmm A q (CR + x) / cs A ^ 2 else if CR + x = CR + q then -1 else 0) * ss (NC + A) f (CR + x) = -(2 * …)
  · simp [hq, s1 q hq, s2 q hq]; /-> ⊢ cs A * w q * (2 / cs A * …) = 2 * (w q * (ip ((mu (MS A)) (cF A 32 (cal A q)))) f) -/ field_simp
lemma orbs (F : Fx) (f) : NLb (NC + 5) f = ∑ q ∈ range (nq (NC + 5)), nf q * (ss (NC + 5) f q * ss (NC + 5) f q) := by
  rw [NLb, lin, scg (n := nq _) (g := fun _ => (0 : Fn)) fun q a => by rw [rF, (F.off.2 _ (by omega)).2 q a, if_neg (by omega), smul_zero],
    qf_cg (B := fun q r => if q = r then -nf q else 0) fun q _ r _ => by rw [mx, if_neg (by omega), if_neg (by omega)]; simp, qf_diag]; /-> ⊢ 2 * (ip (ev (∑ i ∈ range (nq (NC + 5)), 0))) f - ∑ i ∈ range (nq (NC + 5)), -nf i * ss (NC + 5) f i ^ 2 = … -/ simp [sq]
lemma nrm_eq (j) : ip (ev (pF j)) (ev (pF j)) = nrm j := by rw [pF, ev_lin, lin_l]; /-> ⊢ ∑ i ∈ range (pn j), fc j i * (ip (G (po j + i))) (lin (pn j) (fc j) fun i => G (po j + i)) = nrm j -/ simp only [lin_r, ov_eq, nrm]
lemma lower (F : Fx) (P : St 42 21) : LOW ≤ ∫ x, (kinetic (fun _ => 1) P.f x + (coulomb nuclei x + nuclearRepulsion nuclei) * P.f x ^ 2) := by
  have z0 : ∀ A < 15, 0 ≤ zc A * NH := fun A h => mul_nonneg (F.tz.2.1 A h) (F.rg.1.le.trans F.att.1)
  obtain ⟨U, hU⟩ : ∃ U : ℝ → Space → ℝ, U = fun e y => (VS + ∑ A ∈ range 5, MS A - TS) y + (KA + LA^2 / 2 + KE) - ∑ A ∈ range 15, zc A * NH * (‖y - rr A‖^2 + e)⁻¹ := ⟨_, rfl⟩
  obtain ⟨W, hW⟩ : ∃ W : (Fin 42 → Space) → ℝ, W = fun x => ∑ k ∈ range NK, sqs (sb k) (sik k) x +
    ∑ s ∈ range NS, (bt (sb (NK + s)) * XX (G (SO + (NK + s))) x + sw s * sp s ^ 2) + ∑ q ∈ range (nq (NC + 5)), nf q * (2 * nrm (off (NC + 5) + q)) := ⟨_, rfl⟩
  have L : LB 21 W fun f => ∑ k ∈ range NK, kw k * (2 * kgain k f - kpen k f) + ∑ s ∈ range NS, sq_ s f + NLb (NC + 5) f := by
    simp only [hW, orbs F, ← nrm_eq]
    --> ⊢ LB 21 (fun x => ∑ k ∈ range NK, sqs (sb k) (sik k) x + ∑ s ∈ range NS, (bt (sb (NK + s)) * XX (↑(G (SO + (NK + s)))) x + sw s * sp s ^ 2) + ∑ x ∈ range (nq (NC + 5)), nf x * (2 * (ip (ev (pF (off (NC + 5) + x)))) (ev (pF (off (NC + 5) + x))))) fun f => … + ∑ q ∈ range (nq (NC + 5)), nf q * (ss (NC + 5) f q * ss (NC + 5) f q)
    refine ((LB.sum _ fun k hk => ?_).add (LB.sum _ fun s hs => site_LB F (mem_range.1 hs))).add (LB.sum _ fun q hq => (LB.pauli _).smul (F.rown q (mem_range.1 hq)))
    --> k : ℕ;  hk : k ∈ range NK  ⊢ LB 21 (sqs (sb k) (sik k)) fun f => kw k * (2 * kgain k f - kpen k f)
    rw [mem_range] at hk; unfold sqs; simp only [ ← (site_eq F (s := k) (by omega)).2]
    --> hk : k < NK
    --> ⊢ LB 21 (fun x => sth (sb k) (sik k).1 (sik k).2.1 (sik k).2.2 / 2 * (∑ x_1, ↑(G (SO + k)) (x x_1) - lv (2 * sb k) (sik k).1 (sik k).2.1 (sik k).2.2 / sth (sb k) (sik k).1 (sik k).2.1 (sik k).2.2) ^ 2) …
    exact (LB.multi (G (SO + k)) (vo k) (vx k) RK _ (kx k) (ky k) (kz k) (kz_ok F hk)).smul (kw_pos F hk).le
  refine P.lower F.low.2 (fun j x => W x + ∑ i, U (1 / (j + 1)) (x i)) (fun j => ?_) (fun j x => ?_) ((generic 42).mono fun x hx => ⟨W x + ∑ i, U 0 (x i), ?_, ?_⟩)
  --> j : ℕ  ⊢ ∃ q, LB 21 (fun x => W x + ∑ i, U (1 / (↑j + 1)) (x i)) q ∧ ∀ (f : Sm), 0 ≤ (kin f) f + q f
  · have he : (0:ℝ) < 1 / (j + 1) := by positivity
    generalize (1 / (j + 1) : ℝ) = e at *
    --> e : ℝ;  he : 0 < e  ⊢ ∃ q, LB 21 (fun x => W x + ∑ i, U e (x i)) q ∧ ∀ (f : Sm), 0 ≤ (kin f) f + q f
    refine ⟨_, L.add (LB.loc (U := U e) (by rw [hU]; exact ((Sm.cont _).add continuous_const).sub (continuous_finsetSum _ fun A _ => (hardy_tame he _).1.const_mul _))), fun f => ?_⟩
    --> f : Sm
    --> ⊢ 0 ≤ (kin f) f + (∑ k ∈ range NK, kw k * (2 * kgain k f - kpen k f) + ∑ s ∈ range NS, sq_ s f + NLb (NC + 5) f + ∫ (y : Space), U e y * (↑f y * ↑f y))
    have H : ∀ f g : Sm, HI (fun x => f x * g x) (ip f g) := fun f g => ⟨(f.dec.mul g.dec).int, rfl⟩
    have I := ((((H (mu (VS + ∑ A ∈ range 5, MS A - TS) f) f).add ((H f f).smul (KA + LA^2 / 2 + KE))).add
      ((HI.sum (range 15) fun A _ => HI.smul ⟨((hardy_tame he (rr A)).dec (f.dec.mul f.dec)).int, rfl⟩ (zc A * NH)).smul (-1))).congr (g := fun y => U e y * (f y * f y))
      (fun y => by simp only [hU, mu_ap, ← mul_assoc _ _ (f y * f y), ← sum_mul]; ring) rfl).2
    --> I : ∫ (x : Space), (fun y => U e y * (↑f y * ↑f y)) x = (ip ((mu (VS + ∑ A ∈ range 5, MS A - TS)) f)) f + (KA + LA ^ 2 / 2 + KE) * (ip f) f + -1 * ∑ i ∈ range 15, zc i * NH * ∫ (x : Space), (‖x - rr i‖ ^ 2 + e)⁻¹ * (↑f x * ↑f x)
    have h1 : ∑ A ∈ range 15, zc A * NH * ∫ y, (‖y - rr A‖^2 + e)⁻¹ * (f y * f y) ≤ HS * fa LA f f := by
      rw [HS, sum_mul]; refine sle fun A h => ?_; rw [mul_assoc 8, mul_left_comm 8]; refine mul_le_mul_of_nonneg_left ((hardy f _ he).trans ?_) (z0 A h)
      --> A : ℕ;  h : A < 15  ⊢ 8 * (kin f) f ≤ 8 * ((fa LA) f) f
      rw [fa_def]; /-> ⊢ 8 * (kin f) f ≤ 8 * ((kin f) f + LA ^ 2 / 2 * (ip f) f) -/ linarith [mul_nonneg (sq_nonneg LA) (ip_nn f)]
    have h2 := onebody F f; rw [sum_range_succ, sum_range_add, WL_def] at h2
    --> h2 : 0 ≤ (1 - HS) * ((fa LA) f) f + (ip ((mu VS) f + KA • f)) f - (ip ((mu TS) f)) f + (∑ x ∈ range NC, NLb x f + ∑ x ∈ range 5, NLb (NC + x) f + NLb (NC + 5) f)
    have h3 := sle fun A h => core F (A := A) h f
    --> h3 : ∑ i ∈ range 5, NLb (NC + i) f ≤ ∑ i ∈ range 5, ((ip ((mu (MS i)) f)) f + ∑ s ∈ range NS, if sa s = i then sq_ s f else 0)
    rw [sum_add_distrib, sum_comm, scg (n := NS) (g := fun s => sq_ s f) fun s h => by simp [(F.ps s h).1]] at h3
    --> h3 : ∑ i ∈ range 5, NLb (NC + i) f ≤ ∑ x ∈ range 5, (ip ((mu (MS x)) f)) f + ∑ i ∈ range NS, sq_ i f
    simp only [map_add, map_sub, map_sum, map_smul, LinearMap.add_apply, LinearMap.sub_apply, LinearMap.sum_apply, LinearMap.smul_apply, smul_eq_mul] at I h2
    --> I : ∫ (x : Space), U e x * (↑f x * ↑f x) = (ip ((mu VS) f)) f + ∑ d ∈ range 5, (ip ((mu (MS d)) f)) f - (ip ((mu TS) f)) f + (KA + LA ^ 2 / 2 + KE) * (ip f) f + …
    --> h2 : 0 ≤ (1 - HS) * ((fa LA) f) f + ((ip ((mu VS) f)) f + KA * (ip f) f) - (ip ((mu TS) f)) f + …
    linarith [clusters F f, fa_def LA f f]
  --> j : ℕ;  x : Fin 42 → Space  ⊢ W x + ∑ i, U (1 / (↑j + 1)) (x i) ≤ W x + ∑ i, U (1 / (↑0 + 1)) (x i)
  · simp only [hU]; gcongr with i _ A hA; /-> i : Fin 42;  a✝ : i ∈ univ;  A : ℕ;  hA : A ∈ range 15  ⊢ 0 ≤ zc A * NH -/ exacts [z0 A (mem_range.1 hA), Nat.zero_le _]
  --> x : Fin 42 → Space
  --> hx : (∀ (i j : Fin 42), i ≠ j → 0 < ‖x i - x j‖) ∧ ∀ (i : Fin 42) (A : ℕ), 0 < ‖x i - rr A‖
  --> ⊢ Tendsto (fun x_1 => W x + ∑ i, U (1 / (↑x_1 + 1)) (x i)) atTop (𝓝 (W x + ∑ i, U 0 (x i)))
  · simp only [hU]
    --> ⊢ Tendsto (fun x_1 => W x + ∑ x_2, (↑(VS + ∑ A ∈ range 5, MS A - TS) (x x_2) + (KA + LA ^ 2 / 2 + KE) - ∑ A ∈ range 15, zc A * NH * (‖x x_2 - rr A‖ ^ 2 + 1 / (↑x_1 + 1))⁻¹)) atTop (𝓝 (W x + ∑ x_1, (↑(VS + ∑ A ∈ range 5, MS A - TS) (x x_1) + (KA + LA ^ 2 / 2 + KE) - ∑ A ∈ range 15, zc A * NH * (‖x x_1 - rr A‖ ^ 2 + 0)⁻¹)))
    exact (tendsto_finsetSum _ fun i _ => (tendsto_finsetSum _ fun A _ => ((tendsto_one_div_add_atTop_nhds_zero_nat.const_add _).inv₀ (by have := hx.2 i A; positivity)).const_mul _).const_sub _).const_add _
  --> x : Fin 42 → Space
  --> hx : (∀ (i j : Fin 42), i ≠ j → 0 < ‖x i - x j‖) ∧ ∀ (i : Fin 42) (A : ℕ), 0 < ‖x i - rr A‖
  --> ⊢ W x + ∑ i, U 0 (x i) + LOW ≤ coulomb nuclei x + nuclearRepulsion nuclei
  · have h1 := rep_le F x hx.1; have h2 := sum_le_sum fun i (_ : i ∈ univ) => loc_le F (hx.2 i)
    --> h1 : ∑ s ∈ range NK, sqs (sb s) (sik s) x + ∑ i, ∑ b ∈ range NB, Ub b (x i) - EH + ∑ s ∈ range NS, bt (sb (NK + s)) * XX (↑(G (SO + (NK + s)))) x ≤ ∑ i, ∑ j < i, 1 / ‖x i - x j‖
    --> h2 : ∑ i, (↑(VS + ∑ A ∈ range 5, MS A - TS) (x i) - VAC - ∑ A ∈ range 15, zc A * NH * (‖x i - rr A‖ ^ 2)⁻¹) ≤ ∑ i, (∑ b ∈ range NB, Ub b (x i) - ∑ A ∈ range 15, zc A * (1 / ‖x i - rr A‖))
    simp only [pot_eq F, hU, hW, LOW, EP, add_zero, sum_add_distrib, sum_sub_distrib, sum_const, card_univ, Fintype.card_fin, nsmul_eq_mul, Nat.cast_ofNat] at h2 ⊢
    --> h2 : ∑ x_1, ↑(VS + ∑ A ∈ range 5, MS A - TS) (x x_1) - 42 * VAC - ∑ x_1, ∑ A ∈ range 15, zc A * NH * (‖x x_1 - rr A‖ ^ 2)⁻¹ ≤ ∑ x_1, ∑ b ∈ range NB, Ub b (x x_1) - ∑ x_1, ∑ A ∈ range 15, zc A * (1 / ‖x x_1 - rr A‖)
    --> ⊢ (long)
    linarith
lemma both (F : Fx) {a b : ℝ} (h : a ≤ LOW) (k : UPP < b) : Claim a ∧ ¬Claim b := by
  obtain ⟨P, hP⟩ := upper F k
  --> P : St 42 21
  --> hP : ∫ (x : Fin 42 → Space), kinetic (fun x => 1) P.f x + (coulomb nuclei x + nuclearRepulsion nuclei) * P.f x ^ 2 < b
  have m : (molecule 42 21 nuclei).energy P.f ∈ (molecule 42 21 nuclei).energy '' {f | (molecule 42 21 nuclei).IsState f} := ⟨_, ⟨P.sm, P.cs, P.pa, P.nm⟩, rfl⟩
  have l : ∀ e ∈ (molecule 42 21 nuclei).energy '' {f | (molecule 42 21 nuclei).IsState f}, a ≤ e := by
    rintro _ ⟨f, ⟨s, c, p, n⟩, rfl⟩; /-> f : (Fin 42 → Space) → ℝ;  s : ContDiff ℝ (↑⊤) f;  c : HasCompactSupport f;  p : (molecule 42 21 nuclei).Allowed f;  n : ∫ (x : Fin 42 → Space), f x ^ 2 = 1  ⊢ a ≤ (molecule 42 21 nuclei).energy f -/ exact h.trans (lower F ⟨f, s, c, p, n⟩)
  exact ⟨le_csInf ⟨_, m⟩ l, not_le.2 ((csInf_le ⟨a, l⟩ m).trans_lt hP)⟩
end
end Q
end

theorem main : Facts → Claim (-246.7755) ∧ ¬Claim (-232.1017) :=
  fun h => Q.both (Q.fx h) (Q.fx h).low.1 (Q.fx h).upp
```
